# Entropy of the hard-core gas on the cubic lattice: bounds proved in Lean

## Problem

Let N(L) be the number of subsets of an L by L by L cube of the cubic lattice that contain no two nearest neighbours. The number is the entropy per site: the limit of log N(L) / L³, with the natural logarithm.

## Result

The exact value is between 0.3623035544749 and 0.3623036511182. The gap is 2.7e-7 of its size.

## The claim in Lean 4

```lean
import Mathlib

namespace Problem

noncomputable section

abbrev Site := Fin 3 → ℤ

def cube (L : ℕ) : Finset Site := Fintype.piFinset fun _ => Finset.Ico (0 : ℤ) L

def Independent (S : Finset Site) : Prop := ∀ x ∈ S, ∀ i : Fin 3, x + Pi.single i 1 ∉ S

open Classical in
def count (L : ℕ) : ℕ := ((cube L).powerset.filter Independent).card

end

end Problem

noncomputable def value : ℝ :=
  Filter.limsup (fun L : ℕ => Real.log (Problem.count L) / (L : ℝ) ^ 3) Filter.atTop

def Lower (b : ℝ) : Prop := b ≤ value

def Upper (b : ℝ) : Prop := value ≤ b
```

## Numerical facts for the lower bound

The proof assumes some finite numerical facts, as the proposition `Facts`, with their definitions in the namespace `Numerics`. They were checked in ball arithmetic by a generated program, which isn't shown.

## Proof for the lower bound

Comments that start with `-->` or `/->` are Lean's own output: what is new in the first goal and its hypotheses before the next tactic, apart from very long entries. In them, … is a subterm that hasn't changed since that goal or hypothesis was last shown.

```lean
section -- A.Lift

/-! Gives each `let x` in a function `f` of the program the name `f.x`, and proves the equation `f.eq` in terms of these.
The new names are opaque, so that no kernel tries to evaluate them. Numbers with names of one or two letters are substituted instead.
Wrappers and copies are replaced by their originals. If `f` is a chain of tests, `f.h1`, `f.h2`, ... say that they hold when `f` is 1. The one that mentions `x_ok` is also `f.x_oks`. -/
theorem HC.ite_one {P : Prop} {_ : Decidable P} {x : ℕ} (h : (if P then x else 0) = 1) : P ∧ x = 1 := by grind
theorem HC.ite_pos {P : Prop} {_ : Decidable P} {x : ℕ} (h : 0 < if P then x else 0) : P ∧ 0 < x := by grind
theorem HC.never : ¬ Numerics.zero = 7 := by simp [Numerics.zero]
theorem HC.skip {P Q : Prop} {_ : Decidable (P ∧ Numerics.zero = 7 ∧ Q)} (x y : ℕ) : ite (P ∧ Numerics.zero = 7 ∧ Q) x y = y :=
  if_neg fun h => never h.2.1

def HC.letIn0 {α β : Type} (v : α) (f : α → β) := f v
open Lean in
run_meta if let .defnInfo v ← getConstInfo ``HC.letIn0 then addDecl <| .defnDecl {v with name := `HC.letIn, all := [`HC.letIn], hints := .regular 9999}
theorem HC.letIn_eq {α β : Type} (v w : α) (f : α → β) (h : v = w) (e : β) (k : f w = e) : letIn v f = e := (congrArg f h).trans k
def HC.letChain (T : Lean.Expr) : Lean.Expr → Lean.Expr
  | .letE x ty v b _ => Lean.mkApp4 (.const ``letIn []) ty T v (.lam x ty (letChain T b) .default)
  | e => e

open Lean Meta in
partial def HC.lift (n : Name) (xs : Array Expr) (v def0 : Expr) : MetaM Unit :=
  lambdaTelescope v fun zs body => do
    let def0 ← zs.foldlM mkCongrFun def0
    let xs := xs ++ zs
    let lhs := mkAppN (.const n []) xs
    let T ← inferType lhs
    let eq := mkApp2 (.const ``Eq [1]) T lhs
    let mut (rest, steps) := (letChain T body, [])
    while let mkApp4 (.const ``letIn _) ty _ val f := rest do
      let mut (new, pf) := (val, mkApp2 (.const ``Eq.refl [1]) ty val)
      let x := f.bindingName!
      let s := x.toString
      if s.endsWith "_in" then new := .const (.str `Numerics (s.dropEnd 3).toString) []
      else if s.startsWith "via" then
        if val.isLambda then
          (new, pf) ← lambdaTelescope val fun ws b => do
            let_expr ite _ P d x z := b | failure
            let h := mkApp5 (.const ``HC.skip []) P.appFn!.appArg! P.appArg!.appArg! d x z
            return ((← mkLambdaFVars ws z).eta, ← ws.foldrM (fun w h => do mkFunExt (← mkLambdaFVars #[w] h)) h)
      else if s.length > 2 || val.isLambda then
        let P := mkApp2 (.const ``Eq [1]) ty val
        let box := mkAppN (.const (n ++ x ++ `box) []) xs
        addDecl <| .opaqueDecl <| mkOpaqueValEx (n ++ x ++ `box) [] (← mkForallFVars xs (mkApp2 (.const ``Subtype [1]) ty P))
          (← mkLambdaFVars xs (mkApp4 (.const ``Subtype.mk [1]) ty P val pf)) false [n ++ x ++ `box]
        addDecl <| .defnDecl <| mkDefinitionValEx (n ++ x) [] (← mkForallFVars xs ty)
          (← mkLambdaFVars xs (mkApp3 (.const ``Subtype.val [1]) ty P box)) (.regular 1) .safe [n ++ x]
        setIrreducibleAttribute (n ++ x)
        (new, pf) := (mkAppN (.const (n ++ x) []) xs, mkApp3 (.const ``Subtype.property [1]) ty P box)
        lift (n ++ x) xs val (mkApp4 (.const ``Eq.symm [1]) ty val new pf)
      (rest, steps) := (f.bindingBody!.instantiate1 new, mkApp6 (.const ``letIn_eq []) ty T val new f pf :: steps)
    let e := rest
    let pf := mkAppN (.const ``Eq.trans [1]) #[T, lhs, body, e, def0, steps.foldl (fun p s => mkApp2 s e p) (mkApp2 (.const ``Eq.refl [1]) T e)]
    let thm (x : String) (ty pf : Expr) : MetaM Unit := withImplicitBinderInfos xs do
      addDecl <| .thmDecl {name := n.str x, levelParams := [], type := ← mkForallFVars xs ty, value := ← mkLambdaFVars xs pf}
    thm "eq" (.app eq e) pf
    let pos := n == `Numerics.job.fourth
    if (← inferType lhs).isConstOf ``Nat then withLocalDeclD `h (← if pos then mkLt (mkNatLit 0) lhs else mkEq lhs (mkNatLit 1)) fun h => do
      let k := mkAppN (.const (n ++ `eq) []) xs
      let mut pf ← if pos then mkAppM ``Nat.lt_of_lt_of_eq #[h, k] else mkEqTrans (← mkEqSymm k) h
      let mut e := e
      for i in [1:99] do
        let_expr ite _ P d x z := e | break
        if z.nat? != some 0 then break
        pf := mkApp4 (.const (if pos then ``HC.ite_pos else ``HC.ite_one) []) P d x pf
        let ok := P.getUsedConstants.find? (·.toString.endsWith "_ok")
        for x in s!"h{i}" :: (ok.map (·.getString! ++ "s")).toList do thm x (← mkArrow (← inferType h) P) (← mkLambdaFVars #[h] (.proj ``And 0 pf))
        pf := .proj ``And 1 pf
        e := x

open Lean in
run_meta for n in (← getEnv).constants.fold (fun a n _ => if n.getPrefix == `Numerics then a.push n else a) #[] do
  if !n.isInternal && !n.getString!.startsWith "ballast" then if let .defnInfo v ← getConstInfo n then
    HC.lift n #[] v.value (mkApp2 (.const ``id [0]) (mkApp3 (.const ``Eq [1]) v.type (.const n []) v.value) (← Meta.mkEqRefl v.value))
    setIrreducibleAttribute n

end

section -- A.Fix

/-! Fixed point inner products, and enumerations. -/
noncomputable section
namespace HC
open Finset Numerics
variable {n : ℕ}

theorem unpair_div {x y} (h : y < n) : (x * n + y) / n = x := Nat.div_eq_of_lt_le (by simp) (by linarith)
theorem unpair_mod {x y} (h : y < n) : (x * n + y) % n = y := Nat.mul_add_mod_of_lt h
theorem unpair_lt {x a} (h : x < a * n) : x / n < a ∧ x % n < n := ⟨(Fin.divNat ⟨x, h⟩).2, (Fin.modNat ⟨x, h⟩).2⟩
theorem sum_unpair (a n) (f : ℕ → ℕ → ℝ) : ∑ z ∈ range (a * n), f (z / n) (z % n) = ∑ x ∈ range a, ∑ y ∈ range n, f x y := by
  simp only [sum_range, ← Fintype.sum_prod_type']; exact finProdFinEquiv.symm.sum_comp fun p : Fin a × Fin n => f p.1 p.2
theorem sum_flat (a n) (f : ℕ → ℝ) : ∑ z ∈ range (a * n), f z = ∑ x ∈ range a, ∑ y ∈ range n, f (x * n + y) := by
  simp only [← sum_unpair, Nat.div_add_mod']
theorem sum_if {P} {_ : Decidable P} (f : ℕ → ℝ) : ∑ z ∈ range (if P then n else 0), f z = if P then ∑ z ∈ range n, f z else 0 := by
  split_ifs <;> rfl
theorem lt_if {P} {_ : Decidable P} {x} : x < (if P then n else 0) ↔ P ∧ x < n := by grind
theorem sum_rc {f g : ℕ → ℝ} (h : ∀ x < n, f x = g x) : ∑ x ∈ range n, f x = ∑ x ∈ range n, g x :=
  sum_congr rfl (by simpa)

structure Rag (B N : ℕ) (len at' own sub : ℕ → ℕ) : Prop where
  zero : at' 0 = 0
  step : ∀ y < B, at' (y + 1) = at' y + len y ∧ ∀ z < len y, own (at' y + z) = y
  tot : N = at' B
  rem : ∀ x, sub x = x - at' (own x)
namespace Rag
variable {B N len at' own sub} (h : Rag B N len at' own sub)
include h
theorem sum (f : ℕ → ℕ → ℝ) : ∑ x ∈ range N, f (own x) (sub x) = ∑ y ∈ range B, ∑ z ∈ range (len y), f y z := by
  obtain ⟨h0, h1, rfl, h2⟩ := h
  --> h0 : at' 0 = 0;  h1 : ∀ y < B, at' (y + 1) = at' y + len y ∧ ∀ z < len y, own (at' y + z) = y
  --> h2 : ∀ (x : ℕ), sub x = x - at' (own x)
  --> ⊢ ∑ x ∈ range (at' B), f (own x) (sub x) = ∑ y ∈ range B, ∑ z ∈ range (len y), f y z
  induction B with
  --> h1 : ∀ y < 0, at' (y + 1) = at' y + len y ∧ ∀ z < len y, own (at' y + z) = y
  --> ⊢ ∑ x ∈ range (at' 0), f (own x) (sub x) = ∑ y ∈ range 0, ∑ z ∈ range (len y), f y z
  | zero => simp [h0]
  | succ B ih =>
    --> ih : (∀ y < B, at' (y + 1) = at' y + len y ∧ ∀ z < len y, own (at' y + z) = y) → ∑ x ∈ range (at' B), f (own x) (sub x) = ∑ y ∈ range B, ∑ z ∈ range (len y), f y z
    --> h1 : ∀ y < B + 1, at' (y + 1) = at' y + len y ∧ ∀ z < len y, own (at' y + z) = y
    --> ⊢ ∑ x ∈ range (at' (B + 1)), f (own x) (sub x) = ∑ y ∈ range (B + 1), ∑ z ∈ range (len y), f y z
    have := h1 B (by simp)
    --> this : at' (B + 1) = at' B + len B ∧ ∀ z < len B, own (at' B + z) = B
    rw [this.1, sum_range_add, sum_range_succ, ih fun y _ => h1 y (by omega)]
    --> ⊢ ∑ y ∈ range B, ∑ z ∈ range (len y), f y z + ∑ x ∈ range (len B), f (own (at' B + x)) (sub (at' B + x)) = ∑ x ∈ range B, ∑ z ∈ range (len x), f x z + ∑ z ∈ range (len B), f B z
    exact congrArg _ (sum_rc fun z hz => by simp [h2, this.2 z hz])
theorem lt {x} (hx : x < N) : own x < B ∧ sub x < len (own x) ∧ at' (own x) + sub x = x := by
  obtain ⟨h0, h1, rfl, h2⟩ := h
  --> h0 : at' 0 = 0;  h1 : ∀ y < B, at' (y + 1) = at' y + len y ∧ ∀ z < len y, own (at' y + z) = y
  --> h2 : ∀ (x : ℕ), sub x = x - at' (own x);  hx : x < at' B
  induction B with
  --> h1 : ∀ y < 0, at' (y + 1) = at' y + len y ∧ ∀ z < len y, own (at' y + z) = y;  hx : x < at' 0
  --> ⊢ own x < 0 ∧ sub x < len (own x) ∧ at' (own x) + sub x = x
  | zero => omega
  | succ B ih =>
    --> ih : (∀ y < B, at' (y + 1) = at' y + len y ∧ ∀ z < len y, own (at' y + z) = y) → x < at' B → own x < B ∧ sub x < len (own x) ∧ at' (own x) + sub x = x
    --> h1 : ∀ y < B + 1, at' (y + 1) = at' y + len y ∧ ∀ z < len y, own (at' y + z) = y
    --> hx : x < at' (B + 1)  ⊢ own x < B + 1 ∧ sub x < len (own x) ∧ at' (own x) + sub x = x
    have := h1 B (by simp); have := this.2 (x - at' B); have := ih fun y _ => h1 y (by omega)
    --> this✝¹ : at' (B + 1) = at' B + len B ∧ ∀ z < len B, own (at' B + z) = B
    --> this✝ : x - at' B < len B → own (at' B + (x - at' B)) = B
    --> this : x < at' B → own x < B ∧ sub x < len (own x) ∧ at' (own x) + sub x = x
    clear h1 ih; grind
theorem pair {y z} (hy : y < B) (hz : z < len y) : at' y + z < N ∧ own (at' y + z) = y ∧ sub (at' y + z) = z := by
  simp [h.rem, (h.step y hy).2 z hz, h.tot]
  --> ⊢ at' y + z < at' B
  have := fun y hy => (h.step y hy).1
  --> this : ∀ y < B, at' (y + 1) = at' y + len y
  clear h; induction hy <;> grind
theorem mono {x y} (k : x ≤ y) (hy : y ≤ B) : at' x ≤ at' y := by
  have := fun y hy => (h.step y hy).1
  --> this : ∀ y < B, at' (y + 1) = at' y + len y
  clear h; induction k <;> grind
theorem between {x y q} (h1 : at' x ≤ q) (h2 : q < at' y) (hx : x ≤ B) (hy : y ≤ B) : q < N ∧ x ≤ own q ∧ own q < y := by
  have k := h2.trans_le ((h.mono hy le_rfl).trans h.tot.ge)
  --> k : q < N
  have := h.lt k; have := (h.step _ this.1).1; have := h.mono (x := own q + 1) (y := x); have := h.mono (x := y) (y := own q); /-> this✝² : own q < B ∧ sub q < len (own q) ∧ at' (own q) + sub q = q;  this✝¹ : at' (own q + 1) = at' (own q) + len (own q);  this✝ : own q + 1 ≤ x → x ≤ B → at' (own q + 1) ≤ at' x;  this : y ≤ own q → own q ≤ B → at' y ≤ at' (own q) -/ omega
theorem part {x k} (hk : x + k ≤ B) (f : ℕ → ℝ) :
    ∑ q ∈ range (at' (x + k)), f (own q) - ∑ q ∈ range (at' x), f (own q) = ∑ y ∈ range k, len (x + y) * f (x + y) := by
  have e {k} (hk : k ≤ B) := Rag.sum ⟨h.1, fun y _ => h.2 y (by omega), Eq.refl (at' k), h.4⟩ fun y _ => f y
  --> e : ∀ {k : ℕ}, k ≤ B → ∑ x ∈ range (at' k), f (own x) = ∑ y ∈ range k, ∑ z ∈ range (len y), f y
  rw [e hk, e (by omega)]; /-> ⊢ ∑ y ∈ range (x + k), ∑ z ∈ range (len y), f y - ∑ y ∈ range x, ∑ z ∈ range (len y), f y = … -/ simp [sum_range_add]
variable {P : ℕ → Prop} {_ : DecidablePred P} (e : ∀ {y}, len y = if P y then 1 else 0)
include e
theorem sum1 (f : ℕ → ℝ) : ∑ x ∈ range N, f (own x) = ∑ y ∈ range B, if P y then f y else 0 := by
  simp only [h.sum fun a _ => f a, e, sum_if, sum_range_one]
theorem lt1 {x} (hx : x < N) : own x < B ∧ P (own x) ∧ at' (own x) = x := by
  have := h.lt hx; rw [e, lt_if] at this; /-> this : own x < B ∧ (P (own x) ∧ sub x < 1) ∧ at' (own x) + sub x = x -/ exact ⟨this.1, this.2.1.1, by omega⟩
theorem pair1 {y} (hy : y < B) (k : P y) : at' y < N ∧ own (at' y) = y := (h.pair (z := 0) hy (by simp [e, k])).imp id (·.1)
end Rag

def Invol (σ : ℕ → ℕ) (s t : Finset ℕ) : Prop := ∀ p ∈ s, σ p ∈ t ∧ σ (σ p) = p
theorem Invol.sum {σ s t} (h : Invol σ s t) (k : Invol σ t s) (f : ℕ → ℝ) : ∑ p ∈ t, f p = ∑ p ∈ s, f (σ p) :=
  (sum_nbij' σ σ (h · · |>.1) (k · · |>.1) (h · · |>.2) (k · · |>.2) fun _ _ => rfl).symm
theorem Invol.fold {σ s} (h : Invol σ s s) {f g : ℕ → ℝ} (e : ∀ p ∈ s, σ (σ p) = p → f p + f (σ p) = g p + g (σ p)) :
    ∑ p ∈ s, f p = ∑ p ∈ s, g p := by
  have := sum_congr rfl fun p k => e p k (h p k).2
  --> this : ∑ p ∈ s, (f p + f (σ p)) = ∑ p ∈ s, (g p + g (σ p))
  simp only [sum_add_distrib, ← h.sum h] at this; /-> this : ∑ x ∈ s, f x + ∑ x ∈ s, f x = ∑ x ∈ s, g x + ∑ x ∈ s, g x -/ linarith

theorem sign_eq (s) : sign s = if s % 2 = 0 then 1 else -1 := by rw [sign.eq, neg_one_pow_eq_ite]; /-> ⊢ (if Even s then 1 else -1) = if s % 2 = 0 then 1 else -1 -/ simp only [Nat.even_iff]
theorem sign_add (s t) : sign (s + t) = sign s * sign t := by simp only [sign.eq, pow_add]

def Ap (x : ℕ) (e v : ℝ) : Prop := |dec x - v| ≤ e
def Mid (x : ℕ) (e v : ℝ) : Prop := Ap x e v ∧ 2 ^ 61 ≤ x ∧ x ≤ 3 * 2 ^ 61
notation "OFF" => (4611686018427387904 : ℕ)
theorem dec_off : dec OFF = 0 := by simp [dec.eq]
theorem dist_eq (x y) : (Numerics.dist x y : ℝ) = 2 ^ 58 * |dec x - dec y| := by
  rw [show Numerics.dist x y = max x y - min x y by grind [dist.eq], Nat.cast_sub min_le_max, dec.eq, dec.eq]; push_cast; /-> ⊢ max ↑x ↑y - min ↑x ↑y = 2 ^ 58 * |(↑x - 4611686018427387904) / 288230376151711744 - (↑y - 4611686018427387904) / 288230376151711744| -/ grind
theorem split_sq (x y) (d : ℕ) (h : d = Numerics.dist x y) : 2 ^ 116 * (dec x - dec y) ^ 2 =
    (2 ^ 58 * (d / 2 ^ 29 * (d / 2 ^ 29)) + 2 ^ 30 * (d / 2 ^ 29 * (d % 2 ^ 29)) + d % 2 ^ 29 * (d % 2 ^ 29) : ℕ) := by
  trans ((d ^ 2 : ℕ) : ℝ)
  --> ⊢ 2 ^ 116 * (dec x - dec y) ^ 2 = ↑(d ^ 2)
  · simp [h, dist_eq, mul_pow, ← pow_mul]
  --> ⊢ ↑(d ^ 2) = ↑(2 ^ 58 * (d / 2 ^ 29 * (d / 2 ^ 29)) + 2 ^ 30 * (d / 2 ^ 29 * (d % 2 ^ 29)) + d % 2 ^ 29 * (d % 2 ^ 29))
  · nth_rw 1 [← Nat.div_add_mod d (2 ^ 29)]; congr 1; /-> ⊢ (2 ^ 29 * (d / 2 ^ 29) + d % 2 ^ 29) ^ 2 = … + d % 2 ^ 29 * (d % 2 ^ 29) -/ ring
theorem fine_sq (x y) : 2 ^ 58 * (dec x - dec y) ^ 2 - square (Numerics.dist x y) - (cross (Numerics.dist x y) % 2 ^ 29 : ℕ) / 2 ^ 29 ∈ Set.Icc 0 (1 / 2 ^ 29) := by
  have e := split_sq x y _ rfl
  --> e : 2 ^ 116 * (dec x - dec y) ^ 2 = ↑(2 ^ 58 * (Numerics.dist x y / 2 ^ 29 * (Numerics.dist x y / 2 ^ 29)) + 2 ^ 30 * (Numerics.dist x y / 2 ^ 29 * (Numerics.dist x y % 2 ^ 29)) + Numerics.dist x y % 2 ^ 29 * (Numerics.dist x y % 2 ^ 29))
  generalize Numerics.dist x y = d at *
  --> d : ℕ
  --> e : 2 ^ 116 * (dec x - dec y) ^ 2 = ↑(2 ^ 58 * (d / 2 ^ 29 * (d / 2 ^ 29)) + 2 ^ 30 * (d / 2 ^ 29 * (d % 2 ^ 29)) + d % 2 ^ 29 * (d % 2 ^ 29))
  --> ⊢ 2 ^ 58 * (dec x - dec y) ^ 2 - ↑(square d) - ↑(cross d % 2 ^ 29) / 2 ^ 29 ∈ Set.Icc 0 (1 / 2 ^ 29)
  generalize hN : (_ + _ : ℕ) = N at e
  --> N : ℕ
  --> hN : 2 ^ 58 * (d / 2 ^ 29 * (d / 2 ^ 29)) + 2 ^ 30 * (d / 2 ^ 29 * (d % 2 ^ 29)) + d % 2 ^ 29 * (d % 2 ^ 29) = N
  --> e : 2 ^ 116 * (dec x - dec y) ^ 2 = ↑N
  have := @square.eq d; have := @cross.eq d
  --> this✝ : square d = d / 536870912 * (d / 536870912) + cross d / 536870912
  --> this : cross d = 2 * (d / 536870912 * (d % 536870912)) + d % 536870912 * (d % 536870912) / 536870912
  have : 2 ^ 58 * square d + 2 ^ 29 * (cross d % 2 ^ 29) ≤ N ∧ N ≤ 2 ^ 58 * square d + 2 ^ 29 * (cross d % 2 ^ 29 + 1) := by
    simp only [Nat.reducePow] at hN; /-> hN : 288230376151711744 * (d / 536870912 * (d / 536870912)) + 1073741824 * (d / 536870912 * (d % 536870912)) + d % 536870912 * (d % 536870912) = N -/ omega
  generalize cross d % _ = c at this ⊢
  --> c : ℕ;  this : 2 ^ 58 * square d + 2 ^ 29 * c ≤ N ∧ N ≤ 2 ^ 58 * square d + 2 ^ 29 * (c + 1)
  --> ⊢ 2 ^ 58 * (dec x - dec y) ^ 2 - ↑(square d) - ↑c / 2 ^ 29 ∈ Set.Icc 0 (1 / 2 ^ 29)
  rify at this; /-> this : 2 ^ 58 * ↑(square d) + 2 ^ 29 * ↑c ≤ ↑N ∧ ↑N ≤ 2 ^ 58 * ↑(square d) + 2 ^ 29 * (↑c + 1) -/ constructor <;> linarith
theorem square_mem (x y) : square (Numerics.dist x y) ≤ 2 ^ 58 * (dec x - dec y) ^ 2 ∧ 2 ^ 58 * (dec x - dec y) ^ 2 ≤ square (Numerics.dist x y) + 1 := by
  have := fine_sq x y
  --> this : 2 ^ 58 * (dec x - dec y) ^ 2 - ↑(square (Numerics.dist x y)) - ↑(cross (Numerics.dist x y) % 2 ^ 29) / 2 ^ 29 ∈ Set.Icc 0 (1 / 2 ^ 29)
  have h : cross (Numerics.dist x y) % 2 ^ 29 + 1 ≤ 2 ^ 29 := by omega
  generalize cross _ % _ = c at *
  --> c : ℕ
  --> this : 2 ^ 58 * (dec x - dec y) ^ 2 - ↑(square (Numerics.dist x y)) - ↑c / 2 ^ 29 ∈ Set.Icc 0 (1 / 2 ^ 29)
  --> h : c + 1 ≤ 2 ^ 29
  rify at h; /-> h : ↑c + 1 ≤ 2 ^ 29 -/ constructor <;> linarith [this.1, this.2]
theorem sum_mem {f g : ℕ → ℝ} {e : ℝ} (h : ∀ z < n, g z - f z ∈ Set.Icc 0 e) :
    ∑ z ∈ range n, g z - ∑ z ∈ range n, f z ∈ Set.Icc 0 (n * e) := by
  rw [← sum_sub_distrib, sum_range]
  --> ⊢ ∑ i, (g ↑i - f ↑i) ∈ Set.Icc 0 (↑n * e)
  exact ⟨sum_nonneg fun z _ => (h z z.2).1, (sum_le_sum fun (z : Fin n) _ => (h z z.2).2).trans (by simp)⟩
theorem div_mem (x : ℕ) (h : 0 < n) : (x - n * (x / n : ℕ) : ℝ) ∈ Set.Icc 0 (n - 1 : ℝ) := by
  have : n * (x / n) ≤ x ∧ x + 1 ≤ n * (x / n + 1) := ⟨Nat.mul_div_le .., Nat.lt_mul_div_succ x h⟩
  generalize x / n = q at *
  --> q : ℕ;  this : n * q ≤ x ∧ x + 1 ≤ n * (q + 1)  ⊢ ↑x - ↑n * ↑q ∈ Set.Icc 0 (↑n - 1)
  rify at this; /-> this : ↑n * ↑q ≤ ↑x ∧ ↑x + 1 ≤ ↑n * (↑q + 1) -/ constructor <;> linarith

theorem times_near {x y} (h : |dec x| * |dec y| ≤ 16) : Ap (times x y) (2 / 2 ^ 58) (dec x * dec y) := by
  rw [times.eq, Ap]; split_ifs with e; /-> e : y = 4899916394579099648  ⊢ |dec x - dec x * dec y| ≤ 2 / 2 ^ 58 -/ norm_num [e, dec.eq]
  --> e : ¬y = 4899916394579099648
  --> ⊢ |dec (polar (square (Numerics.dist x 4611686018427387904)) (square (Numerics.dist y 4611686018427387904)) (square (Numerics.dist x y))) - dec x * dec y| ≤ 2 / 2 ^ 58
  have A := square_mem x OFF; have B := square_mem y OFF; have C := square_mem x y
  --> A : ↑(square (Numerics.dist x 4611686018427387904)) ≤ 2 ^ 58 * (dec x - dec 4611686018427387904) ^ 2 ∧ 2 ^ 58 * (dec x - dec 4611686018427387904) ^ 2 ≤ ↑(square (Numerics.dist x 4611686018427387904)) + 1
  --> B : ↑(square (Numerics.dist y 4611686018427387904)) ≤ 2 ^ 58 * (dec y - dec 4611686018427387904) ^ 2 ∧ 2 ^ 58 * (dec y - dec 4611686018427387904) ^ 2 ≤ ↑(square (Numerics.dist y 4611686018427387904)) + 1
  --> C : ↑(square (Numerics.dist x y)) ≤ 2 ^ 58 * (dec x - dec y) ^ 2 ∧ 2 ^ 58 * (dec x - dec y) ^ 2 ≤ ↑(square (Numerics.dist x y)) + 1
  rw [← abs_mul, abs_le] at h; rw [dec_off] at A B
  --> h : -16 ≤ dec x * dec y ∧ dec x * dec y ≤ 16
  --> A : … ≤ 2 ^ 58 * (dec x - 0) ^ 2 ∧ 2 ^ 58 * (dec x - 0) ^ 2 ≤ …
  --> B : … ≤ 2 ^ 58 * (dec y - 0) ^ 2 ∧ 2 ^ 58 * (dec y - 0) ^ 2 ≤ …
  generalize square (Numerics.dist x y) = d, square (Numerics.dist x _) = a, square (Numerics.dist y _) = b at *
  --> d a b : ℕ;  A : ↑a ≤ 2 ^ 58 * (dec x - 0) ^ 2 ∧ 2 ^ 58 * (dec x - 0) ^ 2 ≤ ↑a + 1
  --> B : ↑b ≤ 2 ^ 58 * (dec y - 0) ^ 2 ∧ 2 ^ 58 * (dec y - 0) ^ 2 ≤ ↑b + 1
  --> C : ↑d ≤ 2 ^ 58 * (dec x - dec y) ^ 2 ∧ 2 ^ 58 * (dec x - dec y) ^ 2 ≤ ↑d + 1
  --> ⊢ |dec (polar a b d) - dec x * dec y| ≤ 2 / 2 ^ 58
  have p := @polar.eq a b d
  --> p : polar a b d = (9223372036854775808 + a + b - d) / 2
  have : (polar a b d = 0 ∨ 2 * polar a b d + d ≤ 2 ^ 63 + a + b) ∧ 2 ^ 63 + a + b ≤ 2 * polar a b d + d + 1 := by omega
  rify at this; rw [dec.eq, abs_le]; /-> this : (↑(polar a b d) = 0 ∨ 2 * ↑(polar a b d) + ↑d ≤ 2 ^ 63 + ↑a + ↑b) ∧ 2 ^ 63 + ↑a + ↑b ≤ 2 * ↑(polar a b d) + ↑d + 1  ⊢ -(2 / 2 ^ 58) ≤ (↑(polar a b d) - 4611686018427387904) / 288230376151711744 - dec x * dec y ∧ (↑(polar a b d) - 4611686018427387904) / 288230376151711744 - dec x * dec y ≤ 2 / 2 ^ 58 -/ obtain ⟨_ | _, _⟩ := this <;> constructor <;> linarith
theorem mul_near {x y u v a b : ℝ} (h1 : |x - u| ≤ a) (h2 : |y - v| ≤ b) : |x * y - u * v| ≤ |x| * b + a * |v| := by
  grw [← h1, ← h2, ← abs_mul, ← abs_mul, ← abs_add_le]; ring_nf; /-> ⊢ |x * y - u * v| ≤ |x * y - u * v| -/ rfl
theorem Ap.trans {x a b c u v} (h : Ap x a u) (k : |u - v| ≤ b) (e : a + b ≤ c) : Ap x c v :=
  (abs_sub_le ..).trans ((add_le_add h k).trans e)
theorem Ap.mid {x e v} (h : Ap x e v) (k : |v| + e ≤ 8) : Mid x e v := by
  refine ⟨h, ?_⟩; rw [Ap, dec.eq] at h; rify; /-> h : |(↑x - 4611686018427387904) / 288230376151711744 - v| ≤ e  ⊢ 2 ^ 61 ≤ ↑x ∧ ↑x ≤ 3 * 2 ^ 61 -/ grind
theorem Mid.mono {x a b v} (h : Mid x a v) (k : a ≤ b) : Mid x b v := ⟨le_trans h.1 k, h.2⟩
theorem times_ap {x y u v} (hx : close x u = 1) (hy : close y v = 1) : Mid (times x y) (16 / 288230376151711744) (u * v) := by
  have s {x u} (h : close x u = 1) : |dec x| ≤ 2.1 := by have := close.h1 h; /-> this : |dec x - u| < 1 / 288230376151711744 ∧ |u| < 2 -/ grind
  have h := @times_near x y (by grw [s hx, s hy]; /-> ⊢ 2.1 * 2.1 ≤ 16 -/ norm_num)
  --> h : Ap (times x y) (2 / 2 ^ 58) (dec x * dec y)
  exact ⟨h.trans (mul_near (close.h1 hx).1.le (close.h1 hy).1.le) (by linarith [s hx, close.h1 hy]),
    (h.mid (by grw [abs_mul, s hx, s hy]; norm_num)).2⟩
theorem dec_neg {x} (s) (h : x ≤ 2 ^ 63) : dec (neg s x) = sign s * dec x := by
  rw [neg.eq, sign_eq]; split_ifs; /-> h✝ : s % 2 = 0  ⊢ dec x = 1 * dec x -/ simp
  --> h✝ : ¬s % 2 = 0  ⊢ dec (9223372036854775808 - x) = -1 * dec x
  rw [dec.eq, dec.eq, Nat.cast_sub (by omega)]; push_cast; /-> ⊢ (9223372036854775808 - ↑x - 4611686018427387904) / 288230376151711744 = -1 * ((↑x - 4611686018427387904) / 288230376151711744) -/ ring
theorem Mid.neg {x e v} (h : Mid x e v) (s) : Mid (neg s x) e (sign s * v) := by
  obtain ⟨h, _⟩ := h
  --> h : Ap x e v;  right✝ : 2 ^ 61 ≤ x ∧ x ≤ 3 * 2 ^ 61
  refine ⟨?_, by grind [neg.eq]⟩
  --> ⊢ Ap (Numerics.neg s x) e (sign s * v)
  rw [Ap, dec_neg s (by omega)]; /-> ⊢ |sign s * dec x - sign s * v| ≤ e -/ simpa [← mul_sub, sign.eq]
theorem Mid.add {x y e u v} (h : Mid x e u) (k : Mid y e v) : Ap (x + y - OFF) (2 * e) (u + v) ∧ |dec (x + y - OFF)| ≤ 16 := by
  rw [Ap, dec.eq, Nat.cast_sub (by linarith [h.2, k.2])]
  --> ⊢ |(↑(x + y) - ↑4611686018427387904 - 4611686018427387904) / 288230376151711744 - (u + v)| ≤ 2 * e ∧ |(↑(x + y) - ↑4611686018427387904 - 4611686018427387904) / 288230376151711744| ≤ 16
  simp only [Mid, Ap, dec.eq, abs_le] at *; rify at h k ⊢; and_intros <;> linarith

theorem spread_le {x y f g : ℕ → ℝ} {a b ea eb} (h1 : 0 ≤ ea) (h2 : 0 ≤ eb)
    (ha : ∑ z ∈ range n, |x z| ≤ (a : ℕ) / 1024) (hb : ∑ z ∈ range n, |y z| ≤ (b : ℕ) / 1024) {N} (hN : n ≤ N)
    (h : ∀ z < n, |x z - f z| ≤ ea ∧ |y z - g z| ≤ eb) :
    |∑ z ∈ range n, x z * y z - ∑ z ∈ range n, f z * g z| ≤ spread N ea a eb b := by
  grw [← sum_sub_distrib, abs_sum_le_sum_abs]
  --> ⊢ ∑ i ∈ range n, |x i * y i - f i * g i| ≤ spread N ea a eb b
  trans ∑ z ∈ range n, (|x z| * eb + ea * (|y z| + eb))
  --> ⊢ ∑ i ∈ range n, |x i * y i - f i * g i| ≤ ∑ z ∈ range n, (|x z| * eb + ea * (|y z| + eb))
  · gcongr 1 with z hz
    --> z : ℕ;  hz : z ∈ range n  ⊢ |x z * y z - f z * g z| ≤ |x z| * eb + ea * (|y z| + eb)
    obtain ⟨h1, h2⟩ := h z (mem_range.1 hz)
    --> h1 : |x z - f z| ≤ ea;  h2 : |y z - g z| ≤ eb
    grw [mul_near h1 h2]; gcongr; grw [← h2, ← abs_sub]; /-> ⊢ |g z| ≤ |y z - (y z - g z)| -/ simp
  --> ⊢ ∑ z ∈ range n, (|x z| * eb + ea * (|y z| + eb)) ≤ spread N ea a eb b
  · simp [sum_add_distrib, ← sum_mul, ← mul_sum, spread.eq]; grw [ha, hb, hN]; /-> ⊢ ↑a / 1024 * eb + ea * (↑b / 1024 + ↑N * eb) ≤ (↑a * eb + ↑b * ea) / 1024 + ↑N * ea * eb -/ linarith

theorem sum_cut {N} (h : n ≤ N) (f : ℕ → ℝ) : ∑ z ∈ range N, (if z < n then f z else 0) = ∑ z ∈ range n, f z := by
  rw [← sum_filter]; congr 1; grind
theorem sum_chunk {a C} (h : n ≤ a * C) (f : ℕ → ℝ) : ∑ x ∈ range n, f x = ∑ c ∈ range a, ∑ z ∈ range (min C (n - c * C)), f (c * C + z) := by
  simp only [← sum_cut h, ← sum_cut (min_le_left ..), ← sum_unpair, lt_min_iff, Nat.lt_sub_iff_add_lt', Nat.div_add_mod']
  --> ⊢ (∑ z ∈ range (a * C), if z < n then f z else 0) = ∑ x ∈ range (a * C), if x % C < C ∧ x < n then f x else 0
  exact sum_rc fun _ h => by simp [unpair_lt h]

notation "HALF" => (4294967296 : ℕ)
notation "BIAS" => (268435456 : ℕ)
def kern0 (A B : ℕ → ℕ) (p q : ℕ) : ℕ := let d u := A (p - u) + B (q - u); let m u := d u / HALF * (d u % HALF)
  m 0 + m 1 + m 2 + m 3 + m 4 + m 5
def kern1 (A B : ℕ → ℕ) (p q : ℕ) : ℕ := let H u v := (A (p - u) + B (q - v)) / HALF; let L u v := (A (p - u) + B (q - v)) % HALF
  H 0 1 * H 1 0 + H 2 3 * H 3 2 + H 4 5 * H 5 4 + (H 0 1 * L 1 0 + L 0 1 * H 1 0 + H 2 3 * L 3 2 + L 2 3 * H 3 2 + H 4 5 * L 5 4 + L 4 5 * H 5 4) / BIAS
def block7 (K : ℕ → ℕ → ℕ) (p q n c : ℕ) : ℕ := ∑ k ∈ range 7,
  if k < n - 7 * c then K ((p + 84 * c + 12 * k) / 2 + (zero / 4 + 5)) ((q + 84 * c + 12 * k) / 2 + (zero / 4 + 5)) else 0
def loop (K : ℕ → ℕ → ℕ) (p q n h : ℕ) : ℕ := if n < 8 then block7 K p q n 0 / h else ∑ k ∈ range ((n + 6) / 7), block7 K p q n k / h
theorem loop_mem {K : ℕ → ℕ → ℕ} {p q h : ℕ} {g : ℕ → ℝ} {e} (h0 : 0 < h) (H : ∀ k < n, g k - K (p + (6 * k + 5)) (q + (6 * k + 5)) ∈ Set.Icc 0 e) :
    ∑ k ∈ range n, g k - h * loop K (2 * p) (2 * q) n h ∈ Set.Icc 0 (n * e + (n / 7 + 1) * (h - 1)) := by
  obtain ⟨a, h1, h2, e⟩ : ∃ a, n ≤ a * 7 ∧ a * 7 ≤ n + 7 ∧ loop K (2 * p) (2 * q) n h = ∑ k ∈ range a, block7 K (2 * p) (2 * q) n k / h := by
    rw [loop]; split_ifs; /-> h✝ : n < 8  ⊢ ∃ a, n ≤ a * 7 ∧ a * 7 ≤ n + 7 ∧ block7 K (2 * p) (2 * q) n 0 / h = … -/ exacts [⟨1, by omega, by omega, by simp⟩, ⟨_, by omega, by omega, Eq.refl (∑ k ∈ range ((n + 6) / 7), _)⟩]
  --> ⊢ ∑ k ∈ range n, g k - ↑h * ↑(loop K (2 * p) (2 * q) n h) ∈ Set.Icc 0 (↑n * e✝ + (↑n / 7 + 1) * (↑h - 1))
  have A := sum_mem H
  --> A : ∑ z ∈ range n, g z - ∑ z ∈ range n, ↑(K (p + (6 * z + 5)) (q + (6 * z + 5))) ∈ Set.Icc 0 (↑n * e✝)
  have B := sum_mem (n := a) fun k _ => div_mem (block7 K (2 * p) (2 * q) n k) h0
  --> B : ∑ z ∈ range a, ↑(block7 K (2 * p) (2 * q) n z) - ∑ z ∈ range a, ↑h * ↑(block7 K (2 * p) (2 * q) n z / h) ∈ Set.Icc 0 (↑a * (↑h - 1))
  have r (p c k) : (2 * p + 84 * c + 12 * k) / 2 + (zero / 4 + 5) = p + (6 * (c * 7 + k) + 5) := by rw [zero.eq]; /-> ⊢ (2 * p + 84 * c + 12 * k) / 2 + (0 / 4 + 5) = p + (6 * (c * 7 + k) + 5) -/ omega
  rw [sum_chunk h1 fun k => K _ _] at A
  --> A : ∑ z ∈ range n, g z - ∑ c ∈ range a, ∑ z ∈ range (min 7 (n - c * 7)), ↑(K (p + (6 * (c * 7 + z) + 5)) (q + (6 * (c * 7 + z) + 5))) ∈ Set.Icc 0 (↑n * e✝)
  simp only [← sum_cut (min_le_left ..), ← mul_sum, e, block7, r, mul_comm 7] at A B ⊢
  --> A : (∑ z ∈ range n, g z - ∑ x ∈ range a, ∑ z ∈ range 7, if z < min 7 (n - x * 7) then ↑(K (p + (6 * (x * 7 + z) + 5)) (q + (6 * (x * 7 + z) + 5))) else 0) ∈ Set.Icc 0 (↑n * e✝)
  --> B : ∑ x ∈ range a, ↑(∑ x_1 ∈ range 7, if x_1 < n - x * 7 then K (p + (6 * (x * 7 + x_1) + 5)) (q + (6 * (x * 7 + x_1) + 5)) else 0) - ↑h * ∑ i ∈ range a, ↑((∑ x ∈ range 7, if x < n - i * 7 then K (p + (6 * (i * 7 + x) + 5)) (q + (6 * (i * 7 + x) + 5)) else 0) / h) ∈ Set.Icc 0 (↑a * (↑h - 1))
  --> ⊢ ∑ k ∈ range n, g k - ↑h * ↑(∑ x ∈ range a, (∑ x_1 ∈ range 7, if x_1 < n - x * 7 then K (p + (6 * (x * 7 + x_1) + 5)) (q + (6 * (x * 7 + x_1) + 5)) else 0) / h) ∈ …
  have : (1 : ℝ) ≤ h := by norm_cast
  rify at h2; push_cast at A B ⊢
  --> h2 : ↑a * 7 ≤ ↑n + 7
  --> B : (∑ x ∈ range a, ∑ x_1 ∈ range 7, if x_1 < n - x * 7 then ↑(K (p + (6 * (x * 7 + x_1) + 5)) (q + (6 * (x * 7 + x_1) + 5))) else 0) - … ∈ Set.Icc 0 (↑a * (↑h - 1))
  --> ⊢ ∑ k ∈ range n, g k - ↑h * ∑ x ∈ range a, ↑(… / h) ∈ …
  simp only [sum_range (n := 7), lt_min_iff, Fin.is_lt, true_and] at A B ⊢
  --> A : (∑ z ∈ range n, g z - ∑ x ∈ range a, ∑ x_1, if ↑x_1 < n - x * 7 then ↑(K (p + (6 * (x * 7 + ↑x_1) + 5)) (q + (6 * (x * 7 + ↑x_1) + 5))) else 0) ∈ Set.Icc 0 (↑n * e✝)
  --> B : (∑ x ∈ range a, ∑ i, if ↑i < n - x * 7 then ↑(K (p + (6 * (x * 7 + ↑i) + 5)) (q + (6 * (x * 7 + ↑i) + 5))) else 0) - ↑h * ∑ x ∈ range a, ↑((∑ i, if ↑i < n - x * 7 then K (p + (6 * (x * 7 + ↑i) + 5)) (q + (6 * (x * 7 + ↑i) + 5)) else 0) / h) ∈ Set.Icc 0 (↑a * (↑h - 1))
  --> ⊢ ∑ k ∈ range n, g k - ↑h * ∑ x ∈ range a, ↑((∑ i, if ↑i < n - x * 7 then K (p + (6 * (x * 7 + ↑i) + 5)) (q + (6 * (x * 7 + ↑i) + 5)) else 0) / h) ∈ …
  constructor <;> nlinarith only [A.1, A.2, B.1, B.2, h2, this]

def dot (A B : ℕ → ℕ) (p q n a b c d h : ℕ) : ℕ := let s := h * (c / 2 * (d / 2)) / 4; let L K := loop K (2 * p) (2 * q) (words n c / 6) h
  ((if c % 2 = 1 then L (kern1 A B) else L (kern0 A B)) + OFF / s - (a + b)) * s + OFF % s

def hh (c o x : ℕ) : ℕ := if c % 2 = 1 then broad x (c / 2) / HALF else narrow x (c / 2 * BIAS) o
def ll (c x : ℕ) : ℕ := if c % 2 = 1 then broad x (c / 2) % HALF else 0
def rv (c o x : ℕ) : ℝ := (hh c o x - o + ll c x / 2 ^ 28) * (c / 2 : ℕ) / 2 ^ 30
def word (c o f : ℕ) (x : ℕ → ℕ) (z : ℕ) : ℕ := if c % 2 = 1 then broad (x z) (c / 2) else
  two32 f (narrow (x (2 * z)) (c / 2 * BIAS) o) (narrow (x (2 * z + 1)) (c / 2 * BIAS) o)
def norm1 (A : ℕ → ℕ) (c o p z : ℕ) : ℕ := if c % 2 = 1 then halves2 (A (p + 2 * z) + 1152921504606846976) (A (p + (2 * z + 1)) + 1152921504606846976)
  else halves1 (A (p + z) + o * 4294967297)
def norm (A : ℕ → ℕ) (c o h p w : ℕ) : ℕ :=
  ∑ z ∈ range w, norm1 A c o p z / h + (∑ z ∈ range (c % 2 * w), norm1 A c o p z % h) / h - w * (2 * o * o / h)
def phi (c d o x0 x1 y0 y1 : ℕ) : ℝ := let H x y : ℝ := hh c o x + hh d o y; let L x y : ℝ := ll c x + ll d y
  H x0 y1 * H x1 y0 + (H x0 y1 * L x1 y0 + L x0 y1 * H x1 y0) / 2 ^ 28
def Cfg (c o h : ℕ) : Prop := h = 1 ∧ o = 80000000 ∧ c = 32 ∨ o = BIAS ∧ (h = 4 ∨ h = 64 ∨ h = 1024)
def Rd (c x : ℕ) (e v : ℝ) : Prop := Ap x (e - ulp c) v ∨ c = 32 ∧ x % HALF = 0 ∧ Ap x e v
theorem Ap.rd {c x e v} (h : Ap x e v) : Rd c x (e + ulp c) v := .inl (by simpa)

theorem broad_lt (x z) : broad x z % HALF < BIAS := by rw [broad.eq]; /-> ⊢ ((x + 72057594037927936 * z - 4611686018427387904) / z / 268435456 * 4294967296 + (x + 72057594037927936 * z - 4611686018427387904) / z % 268435456) % 4294967296 < 268435456 -/ omega
theorem narrow_lt (x u o) : narrow x u o < 2 ^ 31 := by rw [narrow.eq]; /-> ⊢ min ((x + u / 2 + o * u - 4611686018427387904) / u) 2147483647 < 2 ^ 31 -/ omega
theorem ll_le (c x) : (ll c x : ℝ) ≤ 2 ^ 28 := by norm_cast; have := broad_lt x (c / 2); /-> this : broad x (c / 2) % 4294967296 < 268435456  ⊢ ll c x ≤ 2 ^ 28 -/ grind [ll]
theorem broad_add (x y a b) : (broad x a + broad y b) / HALF = broad x a / HALF + broad y b / HALF ∧
    (broad x a + broad y b) % HALF = broad x a % HALF + broad y b % HALF := by
  have := broad_lt x a; have := broad_lt y b; /-> this✝ : broad x a % 4294967296 < 268435456;  this : broad y b % 4294967296 < 268435456 -/ omega
theorem narrow_add {f g} (h : f + g = 1) (x0 x1 y0 y1 u v o) :
    halves1 (two32 f (narrow x0 u o) (narrow x1 u o) + two32 g (narrow y0 v o) (narrow y1 v o)) =
      (narrow x0 u o + narrow y1 v o) * (narrow x1 u o + narrow y0 v o) := by
  have := narrow_lt x0 u o; have := narrow_lt x1 u o; have := narrow_lt y0 v o; have := narrow_lt y1 v o
  --> this✝² : narrow x0 u o < 2 ^ 31;  this✝¹ : narrow x1 u o < 2 ^ 31;  this✝ : narrow y0 v o < 2 ^ 31
  --> this : narrow y1 v o < 2 ^ 31
  rw [halves1.eq, two32.eq, two32.eq]; split_ifs
  --> h✝¹ : f = 0;  h✝ : g = 0
  --> ⊢ (narrow x0 u o * 4294967296 + narrow x1 u o + (narrow y0 v o * 4294967296 + narrow y1 v o)) / 4294967296 * ((narrow x0 u o * 4294967296 + narrow x1 u o + (narrow y0 v o * 4294967296 + narrow y1 v o)) % 4294967296) = …
  exacts [by omega, by apply congrArg₂ <;> omega, by rw [mul_comm]; apply congrArg₂ <;> omega, by omega]
theorem Cfg.off {c o h} (C : Cfg c o h) (h1 : 1 < c) : broad OFF (c / 2) = 1152921504606846976 ∧ narrow OFF (c / 2 * BIAS) o = o ∧ hh c o OFF = o ∧ ll c OFF = 0 := by
  have a : broad OFF (c / 2) = 1152921504606846976 := by rw [broad.eq, Nat.add_sub_cancel_left, Nat.mul_div_cancel _ (by omega)]
  have b : narrow OFF (c / 2 * BIAS) o = o := by
    rw [narrow.eq, add_assoc, Nat.add_sub_cancel_left, add_comm, unpair_div (by omega)]; unfold Cfg at C; /-> C : h = 1 ∧ o = 80000000 ∧ c = 32 ∨ o = 268435456 ∧ (h = 4 ∨ h = 64 ∨ h = 1024)  ⊢ min o 2147483647 = o -/ omega
  simp [hh, ll, a, b]; unfold Cfg at C; /-> C : h = 1 ∧ o = 80000000 ∧ c = 32 ∨ o = 268435456 ∧ (h = 4 ∨ h = 64 ∨ h = 1024)  ⊢ c % 2 = 1 → 268435456 = o -/ omega
theorem Cfg.rd {c o h x e v} (C : Cfg c o h) (h1 : 1 < c) (V : 0 < hh c o x ∧ hh c o x < 2147483647) (H : Rd c x e v) : |rv c o x - v| ≤ e := by
  suffices |rv c o x - dec x| ≤ ulp c ∧ (c = 32 → x % HALF = 0 → rv c o x = dec x) by unfold Rd Ap at H; clear C V; /-> H : |dec x - v| ≤ e - ulp c ∨ c = 32 ∧ x % 4294967296 = 0 ∧ |dec x - v| ≤ e;  this : |rv c o x - dec x| ≤ ulp c ∧ (c = 32 → x % 4294967296 = 0 → rv c o x = dec x) -/ grind
  have z0 : 0 < c / 2 := by omega
  simp only [rv, hh, ll, ulp.eq, dec.eq] at V ⊢; unfold Cfg at C; split_ifs at V ⊢
  --> C : h = 1 ∧ o = 80000000 ∧ c = 32 ∨ o = 268435456 ∧ (h = 4 ∨ h = 64 ∨ h = 1024);  h✝ : c % 2 = 1
  --> V : 0 < broad x (c / 2) / 4294967296 ∧ broad x (c / 2) / 4294967296 < 2147483647
  --> ⊢ |(↑(broad x (c / 2) / 4294967296) - ↑o + ↑(broad x (c / 2) % 4294967296) / 2 ^ 28) * ↑(c / 2) / 2 ^ 30 - (↑x - 4611686018427387904) / 288230376151711744| ≤ ↑(c / 2) / ↑288230376151711744 ∧ (c = 32 → x % 4294967296 = 0 → (↑(broad x (c / 2) / 4294967296) - ↑o + ↑(broad x (c / 2) % 4294967296) / 2 ^ 28) * ↑(c / 2) / 2 ^ 30 = (↑x - 4611686018427387904) / 288230376151711744)
  · obtain rfl : o = BIAS := by omega
    --> ⊢ |(↑(broad x (c / 2) / 4294967296) - ↑268435456 + …) * ↑(c / 2) / 2 ^ 30 - …| ≤ ↑(c / 2) / ↑288230376151711744 ∧ (c = 32 → x % 4294967296 = 0 → (↑(broad x (c / 2) / 4294967296) - ↑268435456 + …) * ↑(c / 2) / 2 ^ 30 = …)
    refine ⟨?_, by omega⟩
    --> ⊢ |(↑(broad x (c / 2) / 4294967296) - ↑268435456 + ↑(broad x (c / 2) % 4294967296) / 2 ^ 28) * ↑(c / 2) / 2 ^ 30 - (↑x - 4611686018427387904) / 288230376151711744| ≤ ↑(c / 2) / ↑288230376151711744
    have b := @broad.eq x (c / 2); have D := div_mem (x + 72057594037927936 * (c / 2) - OFF) z0
    --> b : broad x (c / 2) = (x + 72057594037927936 * (c / 2) - 4611686018427387904) / (c / 2) / 268435456 * 4294967296 + (x + 72057594037927936 * (c / 2) - 4611686018427387904) / (c / 2) % 268435456
    --> D : ↑(x + 72057594037927936 * (c / 2) - 4611686018427387904) - ↑(c / 2) * ↑((x + 72057594037927936 * (c / 2) - 4611686018427387904) / (c / 2)) ∈ Set.Icc 0 (↑(c / 2) - 1)
    generalize c / 2 = z at *
    --> z : ℕ;  z0 : 0 < z;  V : 0 < broad x z / 4294967296 ∧ broad x z / 4294967296 < 2147483647
    --> b : broad x z = (x + 72057594037927936 * z - 4611686018427387904) / z / 268435456 * 4294967296 + (x + 72057594037927936 * z - 4611686018427387904) / z % 268435456
    --> D : ↑(x + 72057594037927936 * z - 4611686018427387904) - ↑z * ↑((x + 72057594037927936 * z - 4611686018427387904) / z) ∈ Set.Icc 0 (↑z - 1)
    --> ⊢ |(↑(broad x z / 4294967296) - ↑268435456 + ↑(broad x z % 4294967296) / 2 ^ 28) * ↑z / 2 ^ 30 - …| ≤ ↑z / ↑288230376151711744
    generalize ht : (_ - OFF) / z = t at *
    --> t : ℕ;  ht : (x + 72057594037927936 * z - 4611686018427387904) / z = t
    --> b : broad x z = t / 268435456 * 4294967296 + t % 268435456
    --> D : ↑(x + 72057594037927936 * z - 4611686018427387904) - ↑z * ↑t ∈ Set.Icc 0 (↑z - 1)
    have : t = broad x z / HALF * BIAS + broad x z % HALF := by omega
    rw [Nat.cast_sub (by have := Nat.div_le_self (x + 72057594037927936 * z - OFF) z; omega), this] at D
    --> D : ↑(x + 72057594037927936 * z) - ↑4611686018427387904 - ↑z * ↑(broad x z / 4294967296 * 268435456 + broad x z % 4294967296) ∈ Set.Icc 0 (↑z - 1)
    push_cast at D ⊢; rw [abs_le]; constructor <;> linarith only [D.1, D.2]
  --> C : h = 1 ∧ o = 80000000 ∧ c = 32 ∨ o = 268435456 ∧ (h = 4 ∨ h = 64 ∨ h = 1024);  h✝ : ¬c % 2 = 1
  --> V : 0 < narrow x (c / 2 * 268435456) o ∧ narrow x (c / 2 * 268435456) o < 2147483647
  --> ⊢ |(↑(narrow x (c / 2 * 268435456) o) - ↑o + ↑0 / 2 ^ 28) * ↑(c / 2) / 2 ^ 30 - (↑x - 4611686018427387904) / 288230376151711744| ≤ ↑(c / 2) / ↑2147483648 ∧ (c = 32 → x % 4294967296 = 0 → (↑(narrow x (c / 2 * 268435456) o) - ↑o + ↑0 / 2 ^ 28) * ↑(c / 2) / 2 ^ 30 = (↑x - 4611686018427387904) / 288230376151711744)
  · have D := div_mem (n := c / 2 * BIAS) (x + c / 2 * BIAS / 2 + o * (c / 2 * BIAS) - OFF) (by omega)
    --> D : ↑(x + c / 2 * 268435456 / 2 + o * (c / 2 * 268435456) - 4611686018427387904) - ↑(c / 2 * 268435456) * ↑((x + c / 2 * 268435456 / 2 + o * (c / 2 * 268435456) - 4611686018427387904) / (c / 2 * 268435456)) ∈ Set.Icc 0 (↑(c / 2 * 268435456) - 1)
    have L := Nat.div_le_self (x + c / 2 * BIAS / 2 + o * (c / 2 * BIAS) - OFF) (c / 2 * BIAS)
    --> L : (x + c / 2 * 268435456 / 2 + o * (c / 2 * 268435456) - 4611686018427387904) / (c / 2 * 268435456) ≤ x + c / 2 * 268435456 / 2 + o * (c / 2 * 268435456) - 4611686018427387904
    rw [narrow.eq] at V ⊢
    --> V : 0 < min ((x + c / 2 * 268435456 / 2 + o * (c / 2 * 268435456) - 4611686018427387904) / (c / 2 * 268435456)) 2147483647 ∧ min ((x + c / 2 * 268435456 / 2 + o * (c / 2 * 268435456) - 4611686018427387904) / (c / 2 * 268435456)) 2147483647 < 2147483647
    --> ⊢ |(↑(min ((x + c / 2 * 268435456 / 2 + o * (c / 2 * 268435456) - 4611686018427387904) / (c / 2 * 268435456)) 2147483647) - ↑o + ↑0 / 2 ^ 28) * ↑(c / 2) / 2 ^ 30 - …| ≤ ↑(c / 2) / ↑2147483648 ∧ (c = 32 → x % 4294967296 = 0 → (↑(min ((x + c / 2 * 268435456 / 2 + o * (c / 2 * 268435456) - 4611686018427387904) / (c / 2 * 268435456)) 2147483647) - ↑o + ↑0 / 2 ^ 28) * ↑(c / 2) / 2 ^ 30 = …)
    generalize ht : (_ - OFF) / (c / 2 * BIAS) = t at *
    --> t : ℕ
    --> ht : (x + c / 2 * 268435456 / 2 + o * (c / 2 * 268435456) - 4611686018427387904) / (c / 2 * 268435456) = t
    --> V : 0 < min t 2147483647 ∧ min t 2147483647 < 2147483647;  D : … - ↑(c / 2 * 268435456) * ↑t ∈ …
    --> L : t ≤ x + c / 2 * 268435456 / 2 + o * (c / 2 * 268435456) - 4611686018427387904
    --> ⊢ |(↑(min t 2147483647) - ↑o + ↑0 / 2 ^ 28) * ↑(c / 2) / 2 ^ 30 - …| ≤ ↑(c / 2) / ↑2147483648 ∧ (c = 32 → x % 4294967296 = 0 → (↑(min t 2147483647) - ↑o + ↑0 / 2 ^ 28) * ↑(c / 2) / 2 ^ 30 = …)
    rw [min_eq_left (by omega)]; constructor
    --> ⊢ |(↑t - ↑o + ↑0 / 2 ^ 28) * ↑(c / 2) / 2 ^ 30 - …| ≤ ↑(c / 2) / ↑2147483648
    · rw [Nat.cast_sub (by omega), show c / 2 * BIAS / 2 = c / 2 * 2 ^ 27 by omega] at D
      --> D : ↑(x + c / 2 * 2 ^ 27 + o * (c / 2 * 268435456)) - ↑4611686018427387904 - ↑(c / 2 * 268435456) * ↑t ∈ …
      push_cast at D ⊢; rw [abs_le]; /-> D : ↑x + ↑(c / 2) * 134217728 + ↑o * (↑(c / 2) * 268435456) - 4611686018427387904 - ↑(c / 2) * 268435456 * ↑t ∈ Set.Icc 0 (↑(c / 2) * 268435456 - 1)  ⊢ -(↑(c / 2) / 2147483648) ≤ (↑t - ↑o + 0 / 2 ^ 28) * ↑(c / 2) / 2 ^ 30 - … ∧ (↑t - ↑o + 0 / 2 ^ 28) * ↑(c / 2) / 2 ^ 30 - (↑x - 4611686018427387904) / 288230376151711744 ≤ ↑(c / 2) / 2147483648 -/ constructor <;> linarith only [D.1, D.2]
    --> ⊢ c = 32 → x % 4294967296 = 0 → (↑t - ↑o + ↑0 / 2 ^ 28) * ↑(c / 2) / 2 ^ 30 = …
    · rintro rfl _
      --> C : h = 1 ∧ o = 80000000 ∧ 32 = 32 ∨ o = 268435456 ∧ (h = 4 ∨ h = 64 ∨ h = 1024);  h1 : 1 < 32
      --> H : Rd 32 x e v;  z0 : 0 < 32 / 2;  h✝ : ¬32 % 2 = 1
      --> ht : (x + 32 / 2 * 268435456 / 2 + o * (32 / 2 * 268435456) - 4611686018427387904) / (32 / 2 * 268435456) = t
      --> D : ↑(x + 32 / 2 * 268435456 / 2 + o * (32 / 2 * 268435456) - 4611686018427387904) - ↑(32 / 2 * 268435456) * ↑t ∈ Set.Icc 0 (↑(32 / 2 * 268435456) - 1)
      --> L : t ≤ x + 32 / 2 * 268435456 / 2 + o * (32 / 2 * 268435456) - 4611686018427387904
      --> a✝ : x % 4294967296 = 0
      --> ⊢ (↑t - ↑o + ↑0 / 2 ^ 28) * ↑(32 / 2) / 2 ^ 30 = (↑x - 4611686018427387904) / 288230376151711744
      have : t * HALF + OFF = x + o * HALF := by omega
      rify at this; norm_num; /-> this : ↑t * 4294967296 + 4611686018427387904 = ↑x + ↑o * 4294967296  ⊢ (↑t - ↑o) * 16 / 1073741824 = (↑x - 4611686018427387904) / 288230376151711744 -/ linarith only [this]

def fill (n : ℕ) (x : ℕ → ℕ) (z : ℕ) : ℕ := if z < n then x z else OFF
def npair (n c : ℕ) : ℕ := words n c / (c % 2 + 1)
theorem npair_eq (n c) : (c % 2 = 1 ∧ words n c = (n + 5) / 6 * 6 ∧ npair n c = (n + 5) / 6 * 3) ∨
    c % 2 = 0 ∧ words n c = (n + 11) / 12 * 6 ∧ npair n c = (n + 11) / 12 * 6 := by
  obtain e | e := c.mod_two_eq_zero_or_one <;> simp [npair, words.eq, e]; /-> e : c % 2 = 1  ⊢ (n + 5) / 6 * 6 / 2 = (n + 5) / 6 * 3 -/ omega
theorem sum_two {M} [AddCommMonoid M] (f : ℕ → M) : ∑ z ∈ range (2 * n), f z = ∑ k ∈ range n, (f (2 * k) + f (2 * k + 1)) := by
  induction n <;> simp [mul_add, sum_range_succ, add_assoc, *]
theorem sum_fill (c) {f : ℕ → ℕ → ℝ} (h : f OFF OFF = 0) (x y) :
    ∑ z ∈ range (2 * npair n c), f (fill n x z) (fill n y z) = ∑ z ∈ range n, f (x z) (y z) := by
  rw [← @sum_cut n (2 * npair n c) (by have := npair_eq n c; omega)]; congr! 1; /-> a✝ : x✝ ∈ range (2 * npair n c)  ⊢ f (fill n x x✝) (fill n y x✝) = if x✝ < n then f (x x✝) (y x✝) else 0 -/ grind [fill]

structure Row (A : ℕ → ℕ) (p n ln N L cap c o h f : ℕ) (x : ℕ → ℕ) : Prop where
  len : ln = n
  cfg : Cfg c o h
  le : n ≤ cap ∧ 1 < c ∧ c < 128 ∧ n < 1000000 ∧ (n = 0 ∨ 0 < N)
  get : ∀ z < words n c, A (p + z) = word c o f (fill n x) z
  nrm : N = norm A c o h p (npair n c)
  rd {z e v} : z < n → Rd c (x z) e v → |rv c o (x z) - v| ≤ e
  l2 : ∑ z ∈ range n, rv c o (x z) ^ 2 ≤ 7 ∧ ∑ z ∈ range n, |rv c o (x z)| ≤ L / 1024
namespace Row
variable {A B x y : ℕ → ℕ} {p q ln ln' N N' L L' cap cap' c d o h f g : ℕ}
theorem make (st k) (C : h = 1 ∧ o = 80000000 ∧ c = 32 ∨ o = BIAS ∧ (h = 4 ∨ h = 64 ∨ h = 1024))
    (e : ln = n ∧ N = norm A c o h p (words n c / (c % 2 + 1)))
    (H : n ≤ cap ∧ words n c ≤ st ∧ 8796093022208 * (c / 2) ≤ k * L ∧ (1 < c ∧ c < 128) ∧ n < 1000000 ∧ (n = 0 ∨ 0 < N) ∧
      ∑ z ∈ range (words n c), mass2 (A (p + z)) c o k < 8070450532247928832)
    (G : ∀ z < st, A (p + z) = if z < words n c then word c o f (fun z => if z < n then x z else OFF) z else 0) : Row A p n ln N L cap c o h f x := by
  obtain ⟨h1, h2, h3, h4, h5, h6, H⟩ := H
  --> h1 : n ≤ cap;  h2 : words n c ≤ st;  h3 : 8796093022208 * (c / 2) ≤ k * L;  h4 : 1 < c ∧ c < 128
  --> h5 : n < 1000000;  h6 : n = 0 ∨ 0 < N
  --> H : ∑ z ∈ range (words n c), mass2 (A (p + z)) c o k < 8070450532247928832
  replace G (z) (hz : z < words n c) : _ = word c o f (fill n x) z := (G z (by omega)).trans (if_pos hz)
  --> G : ∀ z < words n c, A (p + z) = word c o f (fill n x) z
  replace H : ∑ z ∈ range n, mass (hh c o (x z)) (c / 2) o k < 7 * 2 ^ 60 := by
    refine lt_of_le_of_lt (le_of_le_of_eq (b := ∑ z ∈ range (2 * npair n c), mass (hh c o (fill n x z)) (c / 2) o k) ?_ ?_) H
    --> ⊢ … ≤ ∑ z ∈ range (2 * npair n c), mass (hh c o (fill n x z)) (c / 2) o k
    · exact le_of_eq_of_le (sum_congr rfl (by simp +contextual [fill])) (sum_le_sum_of_subset (range_mono (by have := npair_eq n c; /-> this : c % 2 = 1 ∧ words n c = (n + 5) / 6 * 6 ∧ npair n c = (n + 5) / 6 * 3 ∨ c % 2 = 0 ∧ words n c = (n + 11) / 12 * 6 ∧ npair n c = (n + 11) / 12 * 6  ⊢ n ≤ 2 * npair n c -/ omega)))
    --> ⊢ ∑ z ∈ range (2 * npair n c), mass (hh c o (fill n x z)) (c / 2) o k = ∑ z ∈ range (words n c), mass2 (A (p + z)) c o k
    obtain ⟨e, _⟩ | ⟨e, _⟩ := npair_eq n c
    --> e : c % 2 = 1;  right✝ : words n c = (n + 5) / 6 * 6 ∧ npair n c = (n + 5) / 6 * 3
    · exact sum_congr (congrArg _ (by omega)) (by simp +contextual [G, mass2.eq, e, hh, word])
    --> e : c % 2 = 0;  right✝ : words n c = (n + 11) / 12 * 6 ∧ npair n c = (n + 11) / 12 * 6
    have this (x u) : narrow x u o < HALF := (narrow_lt ..).trans (by simp)
    rw [sum_two]; refine sum_congr (congrArg _ (by omega)) ?_
    --> ⊢ ∀ x_1 ∈ range (words n c), mass (hh c o (fill n x (2 * x_1))) (c / 2) o k + mass (hh c o (fill n x (2 * x_1 + 1))) (c / 2) o k = mass2 (A (p + x_1)) c o k
    by_cases f0 : f = 0 <;> simp +contextual [G, mass2.eq, e, hh, word, two32.eq, f0, unpair_div, Nat.mod_eq_of_lt, this]; /-> f0 : ¬f = 0  ⊢ ∀ x_1 < words n c, mass (narrow (fill n x (2 * x_1)) (c / 2 * 268435456) o) (c / 2) o k + mass (narrow (fill n x (2 * x_1 + 1)) (c / 2 * 268435456) o) (c / 2) o k = mass (narrow (fill n x (2 * x_1 + 1)) (c / 2 * 268435456) o) (c / 2) o k + mass (narrow (fill n x (2 * x_1)) (c / 2 * 268435456) o) (c / 2) o k -/ omega
  have V {z} (hz : z < n) : 0 < hh c o (x z) ∧ hh c o (x z) < 2147483647 := by
    have := (single_le_sum (by simp) (mem_range.2 hz)).trans_lt H
    --> this : mass (hh c o (x z)) (c / 2) o k < 7 * 2 ^ 60
    by_contra k; simp only [mass.eq, if_neg k] at this; /-> h3 : 8796093022208 * (c / 2) ≤ k✝ * L;  H : ∑ z ∈ range n, mass (hh c o (x z)) (c / 2) o k✝ < 7 * 2 ^ 60;  k : ¬(0 < hh c o (x z) ∧ hh c o (x z) < 2147483647);  this : 9223372036854775808 < 7 * 2 ^ 60  ⊢ False -/ omega
  refine ⟨e.1, C, by omega, G, e.2, fun hz => Cfg.rd C h4.1 (V hz), ?_⟩
  --> ⊢ ∑ z ∈ range n, rv c o (x z) ^ 2 ≤ 7 ∧ ∑ z ∈ range n, |rv c o (x z)| ≤ ↑L / 1024
  have : ∑ z ∈ range n, (2 ^ 60 * (c / 2 : ℕ) * |rv c o (x z)| ^ 2 + 2 ^ 30 * k * |rv c o (x z)| : ℝ) ≤ (7 * 2 ^ 60 : ℕ) * (c / 2 : ℕ) := by
    grw [← (Nat.cast_le (α := ℝ)).2 H.le, Nat.cast_sum, sum_mul]; gcongr 1 with z hz
    --> z : ℕ;  hz : z ∈ range n
    --> ⊢ … + 2 ^ 30 * ↑k * |rv c o (x z)| ≤ ↑(mass (hh c o (x z)) (c / 2) o k) * ↑(c / 2)
    have e (a b : ℕ) : |(a - b : ℝ)| = Numerics.dist a b := by rw [dist_eq, dec.eq, dec.eq]; clear * -; /-> ⊢ |↑a - ↑b| = 2 ^ 58 * |(↑a - 4611686018427387904) / 288230376151711744 - (↑b - 4611686018427387904) / 288230376151711744| -/ grind
    grw [mass.eq, if_pos (V (mem_range.1 hz)), rv, abs_div, abs_mul, abs_add_le, e, abs_div, Nat.abs_cast, ll_le]
    --> ⊢ 2 ^ 60 * ↑(c / 2) * ((↑(Numerics.dist (hh c o (x z)) o) + 2 ^ 28 / |2 ^ 28|) * |↑(c / 2)| / |2 ^ 30|) ^ 2 + 2 ^ 30 * ↑k * ((↑(Numerics.dist (hh c o (x z)) o) + 2 ^ 28 / |2 ^ 28|) * |↑(c / 2)| / |2 ^ 30|) ≤ ↑((Numerics.dist (hh c o (x z)) o + 1) * ((Numerics.dist (hh c o (x z)) o + 1) * (c / 2 * (c / 2)) + k)) * ↑(c / 2)
    simp; /-> ⊢ 2 ^ 60 * ↑(c / 2) * ((↑(Numerics.dist (hh c o (x z)) o) + 1) * ↑(c / 2) / 2 ^ 30) ^ 2 + 2 ^ 30 * ↑k * ((↑(Numerics.dist (hh c o (x z)) o) + 1) * ↑(c / 2) / 2 ^ 30) ≤ (↑(Numerics.dist (hh c o (x z)) o) + 1) * ((↑(Numerics.dist (hh c o (x z)) o) + 1) * (↑(c / 2) * ↑(c / 2)) + ↑k) * ↑(c / 2) -/ linarith only
  have z0 : 0 < c / 2 := by omega
  simp only [sum_add_distrib, ← mul_sum, sq_abs] at this
  --> this : 2 ^ 60 * ↑(c / 2) * ∑ i ∈ range n, rv c o (x i) ^ 2 + 2 ^ 30 * ↑k * ∑ i ∈ range n, |rv c o (x i)| ≤ ↑(7 * 2 ^ 60) * ↑(c / 2)
  have a : 0 ≤ ∑ z ∈ range n, rv c o (x z) ^ 2 := by positivity
  have b : 0 ≤ ∑ z ∈ range n, |rv c o (x z)| := by positivity
  have k0 : 0 < k := Nat.pos_of_mul_pos_right (b := L) (by omega)
  generalize c / 2 = z at *
  --> z : ℕ;  h3 : 8796093022208 * z ≤ k * L;  H : ∑ z_1 ∈ range n, mass (hh c o (x z_1)) z o k < 7 * 2 ^ 60
  --> z0 : 0 < z;  this : 2 ^ 60 * ↑z * ∑ i ∈ range n, rv c o (x i) ^ 2 + … ≤ ↑(7 * 2 ^ 60) * ↑z
  rify at z0 k0 h3 this; /-> z0 : 0 < ↑z;  k0 : 0 < ↑k;  h3 : 8796093022208 * ↑z ≤ ↑k * ↑L;  this : 2 ^ 60 * ↑z * ∑ i ∈ range n, rv c o (x i) ^ 2 + 2 ^ 30 * ↑k * ∑ i ∈ range n, |rv c o (x i)| ≤ 7 * 2 ^ 60 * ↑z -/ constructor <;> nlinarith only [this, a, b, z0, k0, h3]

theorem nrm_mem (R : Row A p n ln N L cap c o h f x) (hf : f + g = 1) :
    ∑ k ∈ range (npair n c), phi c c o (fill n x (2 * k)) (fill n x (2 * k + 1)) OFF OFF - npair n c * (2 * o * o) - h * N ∈
      Set.Icc (0 : ℝ) (if c % 2 = 1 then npair n c + h else npair n c * (h - 1)) := by
  have P := npair_eq n c; have C := R.cfg; have l := R.le
  --> P : c % 2 = 1 ∧ words n c = (n + 5) / 6 * 6 ∧ npair n c = (n + 5) / 6 * 3 ∨ c % 2 = 0 ∧ words n c = (n + 11) / 12 * 6 ∧ npair n c = (n + 11) / 12 * 6
  --> C : Cfg c o h;  l : n ≤ cap ∧ 1 < c ∧ c < 128 ∧ n < 1000000 ∧ (n = 0 ∨ 0 < N)
  obtain ⟨o1, o2, -⟩ := C.off l.2.1
  --> o1 : broad 4611686018427387904 (c / 2) = 1152921504606846976
  --> o2 : narrow 4611686018427387904 (c / 2 * 268435456) o = o
  obtain ⟨h0, hd⟩ : 0 < h ∧ 2 * o * o = h * (2 * o * o / h) := by obtain ⟨rfl, rfl, -⟩ | ⟨rfl, rfl | rfl | rfl⟩ := C <;> simp
  have e : N + npair n c * (2 * o * o / h) = ∑ z ∈ range (npair n c), norm1 A c o p z / h + (∑ z ∈ range (c % 2 * npair n c), norm1 A c o p z % h) / h := by
    have := R.nrm; rw [norm] at this
    --> this : N = ∑ z ∈ range (npair n c), norm1 A c o p z / h + (∑ z ∈ range (c % 2 * npair n c), norm1 A c o p z % h) / h - npair n c * (2 * o * o / h)
    by_cases e : npair n c = 0; simpa [e] using this; /-> e : ¬npair n c = 0 -/ omega
  generalize _ * o / h = w at *
  --> w : ℕ;  hd : 2 * o * o = h * w;  e : N + npair n c * w = …
  replace e := congr(h * ($e : ℝ)); rify at hd; rw [hd]
  --> e : ↑h * ↑(N + npair n c * w) = ↑h * ↑(… + …);  hd : 2 * ↑o * ↑o = ↑h * ↑w
  --> ⊢ … - ↑(npair n c) * (↑h * ↑w) - ↑h * ↑N ∈ …
  obtain ⟨k, _⟩ | ⟨k, _⟩ := P <;> simp only [k, one_mul, zero_mul, sum_range_zero, Nat.zero_div, zero_ne_one, ↓reduceIte] at e ⊢
  --> k : c % 2 = 1;  right✝ : words n c = (n + 5) / 6 * 6 ∧ npair n c = (n + 5) / 6 * 3
  --> e : ↑h * ↑(N + npair n c * w) = ↑h * ↑(… + (∑ x ∈ range (npair n c), norm1 A c o p x % h) / h)
  --> ⊢ … ∈ Set.Icc 0 (↑(npair n c) + ↑h)
  · have a := @sum_mem (npair n c) (norm1 A c o p ·) (fun k => phi c c o (fill n x (2 * k)) (fill n x (2 * k + 1)) OFF OFF) 1 fun z _ => by
      --> z : ℕ;  x✝ : z < npair n c
      --> ⊢ phi c c o (fill n x (2 * z)) (fill n x (2 * z + 1)) 4611686018427387904 4611686018427387904 - ↑(norm1 A c o p z) ∈ Set.Icc 0 1
      rw [norm1, if_pos k, R.get _ (by omega), R.get _ (by omega), ← o1]
      --> ⊢ … - ↑(halves2 (word c o f (fill n x) (2 * z) + broad 4611686018427387904 (c / 2)) (word c o f (fill n x) (2 * z + 1) + broad 4611686018427387904 (c / 2))) ∈ Set.Icc 0 1
      simp only [word, phi, hh, ll, if_pos k, halves2.eq, broad_add]
      generalize e : (_ * _ + _ * _ : ℕ) = t
      --> t : ℕ
      --> e : (broad (fill n x (2 * z)) (c / 2) / 4294967296 + broad 4611686018427387904 (c / 2) / 4294967296) * (broad (fill n x (2 * z + 1)) (c / 2) % 4294967296 + broad 4611686018427387904 (c / 2) % 4294967296) + (broad (fill n x (2 * z)) (c / 2) % 4294967296 + broad 4611686018427387904 (c / 2) % 4294967296) * (broad (fill n x (2 * z + 1)) (c / 2) / 4294967296 + broad 4611686018427387904 (c / 2) / 4294967296) = t
      --> ⊢ (long)
      have := @div_mem BIAS t (by simp)
      --> this : ↑t - ↑268435456 * ↑(t / 268435456) ∈ Set.Icc 0 (↑268435456 - 1)  ⊢ (long)
      subst e; push_cast at this ⊢; /-> e : ↑h * ↑(N + npair n c * w) = ↑h * ↑(∑ z ∈ range (npair n c), norm1 A c o p z / h + (∑ x ∈ range (npair n c), norm1 A c o p x % h) / h)  ⊢ (long) -/ constructor <;> linarith only [this.1, this.2]
    --> a : ∑ z ∈ range (npair n c), phi c c o (fill n x (2 * z)) (fill n x (2 * z + 1)) 4611686018427387904 4611686018427387904 - ∑ z ∈ range (npair n c), ↑(norm1 A c o p z) ∈ Set.Icc 0 (↑(npair n c) * 1)
    have b := div_mem (∑ z ∈ range (npair n c), norm1 A c o p z % h) h0
    --> b : ↑(∑ z ∈ range (npair n c), norm1 A c o p z % h) - ↑h * ↑((∑ z ∈ range (npair n c), norm1 A c o p z % h) / h) ∈ Set.Icc 0 (↑h - 1)
    have d := congr(∑ z ∈ range (npair n c), ($(Nat.div_add_mod (norm1 A c o p z) h) : ℝ))
    --> d : ∑ z ∈ range (npair n c), ↑(h * (norm1 A c o p z / h) + norm1 A c o p z % h) = ∑ z ∈ range (npair n c), ↑(norm1 A c o p z)
    push_cast [sum_add_distrib, ← mul_sum] at b d e; /-> b : ∑ x ∈ range (npair n c), ↑(norm1 A c o p x % h) - … ∈ Set.Icc 0 (↑h - 1);  d : ↑h * ∑ i ∈ range (npair n c), ↑(norm1 A c o p i / h) + ∑ x ∈ range (npair n c), ↑(norm1 A c o p x % h) = …;  e : ↑h * (↑N + ↑(npair n c) * ↑w) = ↑h * (∑ x ∈ range (npair n c), ↑(norm1 A c o p x / h) + ↑(… / h)) -/ constructor <;> linarith only [a.1, a.2, b.1, b.2, d, e]
  --> k : c % 2 = 0;  right✝ : words n c = (n + 11) / 12 * 6 ∧ npair n c = (n + 11) / 12 * 6
  --> e : ↑h * ↑(N + npair n c * w) = ↑h * ↑(∑ z ∈ range (npair n c), norm1 A c o p z / h + 0)
  --> ⊢ … ∈ Set.Icc 0 (↑(npair n c) * (↑h - 1))
  · have a := @sum_mem (npair n c) _ _ _ fun z _ => div_mem (norm1 A c o p z) h0
    --> a : ∑ z ∈ range (npair n c), ↑(norm1 A c o p z) - ∑ z ∈ range (npair n c), ↑h * ↑(norm1 A c o p z / h) ∈ Set.Icc 0 (↑(npair n c) * (↑h - 1))
    rw [sum_rc (g := (norm1 A c o p ·)) fun z _ => ?_]
    --> ⊢ ∑ x ∈ range (npair n c), ↑(norm1 A c o p x) - ↑(npair n c) * (↑h * ↑w) - ↑h * ↑N ∈ Set.Icc 0 (↑(npair n c) * (↑h - 1))
    · push_cast [← mul_sum] at a e; /-> a : … - ↑h * ∑ i ∈ range (npair n c), ↑(norm1 A c o p i / h) ∈ Set.Icc 0 (↑(npair n c) * (↑h - 1));  e : ↑h * (↑N + ↑(npair n c) * ↑w) = ↑h * (∑ x ∈ range (npair n c), ↑(norm1 A c o p x / h) + 0) -/ constructor <;> linarith only [a.1, a.2, e]
    --> z : ℕ;  x✝ : z < npair n c
    --> ⊢ phi c c o (fill n x (2 * z)) (fill n x (2 * z + 1)) 4611686018427387904 4611686018427387904 = ↑(norm1 A c o p z)
    have : o * 4294967297 = two32 g (narrow OFF (c / 2 * BIAS) o) (narrow OFF (c / 2 * BIAS) o) := by simp [o2, two32.eq]; /-> ⊢ o * 4294967297 = o * 4294967296 + o -/ ring
    rw [norm1, R.get z (by omega), this]; /-> ⊢ … = ↑(if c % 2 = 1 then halves2 (A (p + 2 * z) + 1152921504606846976) (A (p + (2 * z + 1)) + 1152921504606846976) else halves1 (word c o f (fill n x) z + two32 g (narrow 4611686018427387904 (c / 2 * 268435456) o) (narrow 4611686018427387904 (c / 2 * 268435456) o))) -/ simp [word, k, narrow_add hf, phi, hh, ll]

theorem dot0 (R : Row A p n ln N L cap c o h f x) (S : Row B q n ln' N' L' cap' d o h g y) (e : d = c) (hf : c % 2 = 1 ∨ f + g = 1) :
    Mid (dot A B p q n N N' c d h) (lost n c d h) (∑ z ∈ range n, rv c o (x z) * rv d o (y z)) := by
  subst e
  --> R : Row A p n ln N L cap d o h f x;  hf : d % 2 = 1 ∨ f + g = 1
  --> ⊢ Mid (dot A B p q n N N' d d h) (lost n d d h) (∑ z ∈ range n, rv d o (x z) * rv d o (y z))
  wlog hf : f + g = 1 generalizing f g
  --> this : ∀ {f g : ℕ}, Row B q n ln' N' L' cap' d o h g y → Row A p n ln N L cap d o h f x → d % 2 = 1 ∨ f + g = 1 → f + g = 1 → Mid (dot A B p q n N N' d d h) (lost n d d h) (∑ z ∈ range n, rv d o (x z) * rv d o (y z))
  --> hf : ¬f + g = 1
  · have k : d % 2 = 1 := by omega
    exact @this 0 1 { S with get := by simpa [word, k] using S.get } { R with get := by simpa [word, k] using R.get } (.inl k) rfl
  --> hf : f + g = 1
  have P := npair_eq n d; have C := R.cfg; obtain ⟨-, d1, d2, n1, -⟩ := R.le
  --> P : d % 2 = 1 ∧ words n d = (n + 5) / 6 * 6 ∧ npair n d = (n + 5) / 6 * 3 ∨ d % 2 = 0 ∧ words n d = (n + 11) / 12 * 6 ∧ npair n d = (n + 11) / 12 * 6
  --> C : Cfg d o h;  d1 : 1 < d;  d2 : d < 128;  n1 : n < 1000000
  obtain ⟨-, -, o1, o2⟩ := C.off d1
  --> o1 : hh d o 4611686018427387904 = o;  o2 : ll d 4611686018427387904 = 0
  unfold Cfg at C
  --> C : h = 1 ∧ o = 80000000 ∧ d = 32 ∨ o = 268435456 ∧ (h = 4 ∨ h = 64 ∨ h = 1024)
  have h0 : 1 ≤ h ∧ h ≤ 1024 := by omega
  have s4 : 4 * (h * (d / 2 * (d / 2)) / 4) = h * (d / 2 * (d / 2)) := by obtain ⟨rfl, -, rfl⟩ | ⟨-, rfl | rfl | rfl⟩ := C <;> omega
  have a := R.nrm_mem hf; have b := S.nrm_mem (g := f) (by omega)
  --> a : ∑ k ∈ range (npair n d), phi d d o (fill n x (2 * k)) (fill n x (2 * k + 1)) 4611686018427387904 4611686018427387904 - ↑(npair n d) * (2 * ↑o * ↑o) - ↑h * ↑N ∈ Set.Icc 0 (if d % 2 = 1 then ↑(npair n d) + ↑h else ↑(npair n d) * (↑h - 1))
  --> b : ∑ k ∈ range (npair n d), phi d d o (fill n y (2 * k)) (fill n y (2 * k + 1)) 4611686018427387904 4611686018427387904 - ↑(npair n d) * (2 * ↑o * ↑o) - ↑h * ↑N' ∈ Set.Icc 0 (if d % 2 = 1 then ↑(npair n d) + ↑h else ↑(npair n d) * (↑h - 1))
  let F k := phi d d o (fill n x (2 * k)) (fill n x (2 * k + 1)) (fill n y (2 * k)) (fill n y (2 * k + 1))
  let G (x y : ℕ) : ℝ := (hh d o x - o) * (hh d o y - o) + ((hh d o x - o) * ll d y + ll d x * (hh d o y - o)) / 2 ^ 28
  have i : ∑ k ∈ range (npair n d), (F k + 4 * o * o - phi d d o (fill n x (2 * k)) (fill n x (2 * k + 1)) OFF OFF -
      phi d d o (fill n y (2 * k)) (fill n y (2 * k + 1)) OFF OFF) = ∑ z ∈ range n, G (x z) (y z) := by
    rw [← sum_fill d (f := G) (by simp [G, o1]), sum_two]; congr! 1; simp only [F, G, phi, o1, o2]; push_cast; /-> a✝ : x✝ ∈ range (npair n d)  ⊢ (long) -/ ring
  simp only [sum_sub_distrib, sum_add_distrib, sum_const, card_range, nsmul_eq_mul] at i
  --> i : ∑ x ∈ range (npair n d), F x + ↑(npair n d) * (4 * ↑o * ↑o) - ∑ x_1 ∈ range (npair n d), phi d d o (fill n x (2 * x_1)) (fill n x (2 * x_1 + 1)) 4611686018427387904 4611686018427387904 - ∑ x ∈ range (npair n d), phi d d o (fill n y (2 * x)) (fill n y (2 * x + 1)) 4611686018427387904 4611686018427387904 = ∑ z ∈ range n, G (x z) (y z)
  rw [dot]; generalize hT : ite (d % 2 = 1) (_ : ℕ) _ = T
  --> T : ℕ
  --> hT : (if d % 2 = 1 then (fun K => loop K (2 * p) (2 * q) (words n d / 6) h) (kern1 A B) else (fun K => loop K (2 * p) (2 * q) (words n d / 6) h) (kern0 A B)) = T
  --> ⊢ Mid ((T + 4611686018427387904 / (h * (d / 2 * (d / 2)) / 4) - (N + N')) * (h * (d / 2 * (d / 2)) / 4) + 4611686018427387904 % (h * (d / 2 * (d / 2)) / 4)) (lost n d d h) …
  have K : |h * (T - N - N' : ℝ) - ∑ z ∈ range n, (G (x z) (y z) + ll d (x z) * ll d (y z) / 2 ^ 56)| ≤
      4 * if h = 1 then 0 else n / 3 + 2 + h * (if d % 2 = 1 then n / 168 + 1 else n + 9 : ℝ) := by
    have r (p k u) (_ : u ≤ 5) : p + (6 * k + 5) - u = p + (6 * k + (5 - u)) := by omega
    have h1 : (1 : ℝ) ≤ h := by simpa using h0.1
    have n0 := n.cast_nonneg (α := ℝ)
    --> n0 : 0 ≤ ↑n
    rw [sum_add_distrib, abs_le]
    --> ⊢ -(4 * …) ≤ ↑h * (↑T - ↑N - ↑N') - (∑ x_1 ∈ range n, G (x x_1) (y x_1) + ∑ x_1 ∈ range n, ↑(ll d (x x_1)) * ↑(ll d (y x_1)) / 2 ^ 56) ∧ ↑h * (↑T - ↑N - ↑N') - (∑ x_1 ∈ range n, G (x x_1) (y x_1) + ∑ x_1 ∈ range n, ↑(ll d (x x_1)) * ↑(ll d (y x_1)) / 2 ^ 56) ≤ 4 * if h = 1 then 0 else ↑n / 3 + 2 + ↑h * if d % 2 = 1 then ↑n / 168 + 1 else ↑n + 9
    obtain ⟨k, e1, e2⟩ | ⟨k, e1, e2⟩ := P <;> simp only [k, zero_ne_one, ↓reduceIte, e1, e2, Nat.mul_div_cancel _ (show 0 < 6 by simp)] at a b hT i ⊢
    --> k : d % 2 = 1;  e1 : words n d = (n + 5) / 6 * 6;  e2 : npair n d = (n + 5) / 6 * 3
    --> a : ∑ x_1 ∈ range ((n + 5) / 6 * 3), phi d d o (fill n x (2 * x_1)) (fill n x (2 * x_1 + 1)) 4611686018427387904 4611686018427387904 - ↑((n + 5) / 6 * 3) * (2 * ↑o * ↑o) - ↑h * ↑N ∈ Set.Icc 0 (↑((n + 5) / 6 * 3) + ↑h)
    --> b : ∑ x ∈ range ((n + 5) / 6 * 3), phi d d o (fill n y (2 * x)) (fill n y (2 * x + 1)) 4611686018427387904 4611686018427387904 - ↑((n + 5) / 6 * 3) * (2 * ↑o * ↑o) - ↑h * ↑N' ∈ Set.Icc 0 (↑((n + 5) / 6 * 3) + ↑h)
    --> hT : loop (kern1 A B) (2 * p) (2 * q) ((n + 5) / 6) h = T
    --> i : ∑ x ∈ range ((n + 5) / 6 * 3), F x + ↑((n + 5) / 6 * 3) * (4 * ↑o * ↑o) - ∑ x_1 ∈ range ((n + 5) / 6 * 3), … - ∑ x ∈ range ((n + 5) / 6 * 3), … = ∑ z ∈ range n, G (x z) (y z)
    --> ⊢ -(4 * if h = 1 then 0 else ↑n / 3 + 2 + ↑h * (↑n / 168 + 1)) ≤ … ∧ … ≤ 4 * if h = 1 then 0 else ↑n / 3 + 2 + ↑h * (↑n / 168 + 1)
    · have m : (n + 5) / 6 * 6 ≤ n + 5 := by omega
      generalize (n + 5) / 6 = w at *
      --> w : ℕ;  e1 : words n d = w * 6;  e2 : npair n d = w * 3
      --> a : ∑ x_1 ∈ range (w * 3), … - ↑(w * 3) * (2 * ↑o * ↑o) - ↑h * ↑N ∈ Set.Icc 0 (↑(w * 3) + ↑h)
      --> b : ∑ x ∈ range (w * 3), … - ↑(w * 3) * (2 * ↑o * ↑o) - ↑h * ↑N' ∈ Set.Icc 0 (↑(w * 3) + ↑h)
      --> hT : loop (kern1 A B) (2 * p) (2 * q) w h = T
      --> i : ∑ x ∈ range (w * 3), F x + ↑(w * 3) * (4 * ↑o * ↑o) - ∑ x_1 ∈ range (w * 3), … - ∑ x ∈ range (w * 3), … = ∑ z ∈ range n, G (x z) (y z)
      --> m : w * 6 ≤ n + 5
      have t := @loop_mem w (kern1 A B) p q h (fun k => ∑ u ∈ range 3, F (k * 3 + u)) 1 h0.1 fun z _ => by
        --> z : ℕ;  x✝ : z < w
        --> ⊢ ∑ u ∈ range 3, F (z * 3 + u) - ↑(kern1 A B (p + (6 * z + 5)) (q + (6 * z + 5))) ∈ Set.Icc 0 1
        simp (disch := omega) only [kern1, r, R.get, S.get, Nat.reduceSub]
        simp only [word, F, phi, hh, ll, if_pos k, broad_add, sum_range_succ, sum_range_zero, add_zero,
          mul_add 2, show 2 * (z * 3) = 6 * z by ring, add_assoc (6 * z), Nat.reduceMul, Nat.reduceAdd]
        generalize e : (_ + _ + _ + _ + _ + _ : ℕ) = t
        --> t : ℕ  ⊢ (long)
        have := @div_mem BIAS t (by simp)
        --> this : ↑t - ↑268435456 * ↑(t / 268435456) ∈ Set.Icc 0 (↑268435456 - 1)  ⊢ (long)
        subst e; push_cast at this ⊢; constructor <;> linarith only [this.1, this.2]
      --> t : ∑ k ∈ range w, ∑ u ∈ range 3, F (k * 3 + u) - ↑h * ↑(loop (kern1 A B) (2 * p) (2 * q) w h) ∈ Set.Icc 0 (↑w * 1 + (↑w / 7 + 1) * (↑h - 1))
      have l0 : (0 : ℝ) ≤ ∑ z ∈ range n, (ll d (x z) * ll d (y z) / 2 ^ 56 : ℝ) := by positivity
      have l1 : ∑ z ∈ range n, (ll d (x z) * ll d (y z) / 2 ^ 56 : ℝ) ≤ n :=
        (sum_le_card_nsmul _ _ 1 fun z _ => by grw [ll_le, ll_le]; norm_num).trans (by simp)
      simp only [← sum_unpair, Nat.div_add_mod', hT] at t
      --> t : ∑ x ∈ range (w * 3), F x - ↑h * ↑T ∈ Set.Icc 0 (↑w * 1 + (↑w / 7 + 1) * (↑h - 1))
      rw [if_neg (by omega)]; rify at m a b i
      --> m : ↑w * 6 ≤ ↑n + 5;  a : … - ↑w * 3 * (2 * ↑o * ↑o) - ↑h * ↑N ∈ Set.Icc 0 (↑w * 3 + ↑h)
      --> b : … - ↑w * 3 * (2 * ↑o * ↑o) - ↑h * ↑N' ∈ Set.Icc 0 (↑w * 3 + ↑h)
      --> i : ∑ x ∈ range (w * 3), F x + ↑w * 3 * (4 * ↑o * ↑o) - … - … = ∑ z ∈ range n, G (x z) (y z)
      --> ⊢ -(4 * (↑n / 3 + 2 + ↑h * (↑n / 168 + 1))) ≤ … ∧ … ≤ 4 * (↑n / 3 + 2 + ↑h * (↑n / 168 + 1))
      constructor <;> linarith only [a.1, a.2, b.1, b.2, t.1, t.2, i, l0, l1, m, h1, n0, mul_le_mul_of_nonneg_right m h.cast_nonneg,
        mul_nonneg n0 h.cast_nonneg, w.cast_nonneg (α := ℝ)]
    --> k : d % 2 = 0;  e1 : words n d = (n + 11) / 12 * 6;  e2 : npair n d = (n + 11) / 12 * 6
    --> a : ∑ x_1 ∈ range ((n + 11) / 12 * 6), phi d d o (fill n x (2 * x_1)) (fill n x (2 * x_1 + 1)) 4611686018427387904 4611686018427387904 - ↑((n + 11) / 12 * 6) * (2 * ↑o * ↑o) - ↑h * ↑N ∈ Set.Icc 0 (↑((n + 11) / 12 * 6) * (↑h - 1))
    --> b : ∑ x ∈ range ((n + 11) / 12 * 6), phi d d o (fill n y (2 * x)) (fill n y (2 * x + 1)) 4611686018427387904 4611686018427387904 - ↑((n + 11) / 12 * 6) * (2 * ↑o * ↑o) - ↑h * ↑N' ∈ Set.Icc 0 (↑((n + 11) / 12 * 6) * (↑h - 1))
    --> hT : loop (kern0 A B) (2 * p) (2 * q) ((n + 11) / 12) h = T
    --> i : ∑ x ∈ range ((n + 11) / 12 * 6), F x + ↑((n + 11) / 12 * 6) * (4 * ↑o * ↑o) - ∑ x_1 ∈ range ((n + 11) / 12 * 6), … - ∑ x ∈ range ((n + 11) / 12 * 6), … = ∑ z ∈ range n, G (x z) (y z)
    --> ⊢ -(4 * if h = 1 then 0 else ↑n / 3 + 2 + ↑h * (↑n + 9)) ≤ … ∧ … ≤ 4 * if h = 1 then 0 else ↑n / 3 + 2 + ↑h * (↑n + 9)
    · have m : (n + 11) / 12 * 12 ≤ n + 11 := by omega
      generalize (n + 11) / 12 = w at *
      --> w : ℕ;  e1 : words n d = w * 6;  e2 : npair n d = w * 6
      --> a : ∑ x_1 ∈ range (w * 6), … - ↑(w * 6) * (2 * ↑o * ↑o) - ↑h * ↑N ∈ Set.Icc 0 (↑(w * 6) * (↑h - 1))
      --> b : ∑ x ∈ range (w * 6), … - ↑(w * 6) * (2 * ↑o * ↑o) - ↑h * ↑N' ∈ Set.Icc 0 (↑(w * 6) * (↑h - 1))
      --> hT : loop (kern0 A B) (2 * p) (2 * q) w h = T
      --> i : ∑ x ∈ range (w * 6), F x + ↑(w * 6) * (4 * ↑o * ↑o) - ∑ x_1 ∈ range (w * 6), … - ∑ x ∈ range (w * 6), … = ∑ z ∈ range n, G (x z) (y z)
      --> m : w * 12 ≤ n + 11
      have t := @loop_mem w (kern0 A B) p q h (fun k => ∑ u ∈ range 6, F (k * 6 + u)) 0 h0.1 fun z _ => by
        --> z : ℕ;  x✝ : z < w
        --> ⊢ ∑ u ∈ range 6, F (z * 6 + u) - ↑(kern0 A B (p + (6 * z + 5)) (q + (6 * z + 5))) ∈ Set.Icc 0 0
        simp (disch := omega) only [kern0, r, R.get, S.get, ← halves1.eq]
        simp [word, F, phi, hh, ll, k, narrow_add hf, sum_range_succ, mul_comm z]; ring
      --> t : ∑ k ∈ range w, ∑ u ∈ range 6, F (k * 6 + u) - ↑h * ↑(loop (kern0 A B) (2 * p) (2 * q) w h) ∈ Set.Icc 0 (↑w * 0 + (↑w / 7 + 1) * (↑h - 1))
      simp only [← sum_unpair, Nat.div_add_mod', hT] at t
      --> t : ∑ x ∈ range (w * 6), F x - ↑h * ↑T ∈ Set.Icc 0 (↑w * 0 + (↑w / 7 + 1) * (↑h - 1))
      simp only [ll, k, zero_ne_one, if_false, Nat.cast_zero, zero_mul, zero_div, sum_const_zero]; rify at m a b i
      --> m : ↑w * 12 ≤ ↑n + 11;  a : … - ↑w * 6 * (2 * ↑o * ↑o) - ↑h * ↑N ∈ Set.Icc 0 (↑w * 6 * (↑h - 1))
      --> b : … - ↑w * 6 * (2 * ↑o * ↑o) - ↑h * ↑N' ∈ Set.Icc 0 (↑w * 6 * (↑h - 1))
      --> i : ∑ x ∈ range (w * 6), F x + ↑w * 6 * (4 * ↑o * ↑o) - … - … = ∑ z ∈ range n, G (x z) (y z)
      --> ⊢ … ≤ ↑h * (↑T - ↑N - ↑N') - (∑ x_1 ∈ range n, G (x x_1) (y x_1) + 0) ∧ ↑h * (↑T - ↑N - ↑N') - (∑ x_1 ∈ range n, G (x x_1) (y x_1) + 0) ≤ …
      have := mul_le_mul_of_nonneg_right m (sub_nonneg.2 h1); have := mul_nonneg n0 (sub_nonneg.2 h1)
      --> this✝ : ↑w * 12 * (↑h - 1) ≤ (↑n + 11) * (↑h - 1);  this : 0 ≤ ↑n * (↑h - 1)
      split_ifs with e
      --> e : h = 1  ⊢ -(4 * 0) ≤ … ∧ … ≤ 4 * 0
      · subst e; push_cast at *; constructor <;> linarith only [a.1, a.2, b.1, b.2, t.1, t.2, i]
      --> e : ¬h = 1  ⊢ -(4 * (↑n / 3 + 2 + ↑h * (↑n + 9))) ≤ … ∧ … ≤ 4 * (↑n / 3 + 2 + ↑h * (↑n + 9))
      · constructor <;> linarith [a.1, a.2, b.1, b.2, t.1, t.2]
  have s1 : h * (d / 2 * (d / 2)) / 4 ≤ 2 ^ 20 := by grw [d2, h0.2]; /-> ⊢ 1024 * (128 / 2 * (128 / 2)) / 4 ≤ 2 ^ 20 -/ simp
  have s0 : 0 < h * (d / 2 * (d / 2)) / 4 := by have : 0 < h * (d / 2 * (d / 2)) := (by simp; omega); omega
  generalize h * _ / 4 = s at *
  --> s : ℕ;  s4 : 4 * s = h * (d / 2 * (d / 2));  s1 : s ≤ 2 ^ 20;  s0 : 0 < s
  --> ⊢ Mid ((T + 4611686018427387904 / s - (N + N')) * s + 4611686018427387904 % s) (lost n d d h) …
  replace K : |(T - N - N' : ℝ) * s / 2 ^ 58 - ∑ z ∈ range n, rv d o (x z) * rv d o (y z)| ≤ lost n d d h := by
    have e : (s : ℝ) = h * (d / 2 : ℕ) ^ 2 / 4 := by have := congr(($s4 : ℝ)); push_cast at this; /-> this : 4 * ↑s = ↑h * (↑(d / 2) * ↑(d / 2)) -/ linarith only [this]
    refine le_of_eq_of_le ?_ ((mul_le_mul_of_nonneg_right K (abs_nonneg ((d / 2 : ℕ) ^ 2 / 2 ^ 60 : ℝ))).trans_eq ?_)
    --> ⊢ … = |↑h * (↑T - ↑N - ↑N') - ∑ z ∈ range n, (G (x z) (y z) + ↑(ll d (x z)) * ↑(ll d (y z)) / 2 ^ 56)| * |↑(d / 2) ^ 2 / 2 ^ 60|
    · rw [← abs_mul, sub_mul (_ * _ : ℝ), sum_mul, e]; congr! 2; ring; congr! 1; simp only [rv, G]; /-> a✝ : x✝ ∈ range n  ⊢ (↑(hh d o (x x✝)) - ↑o + ↑(ll d (x x✝)) / 2 ^ 28) * ↑(d / 2) / 2 ^ 30 * ((↑(hh d o (y x✝)) - ↑o + ↑(ll d (y x✝)) / 2 ^ 28) * ↑(d / 2) / 2 ^ 30) = ((↑(hh d o (x x✝)) - ↑o) * (↑(hh d o (y x✝)) - ↑o) + ((↑(hh d o (x x✝)) - ↑o) * ↑(ll d (y x✝)) + ↑(ll d (x x✝)) * (↑(hh d o (y x✝)) - ↑o)) / 2 ^ 28 + ↑(ll d (x x✝)) * ↑(ll d (y x✝)) / 2 ^ 56) * (↑(d / 2) ^ 2 / 2 ^ 60) -/ ring
    --> ⊢ (4 * if h = 1 then 0 else ↑n / 3 + 2 + ↑h * if d % 2 = 1 then ↑n / 168 + 1 else ↑n + 9) * |↑(d / 2) ^ 2 / 2 ^ 60| = lost n d d h
    · rw [abs_of_nonneg (by positivity), lost.eq]; /-> ⊢ … * (↑(d / 2) ^ 2 / 2 ^ 60) = if h = 1 then 0 else (↑n / 3 + 2 + ↑h * if d % 2 = 1 then ↑n / 168 + 1 else ↑(n + 9)) * ↑(d / 2 * (d / 2)) / 288230376151711744 -/ split_ifs <;> push_cast <;> ring
  have l : |∑ z ∈ range n, rv d o (x z) * rv d o (y z)| + lost n d d h ≤ 7 + 1 := by
    gcongr
    --> ⊢ |∑ z ∈ range n, rv d o (x z) * rv d o (y z)| ≤ 7
    · trans ∑ z ∈ range n, (rv d o (x z) ^ 2 + rv d o (y z) ^ 2) / 2
      --> ⊢ |∑ z ∈ range n, rv d o (x z) * rv d o (y z)| ≤ ∑ z ∈ range n, (rv d o (x z) ^ 2 + rv d o (y z) ^ 2) / 2
      · grw [abs_sum_le_sum_abs]; gcongr with z; rw [abs_le]
        --> z : ℕ;  a✝ : z ∈ range n
        --> ⊢ -(… / 2) ≤ rv d o (x z) * rv d o (y z) ∧ rv d o (x z) * rv d o (y z) ≤ (rv d o (x z) ^ 2 + rv d o (y z) ^ 2) / 2
        constructor <;> linarith only [sq_nonneg (rv d o (x z) + rv d o (y z)), sq_nonneg (rv d o (x z) - rv d o (y z))]
      --> ⊢ ∑ z ∈ range n, (rv d o (x z) ^ 2 + rv d o (y z) ^ 2) / 2 ≤ 7
      · grw [← sum_div, sum_add_distrib, R.l2.1, S.l2.1]; /-> ⊢ (7 + 7) / 2 ≤ 7 -/ norm_num
    --> ⊢ lost n d d h ≤ 1
    · rw [lost.eq]; split_ifs; simp; /-> h✝¹ : ¬h = 1;  h✝ : d % 2 = 1  ⊢ (↑n / 3 + 2 + ↑h * (↑n / 168 + 1)) * ↑(d / 2 * (d / 2)) / 288230376151711744 ≤ 1 -/ all_goals grw [d2, h0.2, n1]; norm_num
  have m := Nat.div_add_mod OFF s; have m2 := Nat.mod_lt OFF s0
  --> m : s * (4611686018427387904 / s) + 4611686018427387904 % s = 4611686018427387904
  --> m2 : 4611686018427387904 % s < s
  generalize OFF / s = u, OFF % s = v at *
  --> u v : ℕ;  m : s * u + v = 4611686018427387904;  m2 : v < s
  --> ⊢ Mid ((T + u - (N + N')) * s + v) (lost n d d h) (∑ z ∈ range n, rv d o (x z) * rv d o (y z))
  refine Ap.mid ?_ (by linarith only [l])
  --> ⊢ Ap ((T + u - (N + N')) * s + v) (lost n d d h) (∑ z ∈ range n, rv d o (x z) * rv d o (y z))
  rify at m m2 s1 s0
  --> m : ↑s * ↑u + ↑v = 4611686018427387904;  m2 : ↑v < ↑s;  s1 : ↑s ≤ 2 ^ 20;  s0 : 0 < ↑s
  rw [Ap, dec.eq, Nat.cast_add, Nat.cast_mul, Nat.cast_sub]
  --> ⊢ |((↑(T + u) - ↑(N + N')) * ↑s + ↑v - 4611686018427387904) / 288230376151711744 - ∑ z ∈ range n, rv d o (x z) * rv d o (y z)| ≤ lost n d d h
  · convert K using 3; push_cast; /-> ⊢ ((↑T + ↑u - (↑N + ↑N')) * ↑s + ↑v - 4611686018427387904) / 288230376151711744 = (↑T - ↑N - ↑N') * ↑s / 2 ^ 58 -/ linarith only [m]
  --> ⊢ N + N' ≤ T + u
  · rify; refine le_of_mul_le_mul_right ?_ s0
    --> ⊢ (↑N + ↑N') * ↑s ≤ (↑T + ↑u) * ↑s
    grw [← neg_le_abs] at K l; /-> K : -((↑T - ↑N - ↑N') * ↑s / 2 ^ 58 - ∑ z ∈ range n, rv d o (x z) * rv d o (y z)) ≤ lost n d d h;  l : -∑ z ∈ range n, rv d o (x z) * rv d o (y z) + lost n d d h ≤ 7 + 1 -/ linarith only [K, l, m, m2, s1]

theorem dot {n1 n2} (R : Row A p n1 ln N L cap c o h f x) (S : Row B q n2 ln' N' L' cap' c o h g y) {u v : ℕ → ℝ} {ea eb T}
    (e : n1 = n ∧ n2 = n ∧ (c % 2 = 1 ∨ f + g = 1)) (h1 : 0 ≤ ea) (h2 : 0 ≤ eb) (hS : ∑ z ∈ range n, u z * v z = T)
    (H : ∀ z < n, Rd c (x z) ea (u z) ∧ Rd c (y z) eb (v z)) : Mid (dot A B p q ln N N' c c h) (err cap c c h ea L eb L') T := by
  obtain ⟨rfl, rfl, e⟩ := e
  --> e : c % 2 = 1 ∨ f + g = 1;  R : Row A p n2 ln N L cap c o h f x;  hS : ∑ z ∈ range n2, u z * v z = T
  --> H : ∀ z < n2, Rd c (x z) ea (u z) ∧ Rd c (y z) eb (v z)
  have D := R.dot0 S rfl e
  --> D : Mid (HC.dot A B p q n2 N N' c c h) (lost n2 c c h) (∑ z ∈ range n2, rv c o (x z) * rv c o (y z))
  rw [R.len, ← hS]
  --> ⊢ Mid (HC.dot A B p q n2 N N' c c h) (err cap c c h ea L eb L') (∑ z ∈ range n2, u z * v z)
  refine ⟨D.1.trans (spread_le h1 h2 R.l2.2 S.l2.2 R.le.1 fun z hz => (H z hz).imp (R.rd hz) (S.rd hz)) ?_, D.2⟩
  --> ⊢ lost n2 c c h + spread cap ea L eb L' ≤ err cap c c h ea L eb L'
  rw [err.eq, lost.eq, lost.eq]; split_ifs; rfl; /-> h✝¹ : ¬h = 1;  h✝ : c % 2 = 1  ⊢ (↑n2 / 3 + 2 + ↑h * (↑n2 / 168 + 1)) * ↑(c / 2 * (c / 2)) / 288230376151711744 + spread cap ea L eb L' ≤ (↑cap / 3 + 2 + ↑h * (↑cap / 168 + 1)) * ↑(c / 2 * (c / 2)) / 288230376151711744 + spread cap ea L eb L' -/ all_goals grw [R.le.1]

theorem val (R : Row A p n ln N L cap 17 BIAS h f x) {z} (hz : z < n) : dec (Numerics.value (A (p + z))) = rv 17 BIAS (x z) := by
  rw [R.get z (by have := npair_eq n 17; omega)]; simp [word, fill, hz, rv, hh, ll, dec.eq, value.eq]; /-> ⊢ ((↑(broad (x z) 8 / 4294967296) * 268435456 + ↑(broad (x z) 8 % 4294967296)) * 8 + 4035225266123964416 - 4611686018427387904) / 288230376151711744 = (↑(broad (x z) 8 / 4294967296) - 268435456 + ↑(broad (x z) 8 % 4294967296) / 2 ^ 28) * 8 / 2 ^ 30 -/ ring
end Row

theorem fine_ap (x y : ℕ → ℕ) : ∑ z ∈ range n, (dec (x z) - dec (y z)) ^ 2 - ((∑ z ∈ range n, square (Numerics.dist (x z) (y z)) : ℕ) +
    (∑ z ∈ range n, cross (Numerics.dist (x z) (y z)) % 536870912 : ℕ) / 536870912) / 288230376151711744 ∈ Set.Icc 0 (n / 2 ^ 87 : ℝ) := by
  have h1 := sum_nonneg (s := range n) fun z _ => (fine_sq (x z) (y z)).1
  --> h1 : 0 ≤ ∑ i ∈ range n, (2 ^ 58 * (dec (x i) - dec (y i)) ^ 2 - ↑(square (Numerics.dist (x i) (y i))) - ↑(cross (Numerics.dist (x i) (y i)) % 2 ^ 29) / 2 ^ 29)
  have h2 := sum_le_card_nsmul (range n) _ _ fun z _ => (fine_sq (x z) (y z)).2
  --> h2 : ∑ z ∈ range n, (2 ^ 58 * (dec (x z) - dec (y z)) ^ 2 - ↑(square (Numerics.dist (x z) (y z))) - ↑(cross (Numerics.dist (x z) (y z)) % 2 ^ 29) / 2 ^ 29) ≤ #(range n) • (1 / 2 ^ 29)
  simp [← mul_sum, ← sum_div] at h1 h2 ⊢; constructor <;> linarith


end HC
end
end

section -- A.Gen

/-! Written by pp.py. -/
namespace HC
open Finset Numerics Numerics.job Numerics.job.vector Numerics.job.fourth
theorem mem_is {n l s c} (ok : job n = 1) (hl : l < (nlv n)) (hs : s < (nl (im n))) (hc : c < (ncl n)) :
    Rag ((chi (im n))) (mem_n n l s c) (mem_len n l s c) (mem_at n l s c) (mem_own n l s c) (mem_sub n l s c) := by
  replace ok := mem_oks ok _ hl _ hs _ hc
  --> ok : mem_at n l s c 0 = 0 ∧ ∀ y < chi (im n), mem_ok n l s c y = 1
  exact ⟨ok.1, fun y h => mem_ok.h1 (ok.2 y h), mem_n.eq, fun _ => mem_sub.eq⟩
theorem inp_is {n f} (ok : job n = 1) (hf : f < 32) :
    Rag ((((ncl n) * (mQ (im n))) * (mQ (im n)))) (inp_n n f) (inp_len n f) (inp_at n f) (inp_own n f) (inp_sub n f) := by
  replace ok := inp_oks ok _ hf
  --> ok : inp_at n f 0 = 0 ∧ ∀ y < ncl n * mQ (im n) * mQ (im n), inp_ok n f y = 1
  exact ⟨ok.1, fun y h => inp_ok.h1 (ok.2 y h), inp_n.eq, fun _ => inp_sub.eq⟩
theorem Hf_is {n h s t v w} (ok : job n = 1) (hh : h < (halves n)) (hs : s < (nl (im n))) (ht : t < (nl (im n))) (hv : v < (wide n)) (hw : w < (wide n)) :
    Row (Hf n) ((Hf_row n h s t v w) * Hf_st n) (Hf_len n h s t v w) (Hf_ln n (Hf_row n h s t v w)) (Hf_nrm n (Hf_row n h s t v w)) (65536) ((mD (im n)) * (mD (im n))) 17 268435456 4 0 (Hf_val n h s t v w) := by
  replace ok := Hf_oks ok _ hh _ hs _ ht _ hv _ hw
  --> ok : Hf_ok n h s t v w = 1
  replace ok := Hf_ok.h1 ok
  refine .make (Hf_st n) (Hf_slope n h s t v w) (by simp) ?_ ?_ fun z _ => ?_ <;>
    simp (disch := assumption) only [Hf_ln.eq, Hf_row.eq, Hf_word.eq, Hf_get.eq, Hf_nrm.eq, Hf_slope.eq, Hf_norm1.eq, Hf_mass1.eq, unpair_div, unpair_mod, norm, norm1, Nat.reduceMul, Nat.reduceDiv, and_self] at ok ⊢
  exact ok
  --> z : ℕ;  x✝ : z < Hf_st n
  --> ⊢ Hf n (((((h * nl (im n) + s) * nl (im n) + t) * wide n + v) * wide n + w) * Hf_st n + z) = if z < words (Hf_len n h s t v w) 17 then word 17 268435456 0 (fun z => if z < Hf_len n h s t v w then Hf_val n h s t v w z else 4611686018427387904) z else 0
  simp (disch := assumption) only [Hf.eq, Hf_ln.eq, Hf_row.eq, Hf_word.eq, Hf_get.eq, Hf_nrm.eq, Hf_slope.eq, Hf_norm1.eq, Hf_mass1.eq, word, unpair_div, unpair_mod, Nat.reduceMul, Nat.reduceDiv]
theorem dotHf_eq {n x y} : dotHf n x y = dot (Hf n) (Hf n) (x * Hf_st n) (y * Hf_st n) (Hf_ln n x) (Hf_nrm n x) (Hf_nrm n y) 17 17 4 := by
  simp only [dot, loop, block7, kern0, kern1, never, and_false, Nat.reduceEqDiff, Nat.reduceMul, Nat.reduceDiv, Nat.reduceMod, ↓reduceIte, dotHf.eq, dotHf_s.eq, dotHf_m.eq, dotHf_r.eq, dotHf1.eq, dotHf1.six.eq]
theorem Ft_is {n f l s c b d} (ok : job n = 1) (hf : f < (nflip n)) (hl : l < (nlv n)) (hs : s < (nl (im n))) (hc : c < (ncl n)) (hb : b < (chi (im n))) (hd : d < (mQ (im n))) :
    Row (Ft n) ((Ft_row n f l s c b d) * Ft_st n) (Ft_len n f l s c b d) (Ft_ln n (Ft_row n f l s c b d)) (Ft_nrm n (Ft_row n f l s c b d)) ((param) (n) 0) (mem_max n) (32) 80000000 1 (f) (Ft_val n f l s c b d) := by
  replace ok := Ft_oks ok _ hf _ hl _ hs _ hc _ hb _ hd
  --> ok : Ft_ok n f l s c b d = 1
  replace ok := Ft_ok.h1 ok
  refine .make (Ft_st n) (Ft_slope n f l s c b d) (by simp) ?_ ?_ fun z _ => ?_ <;>
    simp (disch := assumption) only [Ft_ln.eq, Ft_row.eq, Ft_word.eq, Ft_get.eq, Ft_nrm.eq, Ft_slope.eq, Ft_norm1.eq, Ft_mass1.eq, unpair_div, unpair_mod, norm, norm1, Nat.reduceMul, Nat.reduceDiv, and_self] at ok ⊢
  exact ok
  --> z : ℕ;  x✝ : z < Ft_st n
  --> ⊢ Ft n ((((((f * nlv n + l) * nl (im n) + s) * ncl n + c) * chi (im n) + b) * mQ (im n) + d) * Ft_st n + z) = if z < words (Ft_len n f l s c b d) 32 then word 32 80000000 f (fun z => if z < Ft_len n f l s c b d then Ft_val n f l s c b d z else 4611686018427387904) z else 0
  simp (disch := assumption) only [Ft.eq, Ft_ln.eq, Ft_row.eq, Ft_word.eq, Ft_get.eq, Ft_nrm.eq, Ft_slope.eq, Ft_norm1.eq, Ft_mass1.eq, word, unpair_div, unpair_mod, Nat.reduceMul, Nat.reduceDiv]
theorem dotF_eq {n x y} : dotF n x y = dot (Ft n) (Ft n) (x * Ft_st n) (y * Ft_st n) (Ft_ln n x) (Ft_nrm n x) (Ft_nrm n y) (32) (32) 1 := by
  simp only [dot, loop, block7, kern0, kern1, never, and_false, Nat.reduceEqDiff, Nat.reduceMul, Nat.reduceDiv, Nat.reduceMod, ↓reduceIte, dotF.eq, dotF_s.eq, dotF_m.eq, dotF_r.eq, dotF0.eq, dotF0.six.eq]
theorem mid_is {n s t } (ok : 0 < fourth n s t)  :
    Rag ((nl (im n))) (mid_n n s t ) (mid_len n s t ) (mid_at n s t ) (mid_own n s t ) (mid_sub n s t ) := by
  replace ok := mid_oks ok 
  --> ok : mid_at n s t 0 = 0 ∧ ∀ y < nl (im n), mid_ok n s t y = 1
  exact ⟨ok.1, fun y h => mid_ok.h1 (ok.2 y h), mid_n.eq, fun _ => mid_sub.eq⟩
theorem Qm_is {n s t f x} (ok : 0 < fourth n s t) (hf : f < 2) (hx : x < (mid_n n s t)) :
    Row (Qm n s t) ((Qm_row n s t f x) * Qm_st n s t) (Qm_len n s t f x) (Qm_ln n s t (Qm_row n s t f x)) (Qm_nrm n s t (Qm_row n s t f x)) ((param) (n) 1) (((mem_n n) 0 (s) 0) * ((mem_n n) 0 (t) 0)) ((param) (n) 2) 268435456 1024 (f) (Qm_val n s t f x) := by
  replace ok := Qm_oks ok _ hf _ hx
  --> ok : Qm_ok n s t f x = 1
  replace ok := Qm_ok.h1 ok
  refine .make (Qm_st n s t) (Qm_slope n s t f x) (by simp) ?_ ?_ fun z _ => ?_ <;>
    simp (disch := assumption) only [Qm_ln.eq, Qm_row.eq, Qm_word.eq, Qm_get.eq, Qm_nrm.eq, Qm_slope.eq, Qm_norm1.eq, Qm_mass1.eq, Qm_unit.eq, unpair_div, unpair_mod, norm, norm1, Nat.reduceMul, Nat.reduceDiv, and_self] at ok ⊢
  exact ok
  --> z : ℕ;  x✝ : z < Qm_st n s t
  --> ⊢ Qm n s t ((f * mid_n n s t + x) * Qm_st n s t + z) = if z < words (Qm_len n s t f x) (param n 2) then word (param n 2) 268435456 f (fun z => if z < Qm_len n s t f x then Qm_val n s t f x z else 4611686018427387904) z else 0
  simp (disch := assumption) only [Qm.eq, Qm_ln.eq, Qm_row.eq, Qm_word.eq, Qm_get.eq, Qm_nrm.eq, Qm_slope.eq, Qm_norm1.eq, Qm_mass1.eq, Qm_unit.eq, word, unpair_div, unpair_mod, Nat.reduceMul, Nat.reduceDiv]
theorem dotQ_eq {n s t x y} : dotQ n s t x y = dot (Qm n s t) (Qm n s t) (x * Qm_st n s t) (y * Qm_st n s t) (Qm_ln n s t x) (Qm_nrm n s t x) (Qm_nrm n s t y) ((param) (n) 2) ((param) (n) 2) 1024 := by
  simp only [dot, loop, block7, kern0, kern1, never, and_false, Nat.reduceEqDiff, Nat.reduceMul, Nat.reduceDiv, Nat.reduceMod, ↓reduceIte, dotQ.eq, dotQ_s.eq, dotQ_m.eq, dotQ_r.eq, Qm_unit.eq, Qm_unit.eq, dotQ0.eq, dotQ0.six.eq, dotQ1.eq, dotQ1.six.eq]
theorem col_is {n a} (ok : job n = 1) (ha : a < (ir n)) :
    Rag ((nl (im n))) (col_n n a) (col_len n a) (col_at n a) (col_own n a) (col_sub n a) := by
  replace ok := col_oks ok _ ha
  --> ok : col_at n a 0 = 0 ∧ ∀ y < nl (im n), col_ok n a y = 1
  exact ⟨ok.1, fun y h => col_ok.h1 (ok.2 y h), col_n.eq, fun _ => col_sub.eq⟩
theorem pos_is {n l s} (ok : job n = 1) (hl : l < (nlv n)) (hs : s < (nl (im n))) :
    Rag ((chi (im n))) (pos_n n l s) (pos_len n l s) (pos_at n l s) (pos_own n l s) (pos_sub n l s) := by
  replace ok := pos_oks ok _ hl _ hs
  --> ok : pos_at n l s 0 = 0 ∧ ∀ y < chi (im n), pos_ok n l s y = 1
  exact ⟨ok.1, fun y h => pos_ok.h1 (ok.2 y h), pos_n.eq, fun _ => pos_sub.eq⟩
theorem dotB_eq {n x y} : dotB n x y = dot (Ts n) (Bm n) (x * Ts_st n) (y * Bm_st n) (Ts_ln n x) (Ts_nrm n x) (Bm_nrm n y) (32) (32) 1 := by
  simp only [dot, loop, block7, kern0, kern1, never, and_false, Nat.reduceEqDiff, Nat.reduceMul, Nat.reduceDiv, Nat.reduceMod, ↓reduceIte, dotB.eq, dotB_s.eq, dotB_m.eq, dotB_r.eq, dotB0.eq, dotB0.six.eq]
theorem every_is {n } (ok : job n = 1)  :
    Rag ((2 * (ir n))) (every_n n ) (every_len n ) (every_at n ) (every_own n ) (every_sub n ) := by
  replace ok := every_oks ok 
  --> ok : every_at n 0 = 0 ∧ ∀ y < 2 * ir n, every_ok n y = 1
  exact ⟨ok.1, fun y h => every_ok.h1 (ok.2 y h), every_n.eq, fun _ => every_sub.eq⟩
theorem rows_is {n l} (ok : job n = 1) (hl : l < (nlv n)) :
    Rag ((((nl (im n)) * 2) * (chi (im n) * mQ (im n)))) (rows_n n l) (rows_len n l) (rows_at n l) (rows_own n l) (rows_sub n l) := by
  replace ok := rows_oks ok _ hl
  --> ok : rows_at n l 0 = 0 ∧ ∀ y < nl (im n) * 2 * (chi (im n) * mQ (im n)), rows_ok n l y = 1
  exact ⟨ok.1, fun y h => rows_ok.h1 (ok.2 y h), rows_n.eq, fun _ => rows_sub.eq⟩
theorem cols_is {n o a w} (ok : job n = 1) (ho : o < 2) (ha : a < (ir n)) (hw : w < ((nl (im n)) * 2)) :
    Rag (((maxcol n) * (mQ (im n)))) (cols_n n o a w) (cols_len n o a w) (cols_at n o a w) (cols_own n o a w) (cols_sub n o a w) := by
  replace ok := cols_oks ok _ ho _ ha _ hw
  --> ok : cols_at n o a w 0 = 0 ∧ ∀ y < maxcol n * mQ (im n), cols_ok n o a w y = 1
  exact ⟨ok.1, fun y h => cols_ok.h1 (ok.2 y h), cols_n.eq, fun _ => cols_sub.eq⟩
theorem tri_is {n e} (ok : job n = 1) (he : e < 2) :
    Rag (((nblk n) * (nrows n))) (tri_n n e) (tri_len n e) (tri_at n e) (tri_own n e) (tri_sub n e) := by
  replace ok := tri_oks ok _ he
  --> ok : tri_at n e 0 = 0 ∧ ∀ y < nblk n * nrows n, tri_ok n e y = 1
  exact ⟨ok.1, fun y h => tri_ok.h1 (ok.2 y h), tri_n.eq, fun _ => tri_sub.eq⟩
theorem Y_is {n a e r} (ok : job n = 1) (ha : a < (ir n)) (he : e < 2) (hr : r < (rows_max n)) :
    Row (Y n) ((Y_row n a e r) * Y_st n) (Y_len n a e r) (Y_ln n (Y_row n a e r)) (Y_nrm n (Y_row n a e r)) ((param) (n) 2) (maxrank n) ((param) (n) 3) 268435456 64 (e) (Y_val n a e r) := by
  replace ok := Y_oks ok _ ha _ he _ hr
  --> ok : Y_ok n a e r = 1
  replace ok := Y_ok.h1 ok
  --> ok : Y_ln n (Y_row n a e r) ≤ maxrank n ∧ words (Y_ln n (Y_row n a e r)) (Y_unit n) ≤ Y_st n ∧ 8796093022208 * (Y_unit n / 2) ≤ Y_slope n a e r * param n 2 ∧ (1 < Y_unit n ∧ Y_unit n < 128) ∧ Y_ln n (Y_row n a e r) < 1000000 ∧ (Y_ln n (Y_row n a e r) = 0 ∨ 0 < Y_nrm n (Y_row n a e r)) ∧ ∑ z ∈ range (words (Y_ln n (Y_row n a e r)) (Y_unit n)), Y_mass1 n (Y_row n a e r * Y_st n + z) (Y_slope n a e r) < 8070450532247928832
  refine .make (Y_st n) (Y_slope n a e r) (by simp) ?_ ?_ fun z _ => ?_ <;>
    simp (disch := assumption) only [Y_ln.eq, Y_row.eq, Y_word.eq, Y_get.eq, Y_nrm.eq, Y_slope.eq, Y_norm1.eq, Y_mass1.eq, Y_unit.eq, unpair_div, unpair_mod, norm, norm1, Nat.reduceMul, Nat.reduceDiv, and_self] at ok ⊢
  exact ok
  --> z : ℕ;  x✝ : z < Y_st n
  --> ⊢ Y n (((a * 2 + e) * rows_max n + r) * Y_st n + z) = if z < words (Y_len n a e r) (param n 3) then word (param n 3) 268435456 e (fun z => if z < Y_len n a e r then Y_val n a e r z else 4611686018427387904) z else 0
  simp (disch := assumption) only [Y.eq, Y_ln.eq, Y_row.eq, Y_word.eq, Y_get.eq, Y_nrm.eq, Y_slope.eq, Y_norm1.eq, Y_mass1.eq, Y_unit.eq, word, unpair_div, unpair_mod, Nat.reduceMul, Nat.reduceDiv]
theorem dotY_eq {n x y} : dotY n x y = dot (Y n) (Y n) (x * Y_st n) (y * Y_st n) (Y_ln n x) (Y_nrm n x) (Y_nrm n y) ((param) (n) 3) ((param) (n) 3) 64 := by
  simp only [dot, loop, block7, kern0, kern1, never, and_false, Nat.reduceEqDiff, Nat.reduceMul, Nat.reduceDiv, Nat.reduceMod, ↓reduceIte, dotY.eq, dotY_s.eq, dotY_m.eq, dotY_r.eq, Y_unit.eq, Y_unit.eq, dotY0.eq, dotY0.six.eq, dotY1.eq, dotY1.six.eq]
theorem V_is {n a c} (ok : job n = 1) (ha : a < (ir n)) (hc : c < (nch n)) :
    Row (V n) ((V_row n a c) * V_st n) (V_len n a c) (V_ln n (V_row n a c)) (V_nrm n (V_row n a c)) ((lamV n) (a) (c)) (4032) 17 268435456 64 0 (V_val n a c) := by
  replace ok := V_oks ok _ ha _ hc
  --> ok : V_ok n a c = 1
  replace ok := V_ok.h1 ok
  --> ok : V_ln n (V_row n a c) ≤ 4032 ∧ words (V_ln n (V_row n a c)) 17 ≤ V_st n ∧ 70368744177664 ≤ V_slope n a c * lamV n a c ∧ (1 < 17 ∧ 17 < 128) ∧ V_ln n (V_row n a c) < 1000000 ∧ (V_ln n (V_row n a c) = 0 ∨ 0 < V_nrm n (V_row n a c)) ∧ ∑ z ∈ range (words (V_ln n (V_row n a c)) 17), V_mass1 n (V_row n a c * V_st n + z) (V_slope n a c) < 8070450532247928832
  refine .make (V_st n) (V_slope n a c) (by simp) ?_ ?_ fun z _ => ?_ <;>
    simp (disch := assumption) only [V_ln.eq, V_row.eq, V_word.eq, V_get.eq, V_nrm.eq, V_slope.eq, V_norm1.eq, V_mass1.eq, unpair_div, unpair_mod, norm, norm1, Nat.reduceMul, Nat.reduceDiv, and_self] at ok ⊢
  exact ok
  --> z : ℕ;  x✝ : z < V_st n
  --> ⊢ V n ((a * nch n + c) * V_st n + z) = if z < words (V_len n a c) 17 then word 17 268435456 0 (fun z => if z < V_len n a c then V_val n a c z else 4611686018427387904) z else 0
  simp (disch := assumption) only [V.eq, V_ln.eq, V_row.eq, V_word.eq, V_get.eq, V_nrm.eq, V_slope.eq, V_norm1.eq, V_mass1.eq, word, unpair_div, unpair_mod, Nat.reduceMul, Nat.reduceDiv]
theorem dotV_eq {n x y} : dotV n x y = dot (V n) (V n) (x * V_st n) (y * V_st n) (V_ln n x) (V_nrm n x) (V_nrm n y) 17 17 64 := by
  simp only [dot, loop, block7, kern0, kern1, never, and_false, Nat.reduceEqDiff, Nat.reduceMul, Nat.reduceDiv, Nat.reduceMod, ↓reduceIte, dotV.eq, dotV_s.eq, dotV_m.eq, dotV_r.eq, dotV1.eq, dotV1.six.eq]
theorem Xs_is {n b e g y0} (ok : vector n b = 1) (he : e < (((sides n) (b)) + 1)) (hg : g < ((ncol n) (b))) (hy0 : y0 < ((ncl n) * ((ql n) ((lv n) 1)))) :
    Row (Xs n b) ((Xs_row n b e g y0) * Xs_st n b) (Xs_len n b e g y0) (Xs_ln n b (Xs_row n b e g y0)) (Xs_nrm n b (Xs_row n b e g y0)) ((hint) (n) (b) 0) (mem_max n) (32) 80000000 1 1 (Xs_val n b e g y0) := by
  replace ok := Xs_oks ok _ he _ hg _ hy0
  --> ok : Xs_ok n b e g y0 = 1
  replace ok := Xs_ok.h1 ok
  refine .make (Xs_st n b) (Xs_slope n b e g y0) (by simp) ?_ ?_ fun z _ => ?_ <;>
    simp (disch := assumption) only [Xs_ln.eq, Xs_row.eq, Xs_word.eq, Xs_get.eq, Xs_nrm.eq, Xs_slope.eq, Xs_norm1.eq, Xs_mass1.eq, unpair_div, unpair_mod, norm, norm1, Nat.reduceMul, Nat.reduceDiv, and_self] at ok ⊢
  exact ok
  --> z : ℕ;  x✝ : z < Xs_st n b
  --> ⊢ Xs n b (((e * ncol n b + g) * (ncl n * ql n (lv n 1)) + y0) * Xs_st n b + z) = if z < words (Xs_len n b e g y0) 32 then word 32 80000000 1 (fun z => if z < Xs_len n b e g y0 then Xs_val n b e g y0 z else 4611686018427387904) z else 0
  simp (disch := assumption) only [Xs.eq, Xs_ln.eq, Xs_row.eq, Xs_word.eq, Xs_get.eq, Xs_nrm.eq, Xs_slope.eq, Xs_norm1.eq, Xs_mass1.eq, word, unpair_div, unpair_mod, Nat.reduceMul, Nat.reduceDiv]
theorem dotJ_eq {n b x y} : dotJ n b x y = dot (Xs n b) (Ft n) (x * Xs_st n b) (y * Ft_st n) (Xs_ln n b x) (Xs_nrm n b x) (Ft_nrm n y) (32) (32) 1 := by
  simp only [dot, loop, block7, kern0, kern1, never, and_false, Nat.reduceEqDiff, Nat.reduceMul, Nat.reduceDiv, Nat.reduceMod, ↓reduceIte, dotJ.eq, dotJ_s.eq, dotJ_m.eq, dotJ_r.eq, dotJ0.eq, dotJ0.six.eq]
theorem J_is {n b e a g} (ok : vector n b = 1) (he : e < ((((sides n) (b)) + 1) * ((lv n) 1))) (ha : a < (chi (im n))) (hg : g < ((ncol n) (b))) :
    Row (J n b) ((J_row n b e a g) * J_st n b) (J_len n b e a g) (J_ln n b (J_row n b e a g)) (J_nrm n b (J_row n b e a g)) ((hint) (n) (b) 1) (inp_max n) ((hint) (n) (b) 3) 268435456 4 0 (J_val n b e a g) := by
  replace ok := J_oks ok _ he _ ha _ hg
  --> ok : J_ok n b e a g = 1
  replace ok := J_ok.h1 ok
  refine .make (J_st n b) (J_slope n b e a g) (by simp) ?_ ?_ fun z _ => ?_ <;>
    simp (disch := assumption) only [J_ln.eq, J_row.eq, J_word.eq, J_get.eq, J_nrm.eq, J_slope.eq, J_norm1.eq, J_mass1.eq, J_unit.eq, unpair_div, unpair_mod, norm, norm1, Nat.reduceMul, Nat.reduceDiv, and_self] at ok ⊢
  exact ok
  --> z : ℕ;  x✝ : z < J_st n b
  --> ⊢ J n b (((e * chi (im n) + a) * ncol n b + g) * J_st n b + z) = if z < words (J_len n b e a g) (hint n b 3) then word (hint n b 3) 268435456 0 (fun z => if z < J_len n b e a g then J_val n b e a g z else 4611686018427387904) z else 0
  simp (disch := assumption) only [J.eq, J_ln.eq, J_row.eq, J_word.eq, J_get.eq, J_nrm.eq, J_slope.eq, J_norm1.eq, J_mass1.eq, J_unit.eq, word, unpair_div, unpair_mod, Nat.reduceMul, Nat.reduceDiv]
theorem W_is {n b f o} (ok : vector n b = 1) (hf : f < (32 * ((lv n) 1))) (ho : o < (inp_max n)) :
    Row (W n b) ((W_row n b f o) * W_st n b) (W_len n b f o) (W_ln n b (W_row n b f o)) (W_nrm n b (W_row n b f o)) ((param) (n) 1) (inp_max n) ((hint) (n) (b) 3) 268435456 4 1 (W_val n b f o) := by
  replace ok := W_oks ok _ hf _ ho
  --> ok : W_ok n b f o = 1
  replace ok := W_ok.h1 ok
  refine .make (W_st n b) (W_slope n b f o) (by simp) ?_ ?_ fun z _ => ?_ <;>
    simp (disch := assumption) only [W_ln.eq, W_row.eq, W_word.eq, W_get.eq, W_nrm.eq, W_slope.eq, W_norm1.eq, W_mass1.eq, W_unit.eq, unpair_div, unpair_mod, norm, norm1, Nat.reduceMul, Nat.reduceDiv, and_self] at ok ⊢
  exact ok
  --> z : ℕ;  x✝ : z < W_st n b
  --> ⊢ W n b ((f * inp_max n + o) * W_st n b + z) = if z < words (W_len n b f o) (hint n b 3) then word (hint n b 3) 268435456 1 (fun z => if z < W_len n b f o then W_val n b f o z else 4611686018427387904) z else 0
  simp (disch := assumption) only [W.eq, W_ln.eq, W_row.eq, W_word.eq, W_get.eq, W_nrm.eq, W_slope.eq, W_norm1.eq, W_mass1.eq, W_unit.eq, word, unpair_div, unpair_mod, Nat.reduceMul, Nat.reduceDiv]
theorem dotP_eq {n b x y} : dotP n b x y = dot (J n b) (W n b) (x * J_st n b) (y * W_st n b) (J_ln n b x) (J_nrm n b x) (W_nrm n b y) ((hint) (n) (b) 3) ((hint) (n) (b) 3) 4 := by
  simp only [dot, loop, block7, kern0, kern1, never, and_false, Nat.reduceEqDiff, Nat.reduceMul, Nat.reduceDiv, Nat.reduceMod, ↓reduceIte, dotP.eq, dotP_s.eq, dotP_m.eq, dotP_r.eq, J_unit.eq, W_unit.eq, dotP0.eq, dotP0.six.eq, dotP1.eq, dotP1.six.eq]
theorem H_is {n b e r} (ok : vector n b = 1) (he : e < (((sides n) (b)) + 1)) (hr : r < (rows_max n)) :
    Row (H n b) ((H_row n b e r) * H_st n b) (H_len n b e r) (H_ln n b (H_row n b e r)) (H_nrm n b (H_row n b e r)) ((hint) (n) (b) 2) ((hlen n) (b)) ((hint) (n) (b) 4) 268435456 64 (e) (H_val n b e r) := by
  replace ok := H_oks ok _ he _ hr
  --> ok : H_ok n b e r = 1
  replace ok := H_ok.h1 ok
  refine .make (H_st n b) (H_slope n b e r) (by simp) ?_ ?_ fun z _ => ?_ <;>
    simp (disch := assumption) only [H_ln.eq, H_row.eq, H_word.eq, H_get.eq, H_nrm.eq, H_slope.eq, H_norm1.eq, H_mass1.eq, H_unit.eq, unpair_div, unpair_mod, norm, norm1, Nat.reduceMul, Nat.reduceDiv, and_self] at ok ⊢
  exact ok
  --> z : ℕ;  x✝ : z < H_st n b
  --> ⊢ H n b ((e * rows_max n + r) * H_st n b + z) = if z < words (H_len n b e r) (hint n b 4) then word (hint n b 4) 268435456 e (fun z => if z < H_len n b e r then H_val n b e r z else 4611686018427387904) z else 0
  simp (disch := assumption) only [H.eq, H_ln.eq, H_row.eq, H_word.eq, H_get.eq, H_nrm.eq, H_slope.eq, H_norm1.eq, H_mass1.eq, H_unit.eq, word, unpair_div, unpair_mod, Nat.reduceMul, Nat.reduceDiv]
theorem dotH_eq {n b x y} : dotH n b x y = dot (H n b) (H n b) (x * H_st n b) (y * H_st n b) (H_ln n b x) (H_nrm n b x) (H_nrm n b y) ((hint) (n) (b) 4) ((hint) (n) (b) 4) 64 := by
  simp only [dot, loop, block7, kern0, kern1, never, and_false, Nat.reduceEqDiff, Nat.reduceMul, Nat.reduceDiv, Nat.reduceMod, ↓reduceIte, dotH.eq, dotH_s.eq, dotH_m.eq, dotH_r.eq, H_unit.eq, H_unit.eq, dotH0.eq, dotH0.six.eq, dotH1.eq, dotH1.six.eq]
theorem E_is {n b c} (ok : vector n b = 1) (hc : c < (nch n)) :
    Row (E n b) ((E_row n b c) * E_st n b) (E_len n b c) (E_ln n b (E_row n b c)) (E_nrm n b (E_row n b c)) ((lamE n b) (c)) (4032) 17 268435456 64 0 (E_val n b c) := by
  replace ok := E_oks ok _ hc
  --> ok : E_ok n b c = 1
  replace ok := E_ok.h1 ok
  --> ok : E_ln n b (E_row n b c) ≤ 4032 ∧ words (E_ln n b (E_row n b c)) 17 ≤ E_st n b ∧ 70368744177664 ≤ E_slope n b c * lamE n b c ∧ (1 < 17 ∧ 17 < 128) ∧ E_ln n b (E_row n b c) < 1000000 ∧ (E_ln n b (E_row n b c) = 0 ∨ 0 < E_nrm n b (E_row n b c)) ∧ ∑ z ∈ range (words (E_ln n b (E_row n b c)) 17), E_mass1 n b (E_row n b c * E_st n b + z) (E_slope n b c) < 8070450532247928832
  refine .make (E_st n b) (E_slope n b c) (by simp) ?_ ?_ fun z _ => ?_ <;>
    simp (disch := assumption) only [E_ln.eq, E_row.eq, E_word.eq, E_get.eq, E_nrm.eq, E_slope.eq, E_norm1.eq, E_mass1.eq, unpair_div, unpair_mod, norm, norm1, Nat.reduceMul, Nat.reduceDiv, and_self] at ok ⊢
  exact ok
  --> z : ℕ;  x✝ : z < E_st n b
  --> ⊢ E n b (c * E_st n b + z) = if z < words (E_len n b c) 17 then word 17 268435456 0 (fun z => if z < E_len n b c then E_val n b c z else 4611686018427387904) z else 0
  simp (disch := assumption) only [E.eq, E_ln.eq, E_row.eq, E_word.eq, E_get.eq, E_nrm.eq, E_slope.eq, E_norm1.eq, E_mass1.eq, word, unpair_div, unpair_mod, Nat.reduceMul, Nat.reduceDiv]
theorem dotE_eq {n b x y} : dotE n b x y = dot (V n) (E n b) (x * V_st n) (y * E_st n b) (V_ln n x) (V_nrm n x) (E_nrm n b y) 17 17 64 := by
  simp only [dot, loop, block7, kern0, kern1, never, and_false, Nat.reduceEqDiff, Nat.reduceMul, Nat.reduceDiv, Nat.reduceMod, ↓reduceIte, dotE.eq, dotE_s.eq, dotE_m.eq, dotE_r.eq, dotE1.eq, dotE1.six.eq]

end HC
end

section -- A.Spec

/-! Spectra, described by their power sums, and the inequalities that the certificate uses. -/
noncomputable section
namespace HC
open Finset
variable {ι κ : Type} [Fintype ι] [Fintype κ] {p : ℕ → ℝ} {x : ι → ℝ}

def Rep (p : ℕ → ℝ) (x : ι → ℝ) : Prop := ∀ n, 0 < n → ∑ i, x i ^ n = p n
def IsSpec (p : ℕ → ℝ) : Prop := ∃ (ι : Type) (_ : Fintype ι) (x : ι → ℝ), Rep p x

theorem Rep.sum_eq {y : κ → ℝ} (hx : Rep p x) (hy : Rep p y) (f : ℝ → ℝ) (h0 : f 0 = 0) :
    ∑ i, f (x i) = ∑ j, f (y j) := by
  obtain ⟨P, hP⟩ : ∃ P : Polynomial ℝ, ∀ z ∈ insert 0 (univ.image x ∪ univ.image y), P.eval z = f z :=
    ⟨_, fun z hz => Lagrange.eval_interpolate_at_node (v := id) f (Set.injOn_id _) hz⟩
  simp only [← fun i => hP (x i) (by simp), ← fun i => hP (y i) (by simp), P.eval_eq_sum_range]
  --> ⊢ ∑ x_1, ∑ i ∈ range (P.natDegree + 1), P.coeff i * x x_1 ^ i = ∑ x, ∑ i ∈ range (P.natDegree + 1), P.coeff i * y x ^ i
  rw [sum_comm, sum_comm (s := univ)]
  --> ⊢ ∑ y ∈ range (P.natDegree + 1), ∑ x_1, P.coeff y * x x_1 ^ y = ∑ y_1 ∈ range (P.natDegree + 1), ∑ x, P.coeff y_1 * y x ^ y_1
  refine sum_congr rfl fun n _ => ?_
  --> n : ℕ;  x✝ : n ∈ range (P.natDegree + 1)  ⊢ ∑ x_1, P.coeff n * x x_1 ^ n = ∑ x, P.coeff n * y x ^ n
  rcases n.eq_zero_or_pos with rfl | h
  --> x✝ : 0 ∈ range (P.natDegree + 1)  ⊢ ∑ x_1, P.coeff 0 * x x_1 ^ 0 = ∑ x, P.coeff 0 * y x ^ 0
  · simp [P.coeff_zero_eq_eval_zero, hP, h0]
  --> h : n > 0
  · simp only [← mul_sum, hx n h, hy n h]

theorem exists_ord (p : ℕ → ℝ) : ∃ μ : ℕ → ℝ, Antitone μ ∧ (∀ k, 0 ≤ μ k) ∧ ∀ K, ∃ N ≥ K,
    ∀ {ι : Type} [Fintype ι] {x : ι → ℝ}, Rep p x → ∀ f : ℝ → ℝ, f 0 = 0 →
      ∑ i, f (max (x i) 0) = ∑ k ∈ range N, f (μ k) := by
  by_cases h : IsSpec p
  swap
  --> h : ¬IsSpec p
  · exact ⟨0, antitone_const, by simp, fun K => ⟨K, le_rfl, fun hx => (h ⟨_, _, _, hx⟩).elim⟩⟩
  --> h : IsSpec p
  obtain ⟨n, y, hy, hm⟩ : ∃ (n : ℕ) (y : Fin n → ℝ), Rep p y ∧ Antitone y := by
    obtain ⟨ι, _, x, hx⟩ := h
    --> ι : Type;  w✝ : Fintype ι;  x : ι → ℝ;  hx : Rep p x
    let e := (Fintype.equivFin ι).symm
    refine ⟨_, x ∘ (Tuple.sort fun i => -x (e i)).trans e, fun n h => ?_, fun i j h => ?_⟩
    --> n : ℕ;  h : 0 < n  ⊢ ∑ i, (x ∘ ⇑(Equiv.trans (Tuple.sort fun i => -x (e i)) e)) i ^ n = p n
    · exact (Equiv.sum_comp _ fun i => x i ^ n).trans (hx n h)
    --> i j : Fin (Fintype.card ι);  h : i ≤ j
    --> ⊢ (x ∘ ⇑(Equiv.trans (Tuple.sort fun i => -x (e i)) e)) j ≤ (x ∘ ⇑(Equiv.trans (Tuple.sort fun i => -x (e i)) e)) i
    · simpa using Tuple.monotone_sort (fun i => -x (e i)) h
  refine ⟨fun k => if h : k < n then max (y ⟨k, h⟩) 0 else 0, fun i j h => ?_, fun k => ?_,
    fun K => ⟨n + K, by omega, fun hx f h0 => ?_⟩⟩
  --> i j : ℕ;  h : i ≤ j
  --> ⊢ (fun k => if h : k < n then max (y ⟨k, h⟩) 0 else 0) j ≤ (fun k => if h : k < n then max (y ⟨k, h⟩) 0 else 0) i
  · dsimp only; /-> ⊢ (if h : j < n then max (y ⟨j, h⟩) 0 else 0) ≤ if h : i < n then max (y ⟨i, h⟩) 0 else 0 -/ split_ifs <;> first | omega | exact max_le_max (hm h) le_rfl | simp
  --> k : ℕ  ⊢ 0 ≤ (fun k => if h : k < n then max (y ⟨k, h⟩) 0 else 0) k
  · dsimp only; /-> ⊢ 0 ≤ if h : k < n then max (y ⟨k, h⟩) 0 else 0 -/ split_ifs <;> simp
  --> K : ℕ;  ι✝ : Type;  x✝ : ι✝ → ℝ;  hx : Rep p x✝;  f : ℝ → ℝ;  h0 : f 0 = 0
  --> ⊢ ∑ i, f (max (x✝ i) 0) = ∑ k ∈ range (n + K), f ((fun k => if h : k < n then max (y ⟨k, h⟩) 0 else 0) k)
  · rw [hx.sum_eq hy (fun z => f (max z 0)) (by simpa), sum_range_add]
    --> ⊢ ∑ j, f (max (y j) 0) = ∑ x ∈ range n, f (… x) + ∑ x ∈ range K, f ((fun k => if h : k < n then max (y ⟨k, h⟩) 0 else 0) (n + x))
    simp [h0, sum_range]

def sgp (s : ℕ) (p : ℕ → ℝ) (n : ℕ) : ℝ := ((-1) ^ s) ^ n * p n
/-- The `k`-th largest eigenvalue of sign `(-1) ^ s`, or zero. -/
@[irreducible] def mu (p : ℕ → ℝ) (s : ℕ) : ℕ → ℝ := (exists_ord (sgp s p)).choose
theorem mu_anti (p s) : Antitone (mu p s) := by unfold mu; /-> ⊢ Antitone ⋯.choose -/ exact (exists_ord _).choose_spec.1
theorem mu_nonneg (p s k) : 0 ≤ mu p s k := by unfold mu; /-> ⊢ 0 ≤ ⋯.choose k -/ exact (exists_ord _).choose_spec.2.1 k
theorem mu_sgp (p s) : mu (sgp s p) 0 = mu p s := by
  have : ∀ p, sgp 0 p = p := fun p => by ext; /-> ⊢ sgp 0 p x✝ = p x✝ -/ simp [sgp]
  simp only [mu, this]
theorem Rep.sgp (h : Rep p x) (s : ℕ) : Rep (sgp s p) fun i => (-1) ^ s * x i := fun n hn => by
  --> ⊢ ∑ i, (fun i => (-1) ^ s * x i) i ^ n = HC.sgp s p n
  simp only [mul_pow, ← mul_sum, h n hn, HC.sgp]
theorem Rep.sum_mu (h : Rep p x) (s K : ℕ) : ∃ N ≥ K, ∀ f : ℝ → ℝ, f 0 = 0 →
    ∑ i, f (max ((-1) ^ s * x i) 0) = ∑ k ∈ range N, f (mu p s k) := by
  obtain ⟨N, h1, h2⟩ := (exists_ord (HC.sgp s p)).choose_spec.2.2 K
  --> N : ℕ;  h1 : N ≥ K
  --> h2 : ∀ {ι : Type} [inst : Fintype ι] {x : ι → ℝ}, Rep (HC.sgp s p) x → ∀ (f : ℝ → ℝ), f 0 = 0 → ∑ i, f (max (x i) 0) = ∑ k ∈ range N, f (⋯.choose k)
  unfold mu; /-> ⊢ ∃ N ≥ K, ∀ (f : ℝ → ℝ), f 0 = 0 → ∑ i, f (max ((-1) ^ s * x i) 0) = ∑ k ∈ range N, f (⋯.choose k) -/ exact ⟨N, h1, h2 (h.sgp s)⟩

theorem Rep.mu_le_iff (h : Rep p x) {t : ℝ} (ht : 0 ≤ t) (k : ℕ) :
    mu p 0 k ≤ t ↔ #{i | t < x i} ≤ k := by
  obtain ⟨N, hN, e⟩ := h.sum_mu 0 (k + 1)
  --> N : ℕ;  hN : N ≥ k + 1
  --> e : ∀ (f : ℝ → ℝ), f 0 = 0 → ∑ i, f (max ((-1) ^ 0 * x i) 0) = ∑ k ∈ range N, f (mu p 0 k)
  replace e := e (fun z => if t < z then 1 else 0) (by simpa)
  --> e : (∑ i, if t < max ((-1) ^ 0 * x i) 0 then 1 else 0) = ∑ k ∈ range N, if t < mu p 0 k then 1 else 0
  simp [ht.not_gt] at e
  --> e : #{x_1 | t < x x_1} = #({x ∈ range N | t < mu p 0 x})
  rw [e]; have := mu_anti p 0
  --> this : Antitone (mu p 0)  ⊢ mu p 0 k ≤ t ↔ #({x ∈ range N | t < mu p 0 x}) ≤ k
  constructor
  --> ⊢ mu p 0 k ≤ t → #({x ∈ range N | t < mu p 0 x}) ≤ k
  · intro h
    --> h : mu p 0 k ≤ t
    exact (card_le_card (t := range k) fun j => by have := @this k j; grind).trans (by simp)
  --> ⊢ #({x ∈ range N | t < mu p 0 x}) ≤ k → mu p 0 k ≤ t
  · contrapose!; intro h
    --> h : t < mu p 0 k  ⊢ k < #({x ∈ range N | t < mu p 0 x})
    exact lt_of_lt_of_le (by simp) (card_le_card (s := range (k + 1)) fun j => by have := @this j k; /-> j : ℕ;  this : j ≤ k → mu p 0 k ≤ mu p 0 j  ⊢ j ∈ range (k + 1) → j ∈ {x ∈ range N | t < mu p 0 x} -/ grind)

theorem Rep.le_mu (h : Rep p x) (i : ι) : x i ≤ mu p 0 0 := by
  have := (h.mu_le_iff (mu_nonneg p 0 0) 0).1 le_rfl
  --> this : #{i | mu p 0 0 < x i} ≤ 0
  simp_all
def rad (p : ℕ → ℝ) : ℝ := max (mu p 0 0) (mu p 1 0)
theorem rad_nonneg (p) : 0 ≤ rad p := le_max_of_le_left (mu_nonneg ..)
theorem Rep.abs_le (h : Rep p x) (i : ι) : |x i| ≤ rad p :=
  max_le_max (h.le_mu i) (by simpa [mu_sgp] using (h.sgp 1).le_mu i)

theorem Rep.side (h : Rep p x) (s K : ℕ) (f : ℝ → ℝ) (h0 : f 0 = 0)
    (h1 : ∀ z, 0 ≤ z → z ≤ mu p s K → 0 ≤ f z) :
    ∑ k ∈ range K, f (mu p s k) ≤ ∑ i, f (max ((-1) ^ s * x i) 0) := by
  obtain ⟨N, hN, e⟩ := h.sum_mu s K
  --> N : ℕ;  hN : N ≥ K
  --> e : ∀ (f : ℝ → ℝ), f 0 = 0 → ∑ i, f (max ((-1) ^ s * x i) 0) = ∑ k ∈ range N, f (mu p s k)
  rw [e f h0]
  --> ⊢ ∑ k ∈ range K, f (mu p s k) ≤ ∑ k ∈ range N, f (mu p s k)
  exact sum_le_sum_of_subset_of_nonneg (range_mono hN) fun k _ hk =>
    h1 _ (mu_nonneg ..) (mu_anti _ _ (by simpa using hk))

theorem IsSpec.lin (h : IsSpec p) (T : ℕ) (c : ℕ → ℝ) (n K : ℕ → ℕ) (hn : ∀ t < T, 0 < n t)
    (h1 : ∀ s < 2, ∀ z, 0 ≤ z → z ≤ mu p s (K s) → 0 ≤ ∑ t ∈ range T, c t * ((-1) ^ s * z) ^ n t) :
    ∑ s ∈ range 2, ∑ k ∈ range (K s), ∑ t ∈ range T, c t * ((-1) ^ s * mu p s k) ^ n t
      ≤ ∑ t ∈ range T, c t * p (n t) := by
  obtain ⟨ι, _, x, hx⟩ := h
  --> ι : Type;  w✝ : Fintype ι;  x : ι → ℝ;  hx : Rep p x
  simp only [← mem_range (n := T), ← mem_range (n := 2)] at hn h1
  --> hn : ∀ t ∈ range T, 0 < n t
  --> h1 : ∀ s ∈ range 2, ∀ (z : ℝ), 0 ≤ z → z ≤ mu p s (K s) → 0 ≤ ∑ t ∈ range T, c t * ((-1) ^ s * z) ^ n t
  refine (sum_le_sum fun s hs => hx.side s _ _
    (sum_eq_zero fun t ht => by simp [(hn t ht).ne']) (h1 s hs)).trans_eq ?_
  --> ⊢ ∑ i ∈ range 2, ∑ i_1, ∑ t ∈ range T, c t * ((-1) ^ i * max ((-1) ^ i * x i_1) 0) ^ n t = ∑ t ∈ range T, c t * p (n t)
  simp only [sum_comm (t := range T)]
  --> ⊢ ∑ y ∈ range T, ∑ x_1 ∈ range 2, ∑ x_2, c y * ((-1) ^ x_1 * max ((-1) ^ x_1 * x x_2) 0) ^ n y = ∑ t ∈ range T, c t * p (n t)
  refine sum_congr rfl fun t ht => ?_
  --> t : ℕ;  ht : t ∈ range T
  --> ⊢ ∑ x_1 ∈ range 2, ∑ x_2, c t * ((-1) ^ x_1 * max ((-1) ^ x_1 * x x_2) 0) ^ n t = c t * p (n t)
  rw [← hx _ (hn t ht), mul_sum, sum_comm]
  --> ⊢ ∑ y, ∑ x_1 ∈ range 2, c t * ((-1) ^ x_1 * max ((-1) ^ x_1 * x y) 0) ^ n t = ∑ i, c t * x i ^ n t
  congr! 1 with i
  --> i : ι;  a✝ : i ∈ univ
  --> ⊢ ∑ x_1 ∈ range 2, c t * ((-1) ^ x_1 * max ((-1) ^ x_1 * x i) 0) ^ n t = c t * x i ^ n t
  rcases le_total (x i) 0 with h | h <;> simp [sum_range_succ, h, (hn t ht).ne']

theorem IsSpec.root (h : IsSpec p) (s : ℕ) {n : ℕ} (hn : 0 < n) (he : Even n) : mu p s 0 ^ n ≤ p n := by
  obtain ⟨ι, _, x, hx⟩ := h
  --> ι : Type;  w✝ : Fintype ι;  x : ι → ℝ;  hx : Rep p x
  have := hx.side s 1 (· ^ n) (by simp [hn.ne']) fun z h _ => by positivity
  --> this : ∑ k ∈ range 1, mu p s k ^ n ≤ ∑ i, max ((-1) ^ s * x i) 0 ^ n
  rw [sum_range_one] at this
  --> this : mu p s 0 ^ n ≤ ∑ i, max ((-1) ^ s * x i) 0 ^ n
  refine (this.trans (sum_le_sum fun i _ => ?_)).trans_eq (hx n hn)
  --> i : ι;  x✝ : i ∈ univ  ⊢ max ((-1) ^ s * x i) 0 ^ n ≤ x i ^ n
  rw [← he.pow_abs (x i)]; gcongr
  --> ⊢ max ((-1) ^ s * x i) 0 ≤ |x i|
  exact max_le ((le_abs_self _).trans (by simp)) (by simp)

theorem IsSpec.nonneg (h : IsSpec p) {n : ℕ} (hn : 0 < n) (he : Even n) : 0 ≤ p n :=
  (he.pow_nonneg _).trans (h.root 0 hn he)

theorem IsSpec.le_rad (h : IsSpec p) : ∃ C ≥ 1, ∀ n, 0 < n → p n ≤ C * rad p ^ n := by
  obtain ⟨ι, _, x, hx⟩ := h
  --> ι : Type;  w✝ : Fintype ι;  x : ι → ℝ;  hx : Rep p x
  refine ⟨Fintype.card ι + 1, by simp, fun n hn => ?_⟩
  --> n : ℕ;  hn : 0 < n  ⊢ p n ≤ (↑(Fintype.card ι) + 1) * rad p ^ n
  rw [← hx n hn]
  --> ⊢ ∑ i, x i ^ n ≤ (↑(Fintype.card ι) + 1) * rad p ^ n
  refine (sum_le_sum (g := fun _ => rad p ^ n) fun i _ => ?_).trans (by simp [add_mul, pow_nonneg, rad_nonneg])
  --> i : ι;  x✝ : i ∈ univ  ⊢ x i ^ n ≤ rad p ^ n
  grw [le_abs_self (x i ^ n), abs_pow, hx.abs_le]

theorem IsSpec.submul (h : IsSpec p) {n k : ℕ} (hn : 0 < n) (he : Even n) (hk : 0 < k) :
    p (n * k) ≤ p n ^ k := by
  obtain ⟨ι, _, x, hx⟩ := h
  --> ι : Type;  w✝ : Fintype ι;  x : ι → ℝ;  hx : Rep p x
  obtain ⟨k, rfl⟩ := Nat.exists_eq_add_one.2 hk
  --> hk : 0 < k + 1  ⊢ p (n * (k + 1)) ≤ p n ^ (k + 1)
  rw [← hx _ (by positivity), ← hx n hn, pow_succ, mul_sum]
  --> ⊢ ∑ i, x i ^ (n * (k + 1)) ≤ ∑ i, (∑ i, x i ^ n) ^ k * x i ^ n
  refine sum_le_sum fun i hi => ?_
  --> i : ι;  hi : i ∈ univ  ⊢ x i ^ (n * (k + 1)) ≤ (∑ i, x i ^ n) ^ k * x i ^ n
  have := he.pow_nonneg (x i)
  --> this : 0 ≤ x i ^ n
  rw [pow_mul, pow_succ]; gcongr
  --> ⊢ x i ^ n ≤ ∑ i, x i ^ n
  exact single_le_sum (fun i _ => he.pow_nonneg (x i)) hi

def mo (x : ι → ℝ) (k : ℕ) (u v : ι → ℝ) : ℝ := ∑ i, x i ^ k * (u i * v i)
def Trial (p m : ℕ → ℝ) : Prop :=
  ∃ (ι : Type) (_ : Fintype ι) (x y : ι → ℝ), Rep p x ∧ ∀ j < 3, m j = mo x j y y

theorem Trial.quad {m} (h : Trial p m) (a b c : ℝ)
    (H : ∀ z, |z| ≤ rad p → z ≤ mu p 0 1 ∨ z = mu p 0 0 → 0 ≤ a + b * z + c * z ^ 2) :
    0 ≤ a * m 0 + b * m 1 + c * m 2 := by
  obtain ⟨ι, _, x, y, hx, hm⟩ := h
  --> ι : Type;  w✝ : Fintype ι;  x y : ι → ℝ;  hx : Rep p x;  hm : ∀ j < 3, m j = mo x j y y
  simp (disch := omega) only [hm, mo, mul_sum, ← sum_add_distrib]
  --> ⊢ 0 ≤ ∑ x_1, (a * (x x_1 ^ 0 * (y x_1 * y x_1)) + b * (x x_1 ^ 1 * (y x_1 * y x_1)) + c * (x x_1 ^ 2 * (y x_1 * y x_1)))
  refine sum_nonneg fun i _ => ?_
  --> i : ι;  x✝ : i ∈ univ
  --> ⊢ 0 ≤ a * (x i ^ 0 * (y i * y i)) + b * (x i ^ 1 * (y i * y i)) + c * (x i ^ 2 * (y i * y i))
  refine (mul_nonneg (H _ (hx.abs_le i) ?_) (sq_nonneg (y i))).trans_eq (by ring)
  --> ⊢ x i ≤ mu p 0 1 ∨ x i = mu p 0 0
  obtain ⟨N, -, e⟩ := hx.sum_mu 0 0
  --> N : ℕ;  e : ∀ (f : ℝ → ℝ), f 0 = 0 → ∑ i, f (max ((-1) ^ 0 * x i) 0) = ∑ k ∈ range N, f (mu p 0 k)
  have h0 := mu_nonneg p 0 1
  --> h0 : 0 ≤ mu p 0 1
  replace e := e (fun z => if z ≤ mu p 0 1 ∨ z = mu p 0 0 then 0 else 1) (by simp [h0])
  --> e : (∑ i, if max ((-1) ^ 0 * x i) 0 ≤ mu p 0 1 ∨ max ((-1) ^ 0 * x i) 0 = mu p 0 0 then 0 else 1) = ∑ k ∈ range N, if mu p 0 k ≤ mu p 0 1 ∨ mu p 0 k = mu p 0 0 then 0 else 1
  rw [sum_eq_zero (s := range N), sum_eq_zero_iff_of_nonneg fun _ _ => by positivity] at e
  --> e : ∀ i ∈ univ, (if max ((-1) ^ 0 * x i) 0 ≤ mu p 0 1 ∨ max ((-1) ^ 0 * x i) 0 = mu p 0 0 then 0 else 1) = 0
  · have := e i (by simp); /-> this : (if max ((-1) ^ 0 * x i) 0 ≤ mu p 0 1 ∨ max ((-1) ^ 0 * x i) 0 = mu p 0 0 then 0 else 1) = 0 -/ grind
  --> ⊢ ∀ x ∈ range N, (if mu p 0 x ≤ mu p 0 1 ∨ mu p 0 x = mu p 0 0 then 0 else 1) = 0
  · intro k _; have := @mu_anti p 0 1 k; /-> k : ℕ;  a✝ : k ∈ range N;  this : 1 ≤ k → mu p 0 k ≤ mu p 0 1  ⊢ (if mu p 0 k ≤ mu p 0 1 ∨ mu p 0 k = mu p 0 0 then 0 else 1) = 0 -/ grind

theorem Trial.pos {m} (h : Trial p m) : 0 ≤ m 0 := by simpa using h.quad 1 0 0
theorem Trial.ray {m} (h : Trial p m) : m 1 ≤ mu p 0 0 * m 0 := by
  have := mu_anti p 0 zero_le_one
  --> this : mu p 0 1 ≤ mu p 0 0
  linarith [h.quad (mu p 0 0) (-1) 0 (by grind)]
theorem Trial.two {m} (h : Trial p m) : m 2 ≤ rad p ^ 2 * m 0 := by
  linarith [h.quad (rad p ^ 2) 0 (-1) fun z h _ => by nlinarith [abs_le.1 h]]
theorem Trial.cs {m} (h : Trial p m) : m 1 ^ 2 ≤ m 0 * m 2 ∧ 0 ≤ m 2 := by
  have := discrim_le_zero (a := m 0) (b := 2 * m 1) (c := m 2) fun t => by
    --> t : ℝ  ⊢ 0 ≤ m 0 * (t * t) + 2 * m 1 * t + m 2
    linarith [h.quad (t * t) (2 * t) 1 fun z _ _ => by nlinarith [sq_nonneg (t + z)]]
  --> this : discrim (m 0) (2 * m 1) (m 2) ≤ 0
  exact ⟨by unfold discrim at this; linarith, by simpa [sq_nonneg] using h.quad 0 0 1⟩

/-- Temple's inequality. -/
theorem Trial.temple {m} (h : Trial p m) {u l w t b : ℝ} (h0 : m 0 ≤ u) (h1 : l ≤ m 1) (h2 : m 2 ≤ w)
    (ht : t ≤ mu p 0 0) (hb : b ≤ t) (hl : b * u ≤ l) (H : w + t * b * u < (t + b) * l) : b < mu p 0 1 := by
  by_contra! hc
  --> hc : mu p 0 1 ≤ b  ⊢ False
  have b0 := (mu_nonneg ..).trans hc
  --> b0 : 0 ≤ b
  have m0 := mu_nonneg p 0 0
  --> m0 : 0 ≤ mu p 0 0
  have := h.quad (mu p 0 0 * b) (-(mu p 0 0 + b)) 1 fun z _ h => by
    --> z : ℝ;  x✝ : |z| ≤ rad p;  h : z ≤ mu p 0 1 ∨ z = mu p 0 0
    --> ⊢ 0 ≤ mu p 0 0 * b + -(mu p 0 0 + b) * z + 1 * z ^ 2
    rcases h with h | rfl
    --> h : z ≤ mu p 0 1
    · linarith [mul_nonneg (show 0 ≤ b - z by linarith) (show 0 ≤ mu p 0 0 - z by linarith)]
    --> h : Trial p m;  x✝ : |mu p 0 0| ≤ rad p
    --> ⊢ 0 ≤ mu p 0 0 * b + -(mu p 0 0 + b) * mu p 0 0 + 1 * mu p 0 0 ^ 2
    · linarith
  --> this : 0 ≤ mu p 0 0 * b * m 0 + -(mu p 0 0 + b) * m 1 + 1 * m 2
  nlinarith [mul_le_mul_of_nonneg_left h0 (mul_nonneg m0 b0)]

theorem exists_rel {α β : Type} (S : Finset α) (T : Finset β) (h : #T < #S) (M : α → β → ℝ) :
    ∃ z : α → ℝ, (∃ i ∈ S, z i ≠ 0) ∧ ∀ b ∈ T, ∑ i ∈ S, z i * M i b = 0 := by
  have : ¬ LinearIndepOn ℝ (fun i (b : T) => M i b) S := fun H => by
    --> H : LinearIndepOn ℝ (fun i b => M i ↑b) ↑S  ⊢ False
    have := H.linearIndependent.fintype_card_le_finrank
    --> this : Fintype.card ↑↑S ≤ Module.finrank ℝ (↥T → ℝ)
    simp at this; /-> this : #S ≤ #T -/ omega
  obtain ⟨z, h1, h2⟩ := not_linearIndepOn_finset_iff.1 this
  --> z : α → ℝ;  h1 : (∑ i ∈ S, z i • fun b => M i ↑b) = 0;  h2 : ∃ i ∈ S, z i ≠ 0
  exact ⟨z, h2, fun b hb => by simpa using congrFun h1 ⟨b, hb⟩⟩

def comb (r : ℕ) (c : ℕ → ℝ) (V : ℕ → ι → ℝ) (i : ι) : ℝ := ∑ a ∈ range r, c a * V a i
theorem mo_comm (k u v) : mo x k u v = mo x k v u := by simp [mo, mul_comm]
theorem mo_comb (k r c V v) : mo x k (comb r c V) v = ∑ a ∈ range r, c a * mo x k v (V a) := by
  simp only [mo, comb, sum_mul, mul_sum]; rw [sum_comm]; congr! 2; /-> a✝¹ : x✝¹ ∈ range r;  x✝ : ι;  a✝ : x✝ ∈ univ  ⊢ x x✝ ^ k * (c x✝¹ * V x✝¹ x✝ * v x✝) = c x✝¹ * (x x✝ ^ k * (v x✝ * V x✝¹ x✝)) -/ ring

theorem exists_proj (r : ℕ) (V : ℕ → ι → ℝ) (z : ι → ℝ) :
    ∃ c : ℕ → ℝ, ∀ b < r, mo x 0 z (V b) = mo x 0 (comb r c V) (V b) := by
  obtain ⟨v, hv, y, hy, e⟩ := (Submodule.span ℝ ((fun a => WithLp.toLp 2 (V a)) '' range r)).exists_add_mem_mem_orthogonal (WithLp.toLp 2 z)
  --> v : WithLp 2 (ι → ℝ);  hv : v ∈ Submodule.span ℝ ((fun a => WithLp.toLp 2 (V a)) '' ↑(range r))
  --> y : WithLp 2 (ι → ℝ);  hy : y ∈ (Submodule.span ℝ ((fun a => WithLp.toLp 2 (V a)) '' ↑(range r)))ᗮ
  --> e : WithLp.toLp 2 z = v + y
  obtain ⟨c, rfl⟩ := (Submodule.mem_span_image_finset_iff_exists_fun' ℝ).1 hv
  --> c : ℕ → ℝ
  --> hv : ∑ i ∈ range r, c i • WithLp.toLp 2 (V i) ∈ Submodule.span ℝ ((fun a => WithLp.toLp 2 (V a)) '' ↑(range r))
  --> e : WithLp.toLp 2 z = ∑ i ∈ range r, c i • WithLp.toLp 2 (V i) + y
  refine ⟨c, fun b hb => ?_⟩
  --> b : ℕ;  hb : b < r
  have := hy _ (Submodule.subset_span ⟨b, by simpa, rfl⟩)
  --> this : inner ℝ ((fun a => WithLp.toLp 2 (V a)) b) y = 0
  rw [eq_sub_of_add_eq' e.symm, inner_sub_right, sub_eq_zero] at this
  --> this : inner ℝ ((fun a => WithLp.toLp 2 (V a)) b) (WithLp.toLp 2 z) = inner ℝ ((fun a => WithLp.toLp 2 (V a)) b) (∑ i ∈ range r, c i • WithLp.toLp 2 (V i))
  simpa [PiLp.inner_apply, mo, comb] using this

theorem sum_tri (n : ℕ) (f : ℕ → ℕ → ℝ) (h : ∀ a b, f a b = f b a) :
    ∑ a ∈ range n, ∑ b ∈ range n, f a b = ∑ a ∈ range n, f a a + 2 * ∑ a ∈ range n, ∑ b ∈ range a, f a b := by
  induction n with
  --> ⊢ ∑ a ∈ range 0, ∑ b ∈ range 0, f a b = ∑ a ∈ range 0, f a a + 2 * ∑ a ∈ range 0, ∑ b ∈ range a, f a b
  | zero => simp
  --> ih : ∑ a ∈ range n, ∑ b ∈ range n, f a b = ∑ a ∈ range n, f a a + 2 * ∑ a ∈ range n, ∑ b ∈ range a, f a b
  --> ⊢ ∑ a ∈ range (n + 1), ∑ b ∈ range (n + 1), f a b = ∑ a ∈ range (n + 1), f a a + 2 * ∑ a ∈ range (n + 1), ∑ b ∈ range a, f a b
  | succ n ih => simp only [sum_range_succ, sum_add_distrib, ih, sum_congr rfl fun a _ => h a n]; /-> ⊢ ∑ a ∈ range n, f a a + 2 * ∑ a ∈ range n, ∑ b ∈ range a, f a b + ∑ b ∈ range n, f n b + (∑ b ∈ range n, f n b + f n n) = ∑ a ∈ range n, f a a + f n n + 2 * (∑ a ∈ range n, ∑ b ∈ range a, f a b + ∑ b ∈ range n, f n b) -/ ring

theorem schur {n : ℕ} {T : ℕ → ℕ → ℝ} {d : ℕ → ℝ} (hT : ∀ a b, T a b = T b a) (h0 : ∀ a < n, 0 < d a)
    (h : ∑ a ∈ range n, 1 / d a * ∑ b ∈ range a, 1 / d b * T a b ^ 2 < 1 / 2) (c : ℕ → ℝ) :
    ∑ a ∈ range n, ∑ b ∈ range n, |c a * c b| * T a b ≤ ∑ a ∈ range n, (d a + T a a) * c a ^ 2 := by
  have e := sum_tri n (fun a b => d a * c a ^ 2 * (d b * c b ^ 2)) fun _ _ => mul_comm ..
  --> e : ∑ a ∈ range n, ∑ b ∈ range n, d a * c a ^ 2 * (d b * c b ^ 2) = ∑ a ∈ range n, d a * c a ^ 2 * (d a * c a ^ 2) + 2 * ∑ a ∈ range n, ∑ b ∈ range a, d a * c a ^ 2 * (d b * c b ^ 2)
  have := sum_sq_le_sum_mul_sum_of_sq_le_mul ((range n).sigma range) (r := fun p => |c p.1 * c p.2| * T p.1 p.2)
    (f := fun p => d p.1 * c p.1 ^ 2 * (d p.2 * c p.2 ^ 2)) (g := fun p => 1 / d p.1 * (1 / d p.2 * T p.1 p.2 ^ 2)) ?_ ?_ ?_
  --> this : (∑ i ∈ (range n).sigma range, |c i.fst * c i.snd| * T i.fst i.snd) ^ 2 ≤ (∑ i ∈ (range n).sigma range, d i.fst * c i.fst ^ 2 * (d i.snd * c i.snd ^ 2)) * ∑ i ∈ (range n).sigma range, 1 / d i.fst * (1 / d i.snd * T i.fst i.snd ^ 2)
  · have h1 : 0 ≤ ∑ a ∈ range n, d a * c a ^ 2 := sum_nonneg fun a ha => by have := h0 a (by grind); /-> a : ℕ;  ha : a ∈ range n;  this : 0 < d a  ⊢ 0 ≤ d a * c a ^ 2 -/ positivity
    have h2 := sum_nonneg (s := range n) fun a _ => mul_self_nonneg (d a * c a ^ 2)
    --> h2 : 0 ≤ ∑ i ∈ range n, d i * c i ^ 2 * (d i * c i ^ 2)
    simp only [sum_sigma] at this; simp only [mul_sum] at h
    --> this : (∑ x ∈ range n, ∑ x_1 ∈ range x, |c x * c x_1| * T x x_1) ^ 2 ≤ (∑ x ∈ range n, ∑ x_1 ∈ range x, d x * c x ^ 2 * (d x_1 * c x_1 ^ 2)) * ∑ x ∈ range n, ∑ x_1 ∈ range x, 1 / d x * (1 / d x_1 * T x x_1 ^ 2)
    --> h : ∑ x ∈ range n, ∑ i ∈ range x, 1 / d x * (1 / d i * T x i ^ 2) < 1 / 2
    grw [h.le] at this
    --> this : (∑ x ∈ range n, ∑ x_1 ∈ range x, |c x * c x_1| * T x x_1) ^ 2 ≤ (∑ x ∈ range n, ∑ x_1 ∈ range x, d x * c x ^ 2 * (d x_1 * c x_1 ^ 2)) * (1 / 2)
    · rw [← sum_mul_sum] at e
      --> e : (∑ i ∈ range n, d i * c i ^ 2) * ∑ j ∈ range n, d j * c j ^ 2 = …
      rw [sum_tri _ _ fun a b => by rw [hT, mul_comm (c a)]]
      --> ⊢ ∑ a ∈ range n, |c a * c a| * T a a + 2 * ∑ a ∈ range n, ∑ b ∈ range a, |c a * c b| * T a b ≤ …
      simp only [add_mul, sum_add_distrib, abs_mul_self, mul_comm (T _ _), ← sq]; simp only [abs_sq]
      --> ⊢ ∑ x ∈ range n, c x ^ 2 * T x x + … ≤ ∑ x ∈ range n, d x * c x ^ 2 + ∑ x ∈ range n, c x ^ 2 * T x x
      nlinarith
    --> ⊢ 0 ≤ ∑ x ∈ range n, ∑ x_1 ∈ range x, d x * c x ^ 2 * (d x_1 * c x_1 ^ 2)
    · exact sum_nonneg fun a ha => sum_nonneg fun b hb => by have := h0 a (by grind); have := h0 b (by grind); /-> a : ℕ;  ha : a ∈ range n;  b : ℕ;  hb : b ∈ range a;  this✝ : 0 < d a;  this : 0 < d b  ⊢ 0 ≤ d a * c a ^ 2 * (d b * c b ^ 2) -/ positivity
  --> ⊢ ∀ i ∈ (range n).sigma range, 0 ≤ d i.fst * c i.fst ^ 2 * (d i.snd * c i.snd ^ 2)
  all_goals intro p hp; simp at hp; have := h0 p.1 hp.1; have := h0 p.2 (by omega)
  --> p : (_ : ℕ) × ℕ;  hp : p.fst < n ∧ p.snd < p.fst;  this✝ : 0 < d p.fst;  this : 0 < d p.snd
  --> ⊢ 0 ≤ d p.fst * c p.fst ^ 2 * (d p.snd * c p.snd ^ 2)
  iterate 2 positivity
  --> p : (_ : ℕ) × ℕ;  hp : p.fst < n ∧ p.snd < p.fst;  this✝ : 0 < d p.fst;  this : 0 < d p.snd
  --> ⊢ (|c p.fst * c p.snd| * T p.fst p.snd) ^ 2 ≤ d p.fst * c p.fst ^ 2 * (d p.snd * c p.snd ^ 2) * (1 / d p.fst * (1 / d p.snd * T p.fst p.snd ^ 2))
  rw [mul_pow, sq_abs]; field_simp; /-> ⊢ c p.fst ^ 2 * c p.snd ^ 2 * T p.fst p.snd ^ 2 ≤ c p.fst ^ 2 * c p.snd ^ 2 * T p.fst p.snd ^ 2 -/ rfl

/-- Claims about the Gram matrices and the residuals of `r` vectors. -/
structure Claim where
  r : ℕ
  (th w : ℕ → ℝ)
  (t0 t1 mid : ℕ → ℕ → ℝ)
  sym : ∀ a b, t0 a b = t0 b a ∧ t1 a b = t1 b a ∧ mid a b = mid b a
  diag : ∀ a, mid a a = th a
namespace Claim
variable (G : Claim) {V : ℕ → ι → ℝ}
def Near (a b : ℕ) (u v : ℝ) : Prop := |u - if a = b then 1 else 0| ≤ G.t0 a b ∧ |v - G.mid a b * u| ≤ G.t1 a b
def tol (t : ℝ) (a b : ℕ) : ℝ := G.t1 a b + |G.mid a b - t| * G.t0 a b
def At (x : ι → ℝ) (V : ℕ → ι → ℝ) : Prop :=
  (∀ a < G.r, ∀ b < G.r, G.Near a b (mo x 0 (V a) (V b)) (mo x 1 (V a) (V b))) ∧
    ∀ a < G.r, ∑ i, ((x i - G.th a) * V a i) ^ 2 ≤ G.w a
def Holds (p : ℕ → ℝ) : Prop := ∃ (ι : Type) (_ : Fintype ι) (x : ι → ℝ) (V : _), Rep p x ∧ G.At x V
def ord (s a : ℕ) : ℕ := if s = 0 then a else G.r - 1 - a
def side (s r : ℕ) : Claim := ⟨r, fun a => (-1) ^ s * G.th (G.ord s a), fun a => G.w (G.ord s a),
  fun a b => G.t0 (G.ord s a) (G.ord s b), fun a b => G.t1 (G.ord s a) (G.ord s b),
  fun a b => (-1) ^ s * G.mid (G.ord s a) (G.ord s b), fun _ _ => by simpa using G.sym .., by simp [G.diag]⟩
def base (n : ℕ) : ℝ := ∑ a ∈ range G.r, |G.th a| ^ (n + 1) *
  (2 * (|G.th a| ^ n * (|G.th a| * (1 - (2 * n + 1) * G.t0 a a) - (n + 1) * G.t1 a a)) -
    ∑ b ∈ range G.r, |G.th b| ^ (n + 1) * ((if a = b then 1 else 0) + G.t0 a b) ^ 2)
def gap (t g : ℝ) (a : ℕ) : ℝ := (g * (G.th a - t) - 1e-20) - G.tol t a a
def Dom (k : ℕ) (t g : ℝ) : Prop := (∀ a < G.r - k, 0 < G.gap t g (k + a)) ∧
  ∑ a ∈ range (G.r - k), 1 / G.gap t g (k + a) * ∑ b ∈ range a, 1 / G.gap t g (k + b) * G.tol t (k + a) (k + b) ^ 2 < 1 / 2
variable {G}

theorem side_base (s n) : (G.side s G.r).base n = G.base n := by
  have e (f : ℕ → ℝ) : ∑ a ∈ range G.r, f a = ∑ a ∈ range G.r, f (G.ord s a) := by
    by_cases h : s = 0 <;> simp [ord, h, sum_range_reflect]
  rw [base, base, e]; refine sum_congr rfl fun a ha => ?_
  --> a : ℕ;  ha : a ∈ range G.r  ⊢ (long)
  rw [e]; simp [side]; left; congr! 4; /-> a✝ : x✝ ∈ range G.r  ⊢ (if a = x✝ then 1 else 0) = if G.ord s a = G.ord s x✝ then 1 else 0 -/ grind [ord]

theorem Holds.side (h : G.Holds p) (s : ℕ) {r : ℕ} (hr : r ≤ G.r) : (G.side s r).Holds (sgp s p) := by
  obtain ⟨ι, _, x, V, hx, h1, h2⟩ := h
  --> ι : Type;  w✝ : Fintype ι;  x : ι → ℝ;  V : ℕ → ι → ℝ;  hx : Rep p x
  --> h1 : ∀ a < G.r, ∀ b < G.r, G.Near a b (mo x 0 (V a) (V b)) (mo x 1 (V a) (V b))
  --> h2 : ∀ a < G.r, ∑ i, ((x i - G.th a) * V a i) ^ 2 ≤ G.w a
  have o : ∀ a < r, G.ord s a < G.r := by grind [ord]
  refine ⟨ι, _, _, fun a => V (G.ord s a), hx.sgp s, fun a (ha : a < r) b (hb : b < r) => ?_, fun a ha => ?_⟩
  --> a : ℕ;  ha : a < r;  b : ℕ;  hb : b < r
  --> ⊢ (G.side s r).Near a b (mo (fun i => (-1) ^ s * x i) 0 ((fun a => V (G.ord s a)) a) ((fun a => V (G.ord s a)) b)) (mo (fun i => (-1) ^ s * x i) 1 ((fun a => V (G.ord s a)) a) ((fun a => V (G.ord s a)) b))
  · have : G.ord s a = G.ord s b ↔ a = b := by grind [ord]
    simpa [Near, this, mo, Claim.side, mul_assoc, ← mul_sum, ← mul_sub] using h1 _ (o a ha) _ (o b hb)
  --> a : ℕ;  ha : a < (G.side s r).r
  --> ⊢ ∑ i, (((fun i => (-1) ^ s * x i) i - (G.side s r).th a) * (fun a => V (G.ord s a)) a i) ^ 2 ≤ (G.side s r).w a
  · simpa [Claim.side, ← mul_sub, mul_pow, pow_right_comm _ s] using h2 _ (o a ha)

theorem At.quad (h : G.At x V) {k t g} (H : G.Dom k t g) (c : ℕ → ℝ) (hc : ∀ a < k, c a = 0) :
    |∑ i, (x i - t) * comb G.r c V i ^ 2 - ∑ a ∈ range G.r, (G.th a - t) * c a ^ 2| ≤
      g * ∑ a ∈ range G.r, (G.th a - t) * c a ^ 2 - 1e-20 * ∑ a ∈ range G.r, c a ^ 2 := by
  have e (v : ι → ℝ) : ∑ i, (x i - t) * v i ^ 2 = mo x 1 v v - t * mo x 0 v v := by
    simp only [mo, mul_sum, ← sum_sub_distrib]; congr! 1; /-> x✝ : ι;  a✝ : x✝ ∈ univ  ⊢ (x x✝ - t) * v x✝ ^ 2 = x x✝ ^ 1 * (v x✝ * v x✝) - t * (x x✝ ^ 0 * (v x✝ * v x✝)) -/ ring
  trans ∑ a ∈ range G.r, ∑ b ∈ range G.r, |c a * c b| * G.tol t a b
  --> ⊢ … ≤ ∑ a ∈ range G.r, ∑ b ∈ range G.r, |c a * c b| * G.tol t a b
  · rw [← sum_congr rfl fun a ha => sum_ite_eq_of_mem (range G.r) a (fun _ => (G.th a - t) * c a ^ 2) ha]
    --> ⊢ |∑ i, (x i - t) * comb G.r c V i ^ 2 - ∑ a ∈ range G.r, ∑ x ∈ range G.r, if a = x then (G.th a - t) * c a ^ 2 else 0| ≤ …
    simp only [e, mo_comb, mul_sum, ← sum_sub_distrib]
    --> ⊢ |∑ x_1 ∈ range G.r, ∑ x_2 ∈ range G.r, (c x_1 * (c x_2 * mo x 1 (V x_1) (V x_2)) - t * (c x_1 * (c x_2 * mo x 0 (V x_1) (V x_2))) - if x_1 = x_2 then (G.th x_1 - t) * c x_1 ^ 2 else 0)| ≤ …
    grw [abs_sum_le_sum_abs]; gcongr with a ha
    --> a : ℕ;  ha : a ∈ range G.r
    --> ⊢ |∑ x_1 ∈ range G.r, (c a * (c x_1 * mo x 1 (V a) (V x_1)) - t * (c a * (c x_1 * mo x 0 (V a) (V x_1))) - if a = x_1 then (G.th a - t) * c a ^ 2 else 0)| ≤ …
    grw [abs_sum_le_sum_abs]; gcongr with b hb
    --> b : ℕ;  hb : b ∈ range G.r
    --> ⊢ |c a * (c b * mo x 1 (V a) (V b)) - t * (c a * (c b * mo x 0 (V a) (V b))) - if a = b then (G.th a - t) * c a ^ 2 else 0| ≤ |c a * c b| * G.tol t a b
    have := h.1 a (mem_range.1 ha) b (mem_range.1 hb)
    --> this : G.Near a b (mo x 0 (V a) (V b)) (mo x 1 (V a) (V b))
    grw [tol, ← this.1, ← this.2, ← abs_mul, ← abs_add_le, ← abs_mul]
    --> ⊢ … ≤ |c a * c b * (mo x 1 (V a) (V b) - G.mid a b * mo x 0 (V a) (V b) + (G.mid a b - t) * (mo x 0 (V a) (V b) - if a = b then 1 else 0))|
    have := G.diag a
    --> this : G.mid a a = G.th a
    apply le_of_eq; congr 1; /-> ⊢ (c a * (c b * mo x 1 (V a) (V b)) - t * (c a * (c b * mo x 0 (V a) (V b))) - if a = b then (G.th a - t) * c a ^ 2 else 0) = c a * c b * (mo x 1 (V a) (V b) - G.mid a b * mo x 0 (V a) (V b) + (G.mid a b - t) * (mo x 0 (V a) (V b) - if a = b then 1 else 0)) -/ grind
  --> ⊢ ∑ a ∈ range G.r, ∑ b ∈ range G.r, |c a * c b| * G.tol t a b ≤ …
  · have s (f : ℕ → ℝ) (h : ∀ a < k, f a = 0) : ∑ a ∈ range G.r, f a = ∑ a ∈ range (G.r - k), f (k + a) := by
      rw [← sum_Ico_eq_sum_range]; /-> ⊢ ∑ a ∈ range G.r, f a = ∑ k ∈ Ico k G.r, f k -/ exact (sum_subset (by grind) (by grind)).symm
    rw [s _ (by simp +contextual [hc]), sum_congr rfl fun _ _ => s _ (by simp +contextual [hc])]
    --> ⊢ ∑ x ∈ range (G.r - k), ∑ a ∈ range (G.r - k), |c (k + x) * c (k + a)| * G.tol t (k + x) (k + a) ≤ …
    grw [schur (fun a b => by simp only [tol, G.sym (k + a) (k + b)]) H.1 H.2]
    --> ⊢ ∑ a ∈ range (G.r - k), (G.gap t g (k + a) + G.tol t (k + a) (k + a)) * c (k + a) ^ 2 ≤ …
    simp only [mul_sum, ← sum_sub_distrib, gap]
    --> ⊢ ∑ a ∈ range (G.r - k), (g * (G.th (k + a) - t) - 1e-20 - G.tol t (k + a) (k + a) + G.tol t (k + a) (k + a)) * c (k + a) ^ 2 ≤ ∑ x ∈ range G.r, (g * ((G.th x - t) * c x ^ 2) - 1e-20 * c x ^ 2)
    rw [s _ (by simp +contextual [hc])]; gcongr 1; /-> a : ℕ;  a✝ : a ∈ range (G.r - k)  ⊢ … ≤ g * ((G.th (k + a) - t) * c (k + a) ^ 2) - 1e-20 * c (k + a) ^ 2 -/ linarith

/-- The Rayleigh-Ritz bound. -/
theorem Holds.lower (h : G.Holds p) {t : ℝ} {k : ℕ} (hk : k < G.r) (H : G.Dom 0 t 1) : t < mu p 0 k := by
  obtain ⟨ι, _, x, V, hx, h⟩ := h
  --> ι : Type;  w✝ : Fintype ι;  x : ι → ℝ;  V : ℕ → ι → ℝ;  hx : Rep p x;  h : G.At x V
  by_contra! hc
  --> hc : mu p 0 k ≤ t  ⊢ False
  have ht := (mu_nonneg ..).trans hc
  --> ht : 0 ≤ t
  obtain ⟨c, ⟨a, ha, h0⟩, h1⟩ := exists_rel (range G.r) _ (((hx.mu_le_iff ht k).1 hc).trans_lt (by simpa)) V
  --> c : ℕ → ℝ;  h1 : ∀ b ∈ {i | t < x i}, ∑ i ∈ range G.r, c i * V i b = 0;  a : ℕ;  ha : a ∈ range G.r
  --> h0 : c a ≠ 0
  have h2 : ∑ i, (x i - t) * comb G.r c V i ^ 2 ≤ 0 := sum_nonpos fun i _ => by
    --> i : ι;  x✝ : i ∈ univ  ⊢ (x i - t) * comb G.r c V i ^ 2 ≤ 0
    by_cases h : t < x i
    --> h : t < x i
    · simp [comb, h1 i (by simpa)]
    --> h : ¬t < x i
    · nlinarith [sq_nonneg (comb G.r c V i)]
  have h3 : 0 < ∑ a ∈ range G.r, c a ^ 2 := sum_pos' (fun _ _ => by positivity) ⟨a, ha, by positivity⟩
  linarith [abs_le.1 (h.quad H c (by simp))]

theorem tangent (v : ι → ℝ) (n : ℕ) {t : ℝ} (ht : 0 ≤ t) :
    (n + 1) * t ^ n * |mo x 1 v v| - n * t ^ (n + 1) * mo x 0 v v ≤ mo (|x ·|) (n + 1) v v := by
  unfold mo; grw [abs_sum_le_sum_abs]
  --> ⊢ (↑n + 1) * t ^ n * ∑ i, |x i ^ 1 * (v i * v i)| - ↑n * t ^ (n + 1) * ∑ i, x i ^ 0 * (v i * v i) ≤ ∑ i, (fun x_1 => |x x_1|) i ^ (n + 1) * (v i * v i)
  simp only [mul_sum, ← sum_sub_distrib, abs_mul (x _), abs_mul_self, pow_one]
  --> ⊢ ∑ x_1, ((↑n + 1) * t ^ n * (|x x_1| * (v x_1 * v x_1)) - ↑n * t ^ (n + 1) * (x x_1 ^ 0 * (v x_1 * v x_1))) ≤ ∑ x_1, |x x_1| ^ (n + 1) * (v x_1 * v x_1)
  gcongr with i
  --> i : ι;  a✝ : i ∈ univ
  --> ⊢ (↑n + 1) * t ^ n * (|x i| * (v i * v i)) - ↑n * t ^ (n + 1) * (x i ^ 0 * (v i * v i)) ≤ |x i| ^ (n + 1) * (v i * v i)
  have := pow_add_mul_le_add_pow (b := |x i| - t) ht (by linarith [abs_nonneg (x i)]) (n + 1)
  --> this : t ^ (n + 1) + ↑(n + 1) * t ^ (n + 1 - 1) * (|x i| - t) ≤ (t + (|x i| - t)) ^ (n + 1)
  simp at this
  --> this : t ^ (n + 1) + (↑n + 1) * t ^ n * (|x i| - t) ≤ |x i| ^ (n + 1)
  linear_combination mul_le_mul_of_nonneg_right this (mul_self_nonneg (v i))

theorem frob {α β : Type} (A : Finset α) (B : Finset β) (s : α → ℝ) (V : α → β → ℝ) :
    ∑ i ∈ B, ∑ j ∈ B, (∑ a ∈ A, s a * (V a i * V a j)) ^ 2 =
      ∑ a ∈ A, s a * ∑ b ∈ A, s b * (∑ i ∈ B, V a i * V b i) ^ 2 := by
  simp only [sq, sum_mul_sum]; simp only [mul_sum, sum_comm (s := B) (t := A)]; congr! 4; /-> x✝³ : α;  a✝³ : x✝³ ∈ A;  x✝² : α;  a✝² : x✝² ∈ A;  x✝¹ : β;  a✝¹ : x✝¹ ∈ B;  x✝ : β;  a✝ : x✝ ∈ B  ⊢ s x✝³ * (V x✝³ x✝¹ * V x✝³ x✝) * (s x✝² * (V x✝² x✝¹ * V x✝² x✝)) = s x✝³ * (s x✝² * (V x✝³ x✝¹ * V x✝² x✝¹ * (V x✝³ x✝ * V x✝² x✝))) -/ ring

theorem peierls (A : Finset ℕ) (s : ℕ → ℝ) (V : ℕ → ι → ℝ) (n : ℕ) :
    ∑ a ∈ A, s a * (2 * mo (|x ·|) n (V a) (V a) - ∑ b ∈ A, s b * mo x 0 (V a) (V b) ^ 2) ≤ ∑ i, x i ^ (n * 2) := by
  simp only [mul_sub, sum_sub_distrib, mo, pow_zero, one_mul, ← frob]
  --> ⊢ ∑ x_1 ∈ A, s x_1 * (2 * ∑ x_2, |x x_2| ^ n * (V x_1 x_2 * V x_1 x_2)) - ∑ i, ∑ j, (∑ a ∈ A, s a * (V a i * V a j)) ^ 2 ≤ ∑ i, x i ^ (n * 2)
  simp only [mul_sum]; rw [sum_comm, ← sum_sub_distrib]; gcongr with i hi
  --> i : ι;  hi : i ∈ univ
  --> ⊢ ∑ x_1 ∈ A, s x_1 * (2 * (|x i| ^ n * (V x_1 i * V x_1 i))) - … ≤ x i ^ (n * 2)
  grw [← single_le_sum (fun _ _ => sq_nonneg _) hi]
  --> ⊢ … - (∑ a ∈ A, s a * (V a i * V a i)) ^ 2 ≤ x i ^ (n * 2)
  simp only [mul_left_comm (s _) 2, mul_left_comm (s _) (_ ^ n), ← mul_sum]
  --> ⊢ 2 * (|x i| ^ n * ∑ i_1 ∈ A, s i_1 * (V i_1 i * V i_1 i)) - … ≤ x i ^ (n * 2)
  rw [pow_mul, ← sq_abs (x i ^ n), abs_pow]
  --> ⊢ … ≤ (|x i| ^ n) ^ 2
  linarith [sq_nonneg (|x i| ^ n - ∑ a ∈ A, s a * (V a i * V a i))]

theorem At.compl (h : G.At x V) (hx : Rep p x) {n : ℕ} {γ : ℝ} (hγ : 0 ≤ γ)
    (H : p ((n + 1) * 2) < γ ^ ((n + 1) * 2) + G.base n) (y : ι → ℝ) (hy : ∀ a < G.r, mo x 0 y (V a) = 0) :
    mo x 1 y y ≤ γ * mo x 0 y y := by
  by_cases y0 : y = 0
  --> y0 : y = 0
  · simp [mo, y0]
  --> y0 : ¬y = 0
  have hp : 0 < mo x 0 y y := by simpa [mo, dotProduct] using Matrix.dotProduct_self_star_pos_iff.2 y0
  contrapose! H
  --> H : γ * mo x 0 y y < mo x 1 y y  ⊢ γ ^ ((n + 1) * 2) + G.base n ≤ p ((n + 1) * 2)
  have := peierls (x := x) (range (G.r + 1)) (fun a => if a < G.r then |G.th a| ^ (n + 1) else γ ^ (n + 1) / mo x 0 y y)
    (fun a => if a < G.r then V a else y) (n + 1)
  --> this : ∑ a ∈ range (G.r + 1), (if a < G.r then |G.th a| ^ (n + 1) else γ ^ (n + 1) / mo x 0 y y) * (2 * mo (fun x_1 => |x x_1|) (n + 1) (if a < G.r then V a else y) (if a < G.r then V a else y) - ∑ b ∈ range (G.r + 1), (if b < G.r then |G.th b| ^ (n + 1) else γ ^ (n + 1) / mo x 0 y y) * mo x 0 (if a < G.r then V a else y) (if b < G.r then V b else y) ^ 2) ≤ ∑ i, x i ^ ((n + 1) * 2)
  rw [hx _ (by omega)] at this
  --> this : … ≤ p ((n + 1) * 2)
  refine le_trans ?_ this
  --> ⊢ γ ^ ((n + 1) * 2) + G.base n ≤ ∑ a ∈ range (G.r + 1), (if a < G.r then |G.th a| ^ (n + 1) else γ ^ (n + 1) / mo x 0 y y) * (2 * mo (fun x_1 => |x x_1|) (n + 1) (if a < G.r then V a else y) (if a < G.r then V a else y) - ∑ b ∈ range (G.r + 1), (if b < G.r then |G.th b| ^ (n + 1) else γ ^ (n + 1) / mo x 0 y y) * mo x 0 (if a < G.r then V a else y) (if b < G.r then V b else y) ^ 2)
  simp +contextual only [sum_range_succ, ← mem_range, notMem_range_self, if_true, if_false, mo_comm _ (V _) y,
    fun a h => hy a (mem_range.1 h), zero_pow two_ne_zero, mul_zero, add_zero, sum_const_zero]
  --> ⊢ γ ^ ((n + 1) * 2) + G.base n ≤ ∑ x_1 ∈ range G.r, |G.th x_1| ^ (n + 1) * (2 * mo (fun x_2 => |x x_2|) (n + 1) (V x_1) (V x_1) - ∑ x_2 ∈ range G.r, |G.th x_2| ^ (n + 1) * mo x 0 (V x_1) (V x_2) ^ 2) + γ ^ (n + 1) / mo x 0 y y * (2 * mo (fun x_1 => |x x_1|) (n + 1) y y - (0 + γ ^ (n + 1) / mo x 0 y y * mo x 0 y y ^ 2))
  rw [add_comm, base]; gcongr ∑ a ∈ _, _ * (2 * ?_ - ∑ b ∈ _, _ * ?_) + ?_ with a ha b hb
  --> a : ℕ;  ha : a ∈ range G.r
  --> ⊢ |G.th a| ^ n * (|G.th a| * (1 - (2 * ↑n + 1) * G.t0 a a) - (↑n + 1) * G.t1 a a) ≤ mo (fun x_1 => |x x_1|) (n + 1) (V a) (V a)
  · have := h.1 a (mem_range.1 ha) a (mem_range.1 ha)
    --> this : G.Near a a (mo x 0 (V a) (V a)) (mo x 1 (V a) (V a))
    simp only [Near, G.diag, if_true] at this
    --> this : |mo x 0 (V a) (V a) - 1| ≤ G.t0 a a ∧ |mo x 1 (V a) (V a) - G.th a * mo x 0 (V a) (V a)| ≤ G.t1 a a
    grw [← tangent _ n (abs_nonneg (G.th a)), show mo x 0 (V a) (V a) ≤ 1 + G.t0 a a by grind,
      ← show |G.th a * mo x 0 (V a) (V a)| - G.t1 a a ≤ |mo x 1 (V a) (V a)| by grind, abs_mul,
      ← show 1 - G.t0 a a ≤ |mo x 0 (V a) (V a)| by grind]
    --> ⊢ … ≤ (↑n + 1) * |G.th a| ^ n * (|G.th a| * (1 - G.t0 a a) - G.t1 a a) - ↑n * |G.th a| ^ (n + 1) * (1 + G.t0 a a)
    apply le_of_eq; /-> ⊢ |G.th a| ^ n * (|G.th a| * (1 - (2 * ↑n + 1) * G.t0 a a) - (↑n + 1) * G.t1 a a) = (↑n + 1) * |G.th a| ^ n * (|G.th a| * (1 - G.t0 a a) - G.t1 a a) - ↑n * |G.th a| ^ (n + 1) * (1 + G.t0 a a) -/ ring
  --> a : ℕ;  ha : a ∈ range G.r;  b : ℕ;  hb : b ∈ range G.r
  --> ⊢ mo x 0 (V a) (V b) ^ 2 ≤ ((if a = b then 1 else 0) + G.t0 a b) ^ 2
  · have := (h.1 a (mem_range.1 ha) b (mem_range.1 hb)).1
    --> this : |mo x 0 (V a) (V b) - if a = b then 1 else 0| ≤ G.t0 a b
    apply sq_le_sq.2; /-> ⊢ |mo x 0 (V a) (V b)| ≤ |(if a = b then 1 else 0) + G.t0 a b| -/ grind
  --> ⊢ γ ^ ((n + 1) * 2) ≤ …
  · grw [← tangent _ n hγ, ← le_abs_self, ← H.le]
    --> ⊢ γ ^ ((n + 1) * 2) ≤ γ ^ (n + 1) / mo x 0 y y * (2 * ((↑n + 1) * γ ^ n * (γ * mo x 0 y y) - ↑n * γ ^ (n + 1) * mo x 0 y y) - …)
    field_simp; ring_nf; /-> ⊢ γ ^ 2 * γ ^ (n * 2) * mo x 0 y y ≤ γ ^ 2 * γ ^ (n * 2) * mo x 0 y y -/ rfl

/-- An upper bound, of second order in the residuals, given a bound on an even power sum. -/
theorem Holds.upper (h : G.Holds p) {n k : ℕ} {γ t : ℝ} (hγ : 0 ≤ γ) (ht : γ < t)
    (H : p ((n + 1) * 2) < γ ^ ((n + 1) * 2) + G.base n) (hθ : ∀ a < G.r, a < k ∨ G.th a < t)
    (H2 : G.Dom k t ((∑ b ∈ range G.r, if b < k then 0 else G.w b / (t - G.th b)) / (t - γ) - 1)) :
    mu p 0 k ≤ t := by
  classical
  obtain ⟨ι, _, x, V, hx, h⟩ := h
  --> ι : Type;  w✝ : Fintype ι;  x : ι → ℝ;  V : ℕ → ι → ℝ;  hx : Rep p x;  h : G.At x V
  have t0 := hγ.trans ht.le
  --> t0 : 0 ≤ t
  rw [hx.mu_le_iff t0]; by_contra! hc
  --> hc : k < #{i | t < x i}  ⊢ False
  obtain ⟨y, c, hz, c0, hy⟩ : ∃ (y : ι → ℝ) (c : ℕ → ℝ), 0 < ∑ i, (x i - t) * (y i + comb G.r c V i) ^ 2 ∧
      (∀ a < k, c a = 0) ∧ ∀ a < G.r, mo x 0 y (V a) = 0 := by
    choose C hC using fun j => exists_proj (x := x) G.r V (Pi.single j 1)
    --> C : ι → ℕ → ℝ
    --> hC : ∀ (j : ι), ∀ b < G.r, mo x 0 (Pi.single j 1) (V b) = mo x 0 (comb G.r (C j) V) (V b)
    obtain ⟨z, ⟨i, hi, h0⟩, h1⟩ := exists_rel {i | t < x i} (range k) (by simpa) C
    --> z : ι → ℝ;  h1 : ∀ b ∈ range k, ∑ i with t < x i, z i * C i b = 0;  i : ι;  hi : i ∈ {i | t < x i}
    --> h0 : z i ≠ 0
    let c a := ∑ i with t < x i, z i * C i a
    refine ⟨fun i => (if t < x i then z i else 0) - comb G.r c V i, c, ?_, by simpa using h1, fun a ha => ?_⟩
    --> ⊢ 0 < ∑ i, (x i - t) * ((fun i => (if t < x i then z i else 0) - comb G.r c V i) i + comb G.r c V i) ^ 2
    · refine sum_pos' (fun i _ => ?_) ⟨i, by simp_all [sq_pos_iff]⟩
      --> hi : i✝ ∈ {i | t < x i};  h0 : z i✝ ≠ 0;  x✝ : i ∈ univ
      --> ⊢ 0 ≤ (x i - t) * ((fun i => (if t < x i then z i else 0) - comb G.r c V i) i + comb G.r c V i) ^ 2
      by_cases h : t < x i <;> simp [h, sq_nonneg]
    --> a : ℕ;  ha : a < G.r  ⊢ mo x 0 (fun i => (if t < x i then z i else 0) - comb G.r c V i) (V a) = 0
    · have this (j) : V a j = ∑ i, comb G.r (C j) V i * V a i := by simpa [mo, Pi.single_apply] using hC j a ha
      simp only [mo, pow_zero, one_mul, sub_mul, sum_sub_distrib, ite_mul, zero_mul, ← sum_filter, sub_eq_zero]
      --> ⊢ ∑ a_1 with t < x a_1, z a_1 * V a a_1 = ∑ x, comb G.r c V x * V a x
      conv_lhs => enter [2, j]; rw [this]
      --> ⊢ ∑ j with t < x j, z j * ∑ i, comb G.r (C j) V i * V a i = ∑ x, comb G.r c V x * V a x
      simp only [comb, c, sum_mul, mul_sum, mul_assoc]
      --> ⊢ ∑ x with t < x x, ∑ x_1, ∑ i ∈ range G.r, z x * (C x i * (V i x_1 * V a x_1)) = ∑ x_1, ∑ x_2 ∈ range G.r, ∑ x with t < x x, z x * (C x x_2 * (V x_2 x_1 * V a x_1))
      rw [sum_comm]; congr! 1; /-> a✝ : x✝ ∈ univ  ⊢ ∑ x with t < x x, ∑ i ∈ range G.r, z x * (C x i * (V i x✝ * V a x✝)) = ∑ x_1 ∈ range G.r, ∑ x with t < x x, z x * (C x x_1 * (V x_1 x✝ * V a x✝)) -/ exact sum_comm
  have h1 := h.compl hx hγ H y hy
  --> h1 : mo x 1 y y ≤ γ * mo x 0 y y
  have h2 := (abs_le.1 (h.quad H2 c c0)).2
  --> h2 : ∑ i, (x i - t) * comb G.r c V i ^ 2 - ∑ a ∈ range G.r, (G.th a - t) * c a ^ 2 ≤ ((∑ b ∈ range G.r, if b < k then 0 else G.w b / (t - G.th b)) / (t - γ) - 1) * ∑ a ∈ range G.r, (G.th a - t) * c a ^ 2 - 1e-20 * ∑ a ∈ range G.r, c a ^ 2
  have h3 : 0 ≤ ∑ a ∈ range G.r, c a ^ 2 := by positivity
  set S := ∑ b ∈ range G.r, if b < k then 0 else G.w b / (t - G.th b)
  simp only [← neg_sub t (G.th _), neg_mul, sum_neg_distrib] at h2
  --> h2 : ∑ i, (x i - t) * comb G.r c V i ^ 2 - -∑ x ∈ range G.r, (t - G.th x) * c x ^ 2 ≤ (S / (t - γ) - 1) * -∑ x ∈ range G.r, (t - G.th x) * c x ^ 2 - 1e-20 * ∑ a ∈ range G.r, c a ^ 2
  set ρ := comb G.r c fun a i => (x i - G.th a) * V a i
  set D := ∑ a ∈ range G.r, (t - G.th a) * c a ^ 2
  have d0 : ∀ a ∈ range G.r, 0 ≤ (t - G.th a) * c a ^ 2 := fun a ha => by
    --> a : ℕ;  ha : a ∈ range G.r  ⊢ 0 ≤ (t - G.th a) * c a ^ 2
    rcases hθ a (mem_range.1 ha) with h | h <;> simp [c0, h, sq_nonneg]
  have d1 : ∀ a ∈ range G.r, ¬ a < k → 0 < t - G.th a := fun a ha h =>
    sub_pos.2 ((hθ a (mem_range.1 ha)).resolve_left h)
  have h4 : ∑ i, ρ i ^ 2 ≤ D * S := by
    trans ∑ i, D * ∑ a ∈ range G.r, if a < k then 0 else ((x i - G.th a) * V a i) ^ 2 / (t - G.th a)
    --> ⊢ ∑ i, ρ i ^ 2 ≤ ∑ i, D * ∑ a ∈ range G.r, if a < k then 0 else ((x i - G.th a) * V a i) ^ 2 / (t - G.th a)
    · refine sum_le_sum fun i _ => sum_sq_le_sum_mul_sum_of_sq_le_mul _ d0 (fun a ha => ?_) fun a ha => ?_
      --> i : ι;  x✝ : i ∈ univ;  a : ℕ;  ha : a ∈ range G.r
      --> ⊢ 0 ≤ if a < k then 0 else ((x i - G.th a) * V a i) ^ 2 / (t - G.th a)
      all_goals split_ifs with h; simp [c0, h]; have := d1 a ha h
      --> h : ¬a < k;  this : 0 < t - G.th a  ⊢ 0 ≤ ((x i - G.th a) * V a i) ^ 2 / (t - G.th a)
      · positivity
      --> h : ¬a < k;  this : 0 < t - G.th a
      --> ⊢ (c a * (fun a i => (x i - G.th a) * V a i) a i) ^ 2 ≤ (t - G.th a) * c a ^ 2 * (((x i - G.th a) * V a i) ^ 2 / (t - G.th a))
      · field_simp; /-> ⊢ c a ^ 2 * (x i - G.th a) ^ 2 * V a i ^ 2 ≤ c a ^ 2 * (x i - G.th a) ^ 2 * V a i ^ 2 -/ rfl
    --> ⊢ (∑ i, D * ∑ a ∈ range G.r, if a < k then 0 else ((x i - G.th a) * V a i) ^ 2 / (t - G.th a)) ≤ D * S
    · rw [← mul_sum, sum_comm]
      --> ⊢ (D * ∑ y ∈ range G.r, ∑ x_1, if y < k then 0 else ((x x_1 - G.th y) * V y x_1) ^ 2 / (t - G.th y)) ≤ D * S
      refine mul_le_mul_of_nonneg_left (sum_le_sum fun a ha => ?_) (sum_nonneg d0)
      --> a : ℕ;  ha : a ∈ range G.r
      --> ⊢ (∑ x_1, if a < k then 0 else ((x x_1 - G.th a) * V a x_1) ^ 2 / (t - G.th a)) ≤ if a < k then 0 else G.w a / (t - G.th a)
      split_ifs with hk; /-> hk : a < k  ⊢ ∑ x, 0 ≤ 0 -/ simp
      --> hk : ¬a < k  ⊢ ∑ x_1, ((x x_1 - G.th a) * V a x_1) ^ 2 / (t - G.th a) ≤ G.w a / (t - G.th a)
      have := d1 a ha hk
      --> this : 0 < t - G.th a
      grw [← sum_div, h.2 a (mem_range.1 ha)]
  have h5 : mo x 0 (comb G.r (fun a => c a * (G.th a - t)) V) y = 0 := by
    rw [mo_comb]; /-> ⊢ ∑ a ∈ range G.r, c a * (G.th a - t) * mo x 0 y (V a) = 0 -/ exact sum_eq_zero fun a ha => by simp [hy a (mem_range.1 ha)]
  have tp := sub_pos.2 ht
  --> tp : 0 < t - γ
  have h6 : ∑ i, (x i - t) * (y i + comb G.r c V i) ^ 2 ≤ ∑ i, (x i - t) * comb G.r c V i ^ 2 +
      (mo x 1 y y - γ * mo x 0 y y) + (∑ i, ρ i ^ 2) / (t - γ) +
      2 * mo x 0 (comb G.r (fun a => c a * (G.th a - t)) V) y := by
    simp only [mo, mul_sum, sum_div, ← sum_sub_distrib, ← sum_add_distrib]
    --> ⊢ … ≤ ∑ x_1, ((x x_1 - t) * comb G.r c V x_1 ^ 2 + (x x_1 ^ 1 * (y x_1 * y x_1) - γ * (x x_1 ^ 0 * (y x_1 * y x_1))) + ρ x_1 ^ 2 / (t - γ) + 2 * (x x_1 ^ 0 * (comb G.r (fun a => c a * (G.th a - t)) V x_1 * y x_1)))
    gcongr with i
    --> i : ι;  a✝ : i ∈ univ
    --> ⊢ … ≤ (x i - t) * comb G.r c V i ^ 2 + (x i ^ 1 * (y i * y i) - γ * (x i ^ 0 * (y i * y i))) + ρ i ^ 2 / (t - γ) + 2 * (x i ^ 0 * (comb G.r (fun a => c a * (G.th a - t)) V i * y i))
    have : comb G.r (fun a => c a * (G.th a - t)) V i = (x i - t) * comb G.r c V i - ρ i := by
      simp only [ρ, comb, mul_sum, ← sum_sub_distrib]; congr! 1; /-> a✝ : x✝ ∈ range G.r  ⊢ c x✝ * (G.th x✝ - t) * V x✝ i = (x i - t) * (c x✝ * V x✝ i) - c x✝ * ((x i - G.th x✝) * V x✝ i) -/ ring
    rw [this]; field_simp; /-> ⊢ … * (t - γ) ≤ ((x i - t) * comb G.r c V i ^ 2 + y i ^ 2 * (x i - γ)) * (t - γ) + ρ i ^ 2 + y i * (t - γ) * 2 * ((x i - t) * comb G.r c V i - ρ i) -/ linarith [sq_nonneg (ρ i - (t - γ) * y i)]
  grw [h4, h5] at h6
  --> h6 : … ≤ … + D * S / (t - γ) + 2 * 0
  linarith [show D * S / (t - γ) = S / (t - γ) * D by ring]
end Claim

open Matrix in
theorem diag [DecidableEq ι] {E : Matrix ι ι ℝ} (hE : E.IsSymm) : ∃ (x : ι → ℝ) (U : (ι → ℝ) → ι → ℝ),
    (∀ n, ∑ i, x i ^ n = (E ^ n).trace) ∧ ∀ k u v, mo x k (U u) (U v) = u ⬝ᵥ (E ^ k) *ᵥ v := by
  have h : E.IsHermitian := hE
  have e (k : ℕ) := congrArg (· ^ k) h.spectral_theorem
  --> e : ∀ (k : ℕ), E ^ k = ((Unitary.conjStarAlgAut ℝ (Matrix ι ι ℝ)) h.eigenvectorUnitary) (diagonal (RCLike.ofReal ∘ h.eigenvalues)) ^ k
  simp only [← map_pow, diagonal_pow] at e
  --> e : ∀ (k : ℕ), E ^ k = … (diagonal (RCLike.ofReal ∘ h.eigenvalues ^ k))
  refine ⟨h.eigenvalues, (· ᵥ* h.eigenvectorUnitary.1), fun n => ?_, fun k u v => ?_⟩
  --> n : ℕ  ⊢ ∑ i, h.eigenvalues i ^ n = (E ^ n).trace
  · rw [e, Unitary.conjStarAlgAut_apply, trace_mul_cycle]; /-> ⊢ ∑ i, h.eigenvalues i ^ n = (star ↑h.eigenvectorUnitary * ↑h.eigenvectorUnitary * diagonal (RCLike.ofReal ∘ h.eigenvalues ^ n)).trace -/ simp
  --> k : ℕ;  u v : ι → ℝ
  --> ⊢ mo h.eigenvalues k ((fun x => x ᵥ* ↑h.eigenvectorUnitary) u) ((fun x => x ᵥ* ↑h.eigenvectorUnitary) v) = u ⬝ᵥ E ^ k *ᵥ v
  · rw [e, Unitary.conjStarAlgAut_apply, ← mulVec_mulVec, ← mulVec_mulVec, dotProduct_mulVec]
    --> ⊢ … = u ᵥ* ↑h.eigenvectorUnitary ⬝ᵥ diagonal (RCLike.ofReal ∘ h.eigenvalues ^ k) *ᵥ star ↑h.eigenvectorUnitary *ᵥ v
    simp [mo, dotProduct, mulVec_diagonal, star_eq_conjTranspose, mulVec_transpose, mul_left_comm]

theorem le_of_pow_le {a b C : ℝ} (hb : 0 ≤ b) (h : ∀ n, 0 < n → a ^ (2 * n) ≤ C * b ^ (2 * n)) : a ≤ b := by
  by_contra! hc
  --> hc : b < a  ⊢ False
  have ha := hb.trans_lt hc
  --> ha : 0 < a
  have := (tendsto_pow_atTop_nhds_zero_of_lt_one (sq_nonneg (b / a)) (by field_simp; gcongr)).const_mul C
  --> this : Filter.Tendsto (fun x => C * ((b / a) ^ 2) ^ x) Filter.atTop (nhds (C * 0))
  have := ge_of_tendsto (b := 1) this (Filter.eventually_atTop.2 ⟨1, fun n hn => by
    --> n : ℕ;  hn : 1 ≤ n  ⊢ 1 ≤ C * ((b / a) ^ 2) ^ n
    rw [← pow_mul, div_pow, ← mul_div_assoc, one_le_div (by positivity)]; /-> ⊢ a ^ (2 * n) ≤ C * b ^ (2 * n) -/ exact h n hn⟩)
  --> this : 1 ≤ C * 0
  linarith

/-- If the odd power sums are nonnegative, the spectral radius is attained on the positive side. -/
theorem IsSpec.perron (h : IsSpec p) (H : ∀ n, 0 < n → 0 ≤ p n) : mu p 1 0 ≤ mu p 0 0 := by
  obtain ⟨ι, _, x, hx⟩ := h
  --> ι : Type;  w✝ : Fintype ι;  x : ι → ℝ;  hx : Rep p x
  rcases (mu_nonneg p 1 0).eq_or_lt with e | e
  --> e : 0 = mu p 1 0
  · exact e ▸ mu_nonneg ..
  --> e : 0 < mu p 1 0
  refine le_of_pow_le (C := Fintype.card ι * mu p 0 0 / mu p 1 0) (mu_nonneg ..) fun n _ => ?_
  --> n : ℕ;  x✝ : 0 < n
  --> ⊢ mu p 1 0 ^ (2 * n) ≤ ↑(Fintype.card ι) * mu p 0 0 / mu p 1 0 * mu p 0 0 ^ (2 * n)
  have h1 := hx.side 1 1 (· ^ (2 * n + 1)) (by simp) fun z h _ => by positivity
  --> h1 : ∑ k ∈ range 1, mu p 1 k ^ (2 * n + 1) ≤ ∑ i, max ((-1) ^ 1 * x i) 0 ^ (2 * n + 1)
  have h2 : ∑ i, (max (-x i) 0 ^ (2 * n + 1) + x i ^ (2 * n + 1)) ≤ ∑ i : ι, mu p 0 0 ^ (2 * n + 1) := by
    gcongr with i
    --> i : ι;  a✝ : i ∈ univ  ⊢ max (-x i) 0 ^ (2 * n + 1) + x i ^ (2 * n + 1) ≤ mu p 0 0 ^ (2 * n + 1)
    rcases le_total (x i) 0 with h | h
    --> h : x i ≤ 0
    · simp [h, (odd_two_mul_add_one n).neg_pow, mu_nonneg]
    --> h : 0 ≤ x i
    · simp [h]; /-> ⊢ x i ^ (2 * n + 1) ≤ mu p 0 0 ^ (2 * n + 1) -/ grw [hx.le_mu]
  simp [sum_add_distrib, hx (2 * n + 1)] at h1 h2
  --> h1 : mu p 1 0 ^ (2 * n + 1) ≤ ∑ x_1, max (-x x_1) 0 ^ (2 * n + 1)
  --> h2 : ∑ x_1, max (-x x_1) 0 ^ (2 * n + 1) + p (2 * n + 1) ≤ ↑(Fintype.card ι) * mu p 0 0 ^ (2 * n + 1)
  field_simp; /-> ⊢ mu p 1 0 ^ (2 * n) * mu p 1 0 ≤ ↑(Fintype.card ι) * mu p 0 0 * mu p 0 0 ^ (2 * n) -/ linear_combination h1 + h2 + H (2 * n + 1) (by simp)

theorem taylor {z t : ℝ} (h : |z| ≤ t) (k : ℕ) : |(1 + z) ^ k - (1 + k * z + k * (k - 1) / 2 * z ^ 2)| ≤
    (1 + t) ^ k - (1 + k * t + k * (k - 1) / 2 * t ^ 2) := by
  have t0 := (abs_nonneg z).trans h
  --> t0 : 0 ≤ t
  induction k with
  --> ⊢ |(1 + z) ^ 0 - (1 + ↑0 * z + ↑0 * (↑0 - 1) / 2 * z ^ 2)| ≤ (1 + t) ^ 0 - (1 + ↑0 * t + ↑0 * (↑0 - 1) / 2 * t ^ 2)
  | zero => simp
  | succ k ih =>
    --> ih : |(1 + z) ^ k - (1 + ↑k * z + ↑k * (↑k - 1) / 2 * z ^ 2)| ≤ (1 + t) ^ k - (1 + ↑k * t + ↑k * (↑k - 1) / 2 * t ^ 2)
    --> ⊢ |(1 + z) ^ (k + 1) - (1 + ↑(k + 1) * z + ↑(k + 1) * (↑(k + 1) - 1) / 2 * z ^ 2)| ≤ (1 + t) ^ (k + 1) - (1 + ↑(k + 1) * t + ↑(k + 1) * (↑(k + 1) - 1) / 2 * t ^ 2)
    have k0 : (0 : ℝ) ≤ k * (k - 1) / 2 := by rw [← Nat.cast_choose_two]; /-> ⊢ 0 ≤ ↑(k.choose 2) -/ positivity
    have e (z : ℝ) : (1 + z) ^ (k + 1) - (1 + (k + 1 : ℕ) * z + (k + 1 : ℕ) * ((k + 1 : ℕ) - 1) / 2 * z ^ 2) =
      (1 + z) * ((1 + z) ^ k - (1 + k * z + k * (k - 1) / 2 * z ^ 2)) + k * (k - 1) / 2 * z ^ 3 := by push_cast; /-> ⊢ (1 + z) ^ (k + 1) - (1 + (↑k + 1) * z + (↑k + 1) * (↑k + 1 - 1) / 2 * z ^ 2) = … -/ ring
    grw [e, e, abs_add_le, abs_mul, abs_mul, abs_add_le 1, abs_pow, h, ih, abs_of_nonneg k0, abs_one]

end HC
end
end

section -- A.Net

/-! Two-dimensional networks, with spins on the vertices and bond variables on the edges, and matrix product states. -/
noncomputable section
namespace HC
open Finset
variable {ι κ S B : Type} [Fintype ι] [Fintype κ] [Fintype S] [Fintype B] {n : ℕ}

open Classical in
def ind (P : Prop) : ℝ := if P then 1 else 0
@[simp] theorem ind_true : ind True = 1 := by simp [ind]
@[simp] theorem ind_false : ind False = 0 := by simp [ind]
@[simp] theorem ind_eq_zero {P} : ind P = 0 ↔ ¬P := by simp [ind]
theorem ind_eq (P) [Decidable P] : ind P = if P then 1 else 0 := by simp [ind]
theorem ind_and (P Q) : ind (P ∧ Q) = ind P * ind Q := by by_cases P <;> simp [*]
theorem prod_ind (P : ι → Prop) : ∏ i, ind (P i) = ind (∀ i, P i) := by classical simp [ind_eq, prod_boole]

def nx : Fin n ≃ Fin n := finRotate n
theorem nx_val (i : Fin n) : (nx i).val = if i.1 + 1 < n then i.1 + 1 else 0 := by
  rcases n with _ | n; /-> i : Fin 0  ⊢ ↑(nx i) = if ↑i + 1 < 0 then ↑i + 1 else 0 -/ exact i.elim0
  --> i : Fin (n + 1)  ⊢ ↑(nx i) = if ↑i + 1 < n + 1 then ↑i + 1 else 0
  rw [nx, coe_finRotate]; /-> ⊢ (if i = Fin.last n then 0 else ↑i + 1) = if ↑i + 1 < n + 1 then ↑i + 1 else 0 -/ grind

def cyc (M : Fin n → ι → ι → ℝ) : ℝ := ∑ s : Fin n → ι, ∏ i, M i (s i) (s (nx i))
def tr (M : ι → ι → ℝ) (n : ℕ) : ℝ := cyc fun _ : Fin n => M
def mom (M : ι → ι → ℝ) (v : ι → ℝ) (n : ℕ) : ℝ :=
  ∑ s : Fin (n + 1) → ι, (∏ i : Fin n, M (s i.castSucc) (s i.succ)) * (v (s 0) * v (s (.last n)))

theorem sum_path [DecidableEq ι] (M : Fin n → Matrix ι ι ℝ) (f : ι → ι → ℝ) :
    ∑ s : Fin (n + 1) → ι, (∏ i : Fin n, M i (s i.castSucc) (s i.succ)) * f (s 0) (s (.last n)) =
      ∑ a, ∑ b, (List.ofFn M).prod a b * f a b := by
  induction n generalizing f <;> rw [← (Fin.consEquiv _).sum_comp, Fintype.sum_prod_type]
  --> M : Fin 0 → Matrix ι ι ℝ
  --> ⊢ ∑ x, ∑ y, (∏ i, M i ((Fin.consEquiv fun i => ι) (x, y) i.castSucc) ((Fin.consEquiv fun i => ι) (x, y) i.succ)) * f ((Fin.consEquiv fun i => ι) (x, y) 0) ((Fin.consEquiv fun i => ι) (x, y) (Fin.last 0)) = …
  · simp [Matrix.one_apply]
  --> a✝ : ∀ (M : Fin n✝ → Matrix ι ι ℝ) (f : ι → ι → ℝ), ∑ s, (∏ i, M i (s i.castSucc) (s i.succ)) * f (s 0) (s (Fin.last n✝)) = ∑ a, ∑ b, (List.ofFn M).prod a b * f a b
  --> M : Fin (n✝ + 1) → Matrix ι ι ℝ
  --> ⊢ ∑ x, ∑ y, (∏ i, M i ((Fin.consEquiv fun i => ι) (x, y) i.castSucc) ((Fin.consEquiv fun i => ι) (x, y) i.succ)) * f ((Fin.consEquiv fun i => ι) (x, y) 0) ((Fin.consEquiv fun i => ι) (x, y) (Fin.last (n✝ + 1))) = …
  rename_i n ih
  --> ih : ∀ (M : Fin n → Matrix ι ι ℝ) (f : ι → ι → ℝ), ∑ s, (∏ i, M i (s i.castSucc) (s i.succ)) * f (s 0) (s (Fin.last n)) = ∑ a, ∑ b, (List.ofFn M).prod a b * f a b
  --> M : Fin (n + 1) → Matrix ι ι ℝ
  --> ⊢ ∑ x, ∑ y, … * f … ((Fin.consEquiv fun i => ι) (x, y) (Fin.last (n + 1))) = …
  congr! 1 with a
  --> a : ι;  a✝ : a ∈ univ
  --> ⊢ ∑ y, (∏ i, M i ((Fin.consEquiv fun i => ι) (a, y) i.castSucc) ((Fin.consEquiv fun i => ι) (a, y) i.succ)) * f ((Fin.consEquiv fun i => ι) (a, y) 0) ((Fin.consEquiv fun i => ι) (a, y) (Fin.last (n + 1))) = ∑ b, (List.ofFn M).prod a b * f a b
  convert ih (M ·.succ) fun c b => M 0 a c * f a b using 1
  --> ⊢ … = ∑ s, (∏ i, M i.succ (s i.castSucc) (s i.succ)) * (M 0 a (s 0) * f a (s (Fin.last n)))
  · simp [Fin.prod_univ_succ, mul_assoc, mul_left_comm]
  --> ⊢ ∑ b, (List.ofFn M).prod a b * f a b = ∑ a_1, ∑ b, (List.ofFn fun x => M x.succ).prod a_1 b * (M 0 a a_1 * f a b)
  · simp only [List.ofFn_succ, List.prod_cons, Matrix.mul_apply, sum_mul]; rw [sum_comm]; congr! 2; /-> a✝¹ : x✝¹ ∈ univ;  a✝ : x✝ ∈ univ  ⊢ M 0 a x✝¹ * (List.ofFn fun i => M i.succ).prod x✝¹ x✝ * f a x✝ = (List.ofFn fun i => M i.succ).prod x✝¹ x✝ * (M 0 a x✝¹ * f a x✝) -/ ring

theorem cyc_eq [DecidableEq ι] (M : Fin n → Matrix ι ι ℝ) (h : 0 < n) : (List.ofFn M).prod.trace = cyc M := by
  obtain ⟨n, rfl⟩ := Nat.exists_eq_add_one.2 h
  --> M : Fin (n + 1) → Matrix ι ι ℝ;  h : 0 < n + 1
  have := sum_path (M ·.castSucc) fun a b => M (.last n) b a
  --> this : ∑ s, (∏ i, M i.castSucc (s i.castSucc) (s i.succ)) * M (Fin.last n) (s (Fin.last n)) (s 0) = ∑ a, ∑ b, (List.ofFn fun x => M x.castSucc).prod a b * M (Fin.last n) b a
  rw [List.ofFn_succ', List.prod_concat]
  --> ⊢ ((List.ofFn fun i => M i.castSucc).prod * M (Fin.last n)).trace = cyc M
  refine this.symm.trans (sum_congr rfl fun s _ => ?_)
  --> s : Fin (n + 1) → ι;  x✝ : s ∈ univ
  --> ⊢ (∏ i, M i.castSucc (s i.castSucc) (s i.succ)) * M (Fin.last n) (s (Fin.last n)) (s 0) = ∏ i, M i (s i) (s (nx i))
  simp [Fin.prod_univ_castSucc, nx]

theorem tr_eq [DecidableEq ι] (M : Matrix ι ι ℝ) (h : 0 < n) : (M ^ n).trace = tr M n :=
  .trans (by simp) (cyc_eq _ h)

def app (M : ι → ι → ℝ) (v : ι → ℝ) (j : ι) : ℝ := ∑ i, M i j * v i

theorem diag' {M : ι → ι → ℝ} (h : ∀ i j, M j i = M i j) : ∃ (x : ι → ℝ) (U : (ι → ℝ) → ι → ℝ), Rep (tr M) x ∧
    (∀ v k, mom M v k = mo x k (U v) (U v)) ∧ ∀ u v, mo x 0 (U u) (U v) = ∑ i, u i * v i ∧
    mo x 1 (U u) (U v) = ∑ i, u i * app M v i ∧ mo x 2 (U u) (U v) = ∑ i, app M u i * app M v i := by
  classical
  have hs : (Matrix.of M).IsSymm := .ext h
  obtain ⟨x, U, h1, h2⟩ := diag hs
  --> x : ι → ℝ;  U : (ι → ℝ) → ι → ℝ;  h1 : ∀ (n : ℕ), ∑ i, x i ^ n = (Matrix.of M ^ n).trace
  --> h2 : ∀ (k : ℕ) (u v : ι → ℝ), mo x k (U u) (U v) = u ⬝ᵥ (Matrix.of M ^ k).mulVec v
  refine ⟨x, U, fun n hn => (h1 n).trans (tr_eq _ hn), fun v k => ?_, fun u v => ?_⟩
  --> v : ι → ℝ;  k : ℕ  ⊢ mom M v k = mo x k (U v) (U v)
  · refine (sum_path (fun _ => .of M) fun a b => v a * v b).trans ?_
    --> ⊢ ∑ a, ∑ b, (List.ofFn fun x => Matrix.of M).prod a b * (v a * v b) = mo x k (U v) (U v)
    simp [h2, dotProduct, Matrix.mulVec, mul_sum, mul_left_comm]
  --> u v : ι → ℝ
  · rw [h2 2, sq, ← Matrix.mulVec_mulVec, Matrix.dotProduct_mulVec, ← Matrix.mulVec_transpose]
    --> ⊢ mo x 0 (U u) (U v) = ∑ i, u i * v i ∧ … ∧ (Matrix.of M).transpose.mulVec u ⬝ᵥ (Matrix.of M).mulVec v = ∑ i, app M u i * app M v i
    simp [h2, dotProduct, Matrix.mulVec, app, h, Matrix.one_apply]

theorem Trial.spec {p m} : Trial p m → IsSpec p := fun ⟨_, _, _, _, h, _⟩ => ⟨_, _, _, h⟩
theorem trial_mom {M : ι → ι → ℝ} (h : ∀ i j, M j i = M i j) (v) : Trial (tr M) (mom M v) :=
  let ⟨x, U, h1, h2, _⟩ := diag' h
  ⟨_, _, x, U v, h1, fun _ _ => h2 ..⟩

theorem Claim.of_sym (G : Claim) {M : ι → ι → ℝ} (h : ∀ i j, M j i = M i j) (V : ℕ → ι → ℝ)
    (H : ∀ b < G.r, ∑ i, (app M (V b) i - G.th b * V b i) ^ 2 ≤ G.w b ∧ ∀ a < G.r, G.w b ≤ G.w a →
      G.Near a b (∑ i, V a i * V b i) (∑ i, V a i * app M (V b) i)) :
    G.Holds (tr M) := by
  obtain ⟨x, U, h1, -, h2⟩ := diag' h
  --> x : ι → ℝ;  U : (ι → ℝ) → ι → ℝ;  h1 : Rep (tr M) x
  --> h2 : ∀ (u v : ι → ℝ), mo x 0 (U u) (U v) = ∑ i, u i * v i ∧ mo x 1 (U u) (U v) = ∑ i, u i * app M v i ∧ mo x 2 (U u) (U v) = ∑ i, app M u i * app M v i
  refine ⟨_, _, x, fun a => U (V a), h1, fun a ha b hb => ?_, fun a ha => ?_⟩
  --> a : ℕ;  ha : a < G.r;  b : ℕ;  hb : b < G.r
  --> ⊢ G.Near a b (mo x 0 ((fun a => U (V a)) a) ((fun a => U (V a)) b)) (mo x 1 ((fun a => U (V a)) a) ((fun a => U (V a)) b))
  · wlog hab : G.w b ≤ G.w a generalizing a b
    --> this : ∀ a < G.r, ∀ b < G.r, G.w b ≤ G.w a → G.Near a b (mo x 0 ((fun a => U (V a)) a) ((fun a => U (V a)) b)) (mo x 1 ((fun a => U (V a)) a) ((fun a => U (V a)) b))
    --> hab : ¬G.w b ≤ G.w a
    · simpa only [Near, G.sym b a, mo_comm _ (U (V b)), eq_comm] using this b hb a ha (by linarith)
    --> hab : G.w b ≤ G.w a
    simpa only [h2] using (H b hb).2 a ha hab
  --> a : ℕ;  ha : a < G.r  ⊢ ∑ i, ((x i - G.th a) * (fun a => U (V a)) a i) ^ 2 ≤ G.w a
  · refine le_trans ?_ (H a ha).1
    --> ⊢ ∑ i, ((x i - G.th a) * (fun a => U (V a)) a i) ^ 2 ≤ ∑ i, (app M (V a) i - G.th a * V a i) ^ 2
    obtain ⟨e0, e1, e2⟩ := h2 (V a) (V a)
    --> e0 : mo x 0 (U (V a)) (U (V a)) = ∑ i, V a i * V a i
    --> e1 : mo x 1 (U (V a)) (U (V a)) = ∑ i, V a i * app M (V a) i
    --> e2 : mo x 2 (U (V a)) (U (V a)) = ∑ i, app M (V a) i * app M (V a) i
    have := congr($e2 - 2 * G.th a * $e1 + G.th a ^ 2 * $e0)
    --> this : mo x 2 (U (V a)) (U (V a)) - 2 * G.th a * mo x 1 (U (V a)) (U (V a)) + G.th a ^ 2 * mo x 0 (U (V a)) (U (V a)) = ∑ i, app M (V a) i * app M (V a) i - 2 * G.th a * ∑ i, V a i * app M (V a) i + G.th a ^ 2 * ∑ i, V a i * V a i
    simp only [mo, mul_sum, ← sum_sub_distrib, ← sum_add_distrib] at this
    --> this : ∑ x_1, (x x_1 ^ 2 * (U (V a) x_1 * U (V a) x_1) - 2 * G.th a * (x x_1 ^ 1 * (U (V a) x_1 * U (V a) x_1)) + G.th a ^ 2 * (x x_1 ^ 0 * (U (V a) x_1 * U (V a) x_1))) = ∑ x, (app M (V a) x * app M (V a) x - 2 * G.th a * (V a x * app M (V a) x) + G.th a ^ 2 * (V a x * V a x))
    convert this.le using 2 <;> ring

theorem sum_pair (f : (Fin n → ι × κ) → ℝ) : ∑ s, f s = ∑ a : Fin n → ι, ∑ b : Fin n → κ, f fun i => (a i, b i) := by
  rw [← (Equiv.arrowProdEquivProdArrow ..).symm.sum_comp, Fintype.sum_prod_type]; /-> ⊢ ∑ x, ∑ y, f ((Equiv.arrowProdEquivProdArrow (Fin n) (fun i => ι) fun i => κ).symm (x, y)) = ∑ a, ∑ b, f fun i => (a i, b i) -/ rfl

theorem cyc_inj (e : κ → ι) (he : e.Injective) {M : Fin n → ι → ι → ℝ} {N : Fin n → κ → κ → ℝ}
    (h0 : ∀ i a b, M i a b ≠ 0 → ∃ c, e c = a) (h : ∀ i a b, N i a b = M i (e a) (e b)) : cyc N = cyc M := by
  refine Fintype.sum_of_injective (e ∘ ·) he.comp_left _ _ (fun s hs => ?_) (by simp [h])
  --> s : Fin n → ι;  hs : s ∉ Set.range fun x => e ∘ x  ⊢ ∏ i, M i (s i) (s (nx i)) = 0
  contrapose! hs
  --> hs : ∏ i, M i (s i) (s (nx i)) ≠ 0  ⊢ s ∈ Set.range fun x => e ∘ x
  choose c hc using fun i => h0 _ _ _ (prod_ne_zero_iff.1 hs i (mem_univ i))
  --> c : Fin n → κ;  hc : ∀ (i : Fin n), e (c i) = s i
  exact ⟨c, funext hc⟩

abbrev Conf (S B : Type) (n : ℕ) := (Fin n → S) × (Fin n → B)
abbrev Face (S B : Type) := S → S → S → S → B → B → B → B → ℝ
abbrev Kraus (S B ι : Type) := S → S → B → ι → ι → ℝ
def state (K : Kraus S B ι) (x : Conf S B n) : ℝ := cyc fun i => K (x.1 i) (x.1 (nx i)) (x.2 i)
def row (W : Face S B) (n : ℕ) (x y : Conf S B n) : ℝ :=
  cyc fun i l r => W (x.1 i) (x.1 (nx i)) (y.1 i) (y.1 (nx i)) l (x.2 i) r (y.2 i)
def strip (K : Kraus S B ι) (G : Kraus S B κ) (p q : S × ι × κ) : ℝ :=
  ∑ u, K p.1 q.1 u p.2.1 q.2.1 * G p.1 q.1 u p.2.2 q.2.2

theorem glue (K : Fin n → Kraus S B ι) (G : Fin n → Kraus S B κ) :
    ∑ x : Conf S B n, (cyc fun i => K i (x.1 i) (x.1 (nx i)) (x.2 i)) * (cyc fun i => G i (x.1 i) (x.1 (nx i)) (x.2 i))
      = cyc fun i => strip (K i) (G i) := by
  simp only [cyc, strip, sum_pair, Fintype.sum_prod_type, Fintype.prod_sum, sum_mul_sum, prod_mul_distrib,
    sum_comm (s := (univ : Finset (Fin n → B)))]

theorem tr_strip (K : Kraus S B ι) (G : Kraus S B κ) : tr (strip K G) n = ∑ x : Conf S B n, state K x * state G x :=
  (glue (fun _ => K) fun _ => G).symm

theorem row_sym {W : Face S B} (sg : B → ℝ) (h : ∀ u, sg u ^ 2 = 1)
    (e : ∀ a b c d l dn r u, W c d a b l u r dn = sg l * sg r * W a b c d l dn r u) (x y) : row W n y x = row W n x y := by
  refine sum_congr rfl fun s _ => ?_
  --> s : Fin n → B;  x✝ : s ∈ univ
  --> ⊢ ∏ i, (fun i l r => W (y.1 i) (y.1 (nx i)) (x.1 i) (x.1 (nx i)) l (y.2 i) r (x.2 i)) i (s i) (s (nx i)) = ∏ i, (fun i l r => W (x.1 i) (x.1 (nx i)) (y.1 i) (y.1 (nx i)) l (x.2 i) r (y.2 i)) i (s i) (s (nx i))
  simp only [e (x.1 _), prod_mul_distrib]
  --> ⊢ ((∏ x, sg (s x)) * ∏ x, sg (s (nx x))) * ∏ x_1, W (x.1 x_1) (x.1 (nx x_1)) (y.1 x_1) (y.1 (nx x_1)) (s x_1) (x.2 x_1) (s (nx x_1)) (y.2 x_1) = ∏ x_1, W (x.1 x_1) (x.1 (nx x_1)) (y.1 x_1) (y.1 (nx x_1)) (s x_1) (x.2 x_1) (s (nx x_1)) (y.2 x_1)
  rw [nx.prod_comp fun i => sg (s i)]
  --> ⊢ ((∏ x, sg (s x)) * ∏ i, sg (s i)) * … = …
  simp [← sq, ← prod_pow, h]

/-- A network and a matrix product state for it. -/
structure Mps where
  (nl Q chi : ℕ)
  adj : ℕ → ℕ → Prop
  w : Face ℕ ℕ
  lab : ℕ → ℕ
  F : ℕ → ℕ → ℕ → ℝ
  sg : ℕ → ℝ

def FaceSym (w : Face S ℕ) (sg : ℕ → ℝ) (Q : ℕ) : Prop := ∀ a b c d, ∀ l < Q, ∀ dn < Q, ∀ r < Q, ∀ u < Q,
  w b a d c r dn l u = sg dn * sg u * w a b c d l dn r u ∧ w c d a b l u r dn = sg l * sg r * w a b c d l dn r u

namespace Mps
variable (M : Mps)
structure Good : Prop where
  adj : ∀ s t, M.adj s t ↔ M.adj t s
  lab : ∀ a < M.chi, M.lab a < M.nl
  supp : ∀ a u b, ¬ M.adj (M.lab a) (M.lab b) → M.F a u b = 0
  sg : ∀ u, M.sg u ^ 2 = 1
  F : ∀ a < M.chi, ∀ u < M.Q, ∀ b < M.chi, M.F b u a = M.sg u * M.F a u b
  w : FaceSym M.w M.sg M.Q
def W : Face (Fin M.nl) (Fin M.Q) := fun a b c d l dn r u =>
  ind (M.adj a b ∧ M.adj a c ∧ M.adj b d ∧ M.adj c d) * M.w a b c d l dn r u
abbrev ql : ℕ → ℕ | 0 => 1 | _ => M.Q
def rel (l s t : ℕ) : Prop := if l = 0 then t = s else M.adj t s
def wl (v : ℕ) : Face ℕ ℕ := fun a b c d l dn r u => if v = 0 then ind (dn = u) else M.w a b c d l dn r u
def K (l : ℕ) : Kraus (Fin M.nl) (Fin M.Q) (Fin M.chi × Fin (M.ql l)) := fun s t u i j =>
  ind (M.adj s t ∧ M.rel l s (M.lab i.1) ∧ M.rel l t (M.lab j.1)) *
    ∑ d : Fin M.Q, M.wl l (M.lab i.1) (M.lab j.1) s t i.2 d j.2 u * M.F i.1 d j.1
def Z1 (j : ℕ) : ℕ → ℝ := tr (strip (M.K (j / 2)) (M.K ((j + 1) / 2)))
variable {M}

theorem Good.K_zero (h : M.Good) (s t u i j) :
    M.K 0 s t u i j = ind (M.lab i.1 = s ∧ M.lab j.1 = t) * M.F i.1 u j.1 := by
  classical
  simp [K, rel, wl, ind_eq, Fin.val_inj]
  --> ⊢ (if M.adj ↑s ↑t ∧ M.lab ↑i.1 = ↑s ∧ M.lab ↑j.1 = ↑t then M.F ↑i.1 ↑u ↑j.1 else 0) = if M.lab ↑i.1 = ↑s ∧ M.lab ↑j.1 = ↑t then M.F ↑i.1 ↑u ↑j.1 else 0
  have := h.supp i.1 u j.1; /-> this : ¬M.adj (M.lab ↑i.1) (M.lab ↑j.1) → M.F ↑i.1 ↑u ↑j.1 = 0 -/ grind

theorem Good.strip_sym (h : M.Good) (l k p q) : strip (M.K l) (M.K k) q p = strip (M.K l) (M.K k) p q := by
  have e (l u i j) : M.K l q.1 p.1 u j i = M.sg u * M.K l p.1 q.1 u i j := by
    simp only [K, mul_sum, ind_and, h.adj q.1, wl]
    congr! 1 with d
    --> d : Fin M.Q;  a✝ : d ∈ univ  ⊢ (long)
    rw [h.F _ i.1.2 _ d.2 _ j.1.2, (h.w _ _ p.1 _ _ ?_ _ d.2 _ ?_ _ u.2).1]
    · have := h.sg d; unfold ind; /-> this : M.sg ↑d ^ 2 = 1  ⊢ (long) -/ grind
    --> ⊢ ↑i.2 < M.Q
    all_goals have := i.2.2; have := j.2.2; have := u.2; cases l <;> simp only [ql] at * <;> omega
  simp only [strip, e]; congr! 1 with u
  --> u : Fin M.Q;  a✝ : u ∈ univ
  --> ⊢ M.sg ↑u * M.K l p.1 q.1 u p.2.1 q.2.1 * (M.sg ↑u * M.K k p.1 q.1 u p.2.2 q.2.2) = M.K l p.1 q.1 u p.2.1 q.2.1 * M.K k p.1 q.1 u p.2.2 q.2.2
  rw [mul_mul_mul_comm, ← sq, h.sg, one_mul]

theorem Good.spec (h : M.Good) (j) : IsSpec (M.Z1 j) := (trial_mom (h.strip_sym _ _) 0).spec

theorem Good.row_sym (h : M.Good) : ∀ x y, row M.W n y x = row M.W n x y :=
  HC.row_sym (M.sg ·.1) (fun _ => h.sg _) fun a b c d l dn r u => by
    --> ⊢ M.W c d a b l u r dn = M.sg ↑l * M.sg ↑r * M.W a b c d l dn r u
    simp only [W, (h.w a b c d _ l.2 _ dn.2 _ r.2 _ u.2).2, ind_and, h.adj c a, h.adj d b]; /-> ⊢ ind (M.adj ↑c ↑d) * (ind (M.adj ↑a ↑c) * (ind (M.adj ↑b ↑d) * ind (M.adj ↑a ↑b))) * (M.sg ↑l * M.sg ↑r * M.w ↑a ↑b ↑c ↑d ↑l ↑dn ↑r ↑u) = M.sg ↑l * M.sg ↑r * (ind (M.adj ↑a ↑b) * (ind (M.adj ↑a ↑c) * (ind (M.adj ↑b ↑d) * ind (M.adj ↑c ↑d))) * M.w ↑a ↑b ↑c ↑d ↑l ↑dn ↑r ↑u) -/ ring

theorem Good.push (h : M.Good) : app (row M.W n) (state (M.K 0)) = state (M.K 1) := by
  ext y
  --> y : Conf (Fin M.nl) (Fin M.Q) n  ⊢ app (row M.W n) (state (M.K 0)) y = state (M.K 1) y
  refine (glue (fun i a b dn l r => M.W a b (y.1 i) (y.1 (nx i)) l dn r (y.2 i)) fun _ => M.K 0).trans (.symm ?_)
  --> ⊢ state (M.K 1) y = cyc fun i => strip (fun a b dn l r => M.W a b (y.1 i) (y.1 (nx i)) l dn r (y.2 i)) (M.K 0)
  refine cyc_inj (fun i => (⟨_, h.lab _ i.1.2⟩, i.2, i.1, (0 : Fin 1))) ?_ ?_ ?_
  --> ⊢ Function.Injective fun i => (⟨M.lab ↑i.1, ⋯⟩, i.2, i.1, 0)
  · exact fun i j e => Prod.ext congr($(e).2.2.1) congr($(e).2.1)
  --> ⊢ ∀ (i : Fin n) (a b : Fin M.nl × Fin M.Q × Fin M.chi × Fin 1), strip … (M.K 0) a b ≠ 0 → ∃ c, (⟨M.lab ↑c.1, ⋯⟩, c.2, c.1, 0) = a
  · rintro i ⟨s, l, a, z : Fin 1⟩ b H
    --> i : Fin n;  s : Fin M.nl;  l : Fin M.Q;  a : Fin M.chi;  z : Fin 1
    --> b : Fin M.nl × Fin M.Q × Fin M.chi × Fin 1
    --> H : strip (fun a b dn l r => M.W a b (y.1 i) (y.1 (nx i)) l dn r (y.2 i)) (M.K 0) (s, l, a, z) b ≠ 0
    --> ⊢ ∃ c, (⟨M.lab ↑c.1, ⋯⟩, c.2, c.1, 0) = (s, l, a, z)
    refine ⟨(a, l), Prod.ext (Fin.ext ?_) (by rw [z.eq_zero])⟩
    --> ⊢ ↑(⟨M.lab ↑(a, l).1, ⋯⟩, (a, l).2, (a, l).1, 0).1 = ↑(s, l, a, z).1
    contrapose! H
    --> H : ↑(⟨M.lab ↑(a, l).1, ⋯⟩, (a, l).2, (a, l).1, 0).1 ≠ ↑(s, l, a, z).1
    --> ⊢ strip (fun a b dn l r => M.W a b (y.1 i) (y.1 (nx i)) l dn r (y.2 i)) (M.K 0) (s, l, a, z) b = 0
    simp_all [strip, h.K_zero]
  --> ⊢ ∀ (i : Fin n) (a b : Fin M.chi × Fin (M.ql 1)), M.K 1 (y.1 i) (y.1 (nx i)) (y.2 i) a b = strip … (M.K 0) (⟨M.lab ↑a.1, ⋯⟩, a.2, a.1, 0) (⟨M.lab ↑b.1, ⋯⟩, b.2, b.1, 0)
  · intro i a b
    --> i : Fin n;  a b : Fin M.chi × Fin (M.ql 1)
    simp only [strip, h.K_zero]
    --> ⊢ … = ∑ x, M.W ⟨M.lab ↑a.1, ⋯⟩ ⟨M.lab ↑b.1, ⋯⟩ (y.1 i) (y.1 (nx i)) a.2 x b.2 (y.2 i) * (ind (True ∧ True) * M.F ↑a.1 ↑x ↑b.1)
    by_cases e : M.adj (M.lab a.1) (M.lab b.1) <;> simp [K, W, rel, wl, e, h.supp, mul_sum, ind_and]
    --> e : M.adj (M.lab ↑a.1) (M.lab ↑b.1)  ⊢ (long)
    congr! 1; /-> x✝ : Fin M.Q;  a✝ : x✝ ∈ univ  ⊢ (long) -/ ring

theorem Good.trial (h : M.Good) (n) : Trial (tr (row M.W n)) (M.Z1 · n) := by
  obtain ⟨x, U, h1, -, h2⟩ := diag' (h.row_sym (n := n))
  --> x : Conf (Fin M.nl) (Fin M.Q) n → ℝ
  --> U : (Conf (Fin M.nl) (Fin M.Q) n → ℝ) → Conf (Fin M.nl) (Fin M.Q) n → ℝ;  h1 : Rep (tr (row M.W n)) x
  --> h2 : ∀ (u v : Conf (Fin M.nl) (Fin M.Q) n → ℝ), mo x 0 (U u) (U v) = ∑ i, u i * v i ∧ mo x 1 (U u) (U v) = ∑ i, u i * app (row M.W n) v i ∧ mo x 2 (U u) (U v) = ∑ i, app (row M.W n) u i * app (row M.W n) v i
  refine ⟨_, _, x, U (state (M.K 0)), h1, fun j hj => ?_⟩
  --> j : ℕ;  hj : j < 3  ⊢ (fun x => M.Z1 x n) j = mo x j (U (state (M.K 0))) (U (state (M.K 0)))
  interval_cases j <;> simp only [h2, h.push] <;> exact tr_strip ..

theorem Good.blocked (h : M.Good) {N : ℕ} (hQ : M.Q = 1) (hc : M.chi = M.nl * N) (hl : ∀ a, M.lab a = a / N) :
    M.Z1 0 n = tr (fun p q : Fin M.nl × Fin N × Fin N =>
      M.F (p.2.1 + N * p.1) 0 (q.2.1 + N * q.1) * M.F (p.2.2 + N * p.1) 0 (q.2.2 + N * q.1)) n := by
  let f (s : Fin M.nl) (x : Fin N) : Fin M.chi × Fin 1 := ((finProdFinEquiv (s, x)).cast hc.symm, 0)
  have f1 (s) (x : Fin N) : M.lab (x + N * s) = s := by simp [hl, Nat.add_mul_div_left _ _ x.pos]
  have f2 (s : Fin M.nl) (i : _ × _) (e : M.lab i.1.1 = s) : ∃ x, f s x = i :=
    ⟨(i.1.cast hc).modNat, by ext <;> simp [f, ← e, hl, Nat.mod_add_div]⟩
  refine (cyc_inj (fun p => (p.1, f p.1 p.2.1, f p.1 p.2.2)) (fun p q e => ?_) (fun _ p q H => ?_) fun _ p q => ?_).symm
  --> p q : Fin M.nl × Fin N × Fin N
  --> e : (fun p => (p.1, f p.1 p.2.1, f p.1 p.2.2)) p = (fun p => (p.1, f p.1 p.2.1, f p.1 p.2.2)) q
  --> ⊢ p = q
  · have : f p.1 p.2.1 = f q.1 q.2.1 ∧ f p.1 p.2.2 = f q.1 q.2.2 := ⟨congr($(e).2.1), congr($(e).2.2)⟩
    simp [f] at this; /-> this : (p.1 = q.1 ∧ p.2.1 = q.2.1) ∧ p.1 = q.1 ∧ p.2.2 = q.2.2 -/ grind
  --> x✝ : Fin n;  p q : Fin M.nl × (Fin M.chi × Fin 1) × Fin M.chi × Fin 1
  --> H : strip (M.K (0 / 2)) (M.K ((0 + 1) / 2)) p q ≠ 0  ⊢ ∃ c, (c.1, f c.1 c.2.1, f c.1 c.2.2) = p
  · obtain ⟨u, -, H⟩ := exists_ne_zero_of_sum_ne_zero H
    --> u : Fin M.Q;  H : M.K (0 / 2) p.1 q.1 u p.2.1 q.2.1 * M.K ((0 + 1) / 2) p.1 q.1 u p.2.2 q.2.2 ≠ 0
    replace H : M.K 0 _ _ _ _ _ * M.K 0 _ _ _ _ _ ≠ 0 := H
    --> H : M.K 0 p.1 q.1 u p.2.1 q.2.1 * M.K 0 p.1 q.1 u p.2.2 q.2.2 ≠ 0
    simp [h.K_zero] at H
    --> H : ((M.lab ↑p.2.1.1 = ↑p.1 ∧ M.lab ↑q.2.1.1 = ↑q.1) ∧ ¬M.F ↑p.2.1.1 ↑u ↑q.2.1.1 = 0) ∧ (M.lab ↑p.2.2.1 = ↑p.1 ∧ M.lab ↑q.2.2.1 = ↑q.1) ∧ ¬M.F ↑p.2.2.1 ↑u ↑q.2.2.1 = 0
    obtain ⟨⟨x, hx⟩, y, hy⟩ := And.intro (f2 _ _ H.1.1.1) (f2 _ _ H.2.1.1)
    --> x : Fin N;  hx : f p.1 x = p.2.1;  y : Fin N;  hy : f p.1 y = p.2.2
    exact ⟨(p.1, x, y), Prod.ext rfl (Prod.ext hx hy)⟩
  --> x✝ : Fin n;  p q : Fin M.nl × Fin N × Fin N
  --> ⊢ … = strip (M.K (0 / 2)) (M.K ((0 + 1) / 2)) (p.1, f p.1 p.2.1, f p.1 p.2.2) (q.1, f q.1 q.2.1, f q.1 q.2.2)
  · change _ = strip (M.K 0) (M.K 0) _ _
    --> ⊢ … = strip (M.K 0) (M.K 0) (p.1, f p.1 p.2.1, f p.1 p.2.2) (q.1, f q.1 q.2.1, f q.1 q.2.2)
    have hu (u : Fin M.Q) : u.1 = 0 := by omega
    simp [strip, h.K_zero, f, f1, hu, hQ]
end Mps

variable {a b : ℕ}
def amp (W : Face S B) (s : Fin b → Fin a → S) : ℝ := cyc fun j v v' => row W a (s j, v) (s (nx j), v')
theorem tr_row (W : Face S B) : tr (row W a) b = ∑ s : Fin b → Fin a → S, amp W s := sum_pair _
theorem amp_eq (W : Face S B) (s : Fin b → Fin a → S) : amp W s = ∑ v : Fin b → Fin a → B, ∑ h : Fin b → Fin a → B,
    ∏ j, ∏ i, W (s j i) (s j (nx i)) (s (nx j) i) (s (nx j) (nx i)) (h j i) (v j i) (h j (nx i)) (v (nx j) i) := by
  simp only [amp, row, cyc, Fintype.prod_sum]
theorem sum_swap (f : (Fin a → Fin b → ι) → ℝ) : ∑ s, f s = ∑ s : Fin b → Fin a → ι, f fun i j => s j i :=
  ((Equiv.piComm _).sum_comp f).symm
theorem amp_swap {W : Face S B} (h : ∀ a b c d l dn r u, W a c b d dn l u r = W a b c d l dn r u)
    (s : Fin b → Fin a → S) : amp W (fun i j => s j i) = amp W s := by
  rw [amp_eq, amp_eq, sum_comm, sum_swap]; congr! 1
  --> x✝ : Fin b → Fin a → B;  a✝ : x✝ ∈ univ
  --> ⊢ ∑ x, ∏ j, ∏ i, W (s i j) (s (nx i) j) (s i (nx j)) (s (nx i) (nx j)) ((fun i j => x✝ j i) j i) (x j i) ((fun i j => x✝ j i) j (nx i)) (x (nx j) i) = ∑ h, ∏ j, ∏ i, W (s j i) (s j (nx i)) (s (nx j) i) (s (nx j) (nx i)) (h j i) (x✝ j i) (h j (nx i)) (x✝ (nx j) i)
  rw [sum_swap]; congr! 1
  --> a✝¹ : x✝¹ ∈ univ
  --> ⊢ ∏ j, ∏ i, W (s i j) (s (nx i) j) (s i (nx j)) (s (nx i) (nx j)) ((fun i j => x✝¹ j i) j i) ((fun i j => x✝ j i) j i) ((fun i j => x✝¹ j i) j (nx i)) ((fun i j => x✝ j i) (nx j) i) = ∏ j, ∏ i, W (s j i) (s j (nx i)) (s (nx j) i) (s (nx j) (nx i)) (x✝ j i) (x✝¹ j i) (x✝ j (nx i)) (x✝¹ (nx j) i)
  rw [prod_comm]; congr! 2; /-> a✝³ : x✝³ ∈ univ;  a✝² : x✝² ∈ univ;  x✝¹ : Fin b;  x✝ : Fin a  ⊢ W (s x✝¹ x✝) (s (nx x✝¹) x✝) (s x✝¹ (nx x✝)) (s (nx x✝¹) (nx x✝)) ((fun i j => x✝³ j i) x✝ x✝¹) ((fun i j => x✝² j i) x✝ x✝¹) ((fun i j => x✝³ j i) x✝ (nx x✝¹)) ((fun i j => x✝² j i) (nx x✝) x✝¹) = W (s x✝¹ x✝) (s x✝¹ (nx x✝)) (s (nx x✝¹) x✝) (s (nx x✝¹) (nx x✝)) (x✝² x✝¹ x✝) (x✝³ x✝¹ x✝) (x✝² x✝¹ (nx x✝)) (x✝³ (nx x✝¹) x✝) -/ apply h

theorem amp_mul {W : Face S B} {A : Face κ ι} (e : B ≃ ι × ι) (g : S → S → S → S → ℝ) (x y : S → κ)
    (h : ∀ a b c d l dn r u, W a b c d l dn r u = g a b c d *
      (A (x a) (x b) (x c) (x d) (e l).1 (e dn).1 (e r).1 (e u).1 * A (y a) (y b) (y c) (y d) (e l).2 (e dn).2 (e r).2 (e u).2))
    (s : Fin b → Fin a → S) : amp W s = (∏ j, ∏ i, g (s j i) (s j (nx i)) (s (nx j) i) (s (nx j) (nx i))) *
      (amp A (fun j i => x (s j i)) * amp A fun j i => y (s j i)) := by
  let E : (Fin b → Fin a → B) ≃ _ := (Equiv.piCongrRight fun _ => (Equiv.piCongrRight fun _ => e).trans
    (.arrowProdEquivProdArrow ..)).trans (.arrowProdEquivProdArrow ..)
  simp only [amp_eq, sum_mul_sum]
  simp only [mul_sum, h, prod_mul_distrib]
  iterate 2 rw [← Fintype.sum_prod_type' (α₁ := Fin b → Fin a → ι)]; refine Fintype.sum_equiv E _ _ fun _ => ?_
  --> x✝¹ x✝ : Fin b → Fin a → B  ⊢ (long)
  rfl

end HC
end
end

section -- A.Alg

/-! The strip operators, applied to factored vectors. -/
noncomputable section
namespace HC.Mps
open Finset
variable (M : Mps) (l l' : ℕ)

def fac (x : ℕ → ℕ → ℝ) (s t u a r : ℕ) : ℝ := ∑ α ∈ range M.chi, ind (M.rel l s (M.lab α)) *
  ∑ i ∈ range (M.ql l), ∑ d ∈ range M.Q, x α i * M.F α d a * M.wl l (M.lab α) (M.lab a) s t i d r u
def src (o : ℕ) (x : ℕ → ℕ → ℝ) (s t u a i : ℕ) : ℝ := if o = 0 then x a i else M.fac l x s t u a i
def out (o G : ℕ) (cs : ℕ → ℕ) (x y : ℕ → ℕ → ℕ → ℝ) (t a i b j : ℕ) : ℝ := ∑ g ∈ range G, ind (M.rel o t (cs g)) *
  ∑ u ∈ range (M.ql o), M.src l o (x g) (cs g) t u a i * M.src l' o (y g) (cs g) t u b j
abbrev Ix := Fin M.nl × (Fin M.chi × Fin (M.ql l)) × (Fin M.chi × Fin (M.ql l'))
def vec (f : ℕ → ℕ → ℕ → ℕ → ℕ → ℝ) (p : M.Ix l l') : ℝ :=
  ind (M.rel l p.1 (M.lab p.2.1.1)) * ind (M.rel l' p.1 (M.lab p.2.2.1)) * f p.1 p.2.1.1 p.2.1.2 p.2.2.1 p.2.2.2

theorem app_out {G cs} (h : ∀ g < G, cs g < M.nl) (x y) :
    app (strip (M.K l) (M.K l')) (M.vec l l' (M.out l l' 0 G cs x y)) = M.vec l l' (M.out l l' 1 G cs x y) := by
  ext ⟨t, p, q⟩
  --> t : Fin M.nl;  p : Fin M.chi × Fin (M.ql l);  q : Fin M.chi × Fin (M.ql l')
  --> ⊢ app (strip (M.K l) (M.K l')) … (t, p, q) = M.vec l l' (M.out l l' 1 G cs x y) (t, p, q)
  have e (l) (x : ℕ → ℕ → ℝ) (s u p) : ∑ i, M.K l s t u i p * (ind (M.rel l s (M.lab i.1)) * x i.1 i.2) =
      ind (M.adj s t) * ind (M.rel l t (M.lab p.1)) * M.fac l x s t u p.1 p.2 := by
    simp only [fac, K, sum_range, Fintype.sum_prod_type, mul_sum, sum_mul]; congr! 3; unfold ind; /-> x✝² : Fin M.chi;  a✝² : x✝² ∈ univ;  x✝¹ : Fin (M.ql l);  a✝¹ : x✝¹ ∈ univ;  a✝ : x✝ ∈ univ  ⊢ (long) -/ grind
  trans ∑ s : Fin M.nl, ∑ k ∈ range G, ind (cs k = s) * ∑ u, (∑ i, M.K l s t u i p * (ind (M.rel l s (M.lab i.1)) * x k i.1 i.2)) *
    ∑ i, M.K l' s t u i q * (ind (M.rel l' s (M.lab i.1)) * y k i.1 i.2)
  --> ⊢ … = ∑ s, ∑ k ∈ range G, ind (cs k = ↑s) * ∑ u, (∑ i, M.K l s t u i p * (ind (M.rel l (↑s) (M.lab ↑i.1)) * x k ↑i.1 ↑i.2)) * ∑ i, M.K l' s t u i q * (ind (M.rel l' (↑s) (M.lab ↑i.1)) * y k ↑i.1 ↑i.2)
  · rw [app, Fintype.sum_prod_type]; congr! 1
    --> a✝ : x✝ ∈ univ
    --> ⊢ ∑ y_1, strip (M.K l) (M.K l') (x✝, y_1) (t, p, q) * M.vec l l' (M.out l l' 0 G cs x y) (x✝, y_1) = ∑ k ∈ range G, ind (cs k = ↑x✝) * ∑ u, (∑ i, M.K l x✝ t u i p * (ind (M.rel l (↑x✝) (M.lab ↑i.1)) * x k ↑i.1 ↑i.2)) * ∑ i, M.K l' x✝ t u i q * (ind (M.rel l' (↑x✝) (M.lab ↑i.1)) * y k ↑i.1 ↑i.2)
    simp only [sum_mul_sum, ← Fintype.sum_prod_type' (α₁ := _ × _)]
    --> ⊢ … = ∑ x_1 ∈ range G, ind (cs x_1 = ↑x✝) * ∑ x_2, ∑ x_3, M.K l x✝ t x_2 x_3.1 p * (ind (M.rel l (↑x✝) (M.lab ↑x_3.1.1)) * x x_1 ↑x_3.1.1 ↑x_3.1.2) * (M.K l' x✝ t x_2 x_3.2 q * (ind (M.rel l' (↑x✝) (M.lab ↑x_3.2.1)) * y x_1 ↑x_3.2.1 ↑x_3.2.2))
    simp only [strip, vec, out, src, rel.eq_1 M 0, show range (M.ql 0) = {0} from rfl, sum_singleton, if_true, mul_sum, sum_mul, sum_comm (s := (univ : Finset (_ × _)))]; congr! 3; ring
  --> ⊢ ∑ s, ∑ k ∈ range G, ind (cs k = ↑s) * ∑ u, (∑ i, M.K l s t u i p * (ind (M.rel l (↑s) (M.lab ↑i.1)) * x k ↑i.1 ↑i.2)) * ∑ i, M.K l' s t u i q * (ind (M.rel l' (↑s) (M.lab ↑i.1)) * y k ↑i.1 ↑i.2) = …
  · simp only [e]; rw [sum_comm, vec, out, mul_sum]; congr! 1 with g hg
    --> g : ℕ;  hg : g ∈ range G  ⊢ (long)
    rw [Fintype.sum_eq_single ⟨_, h g (mem_range.1 hg)⟩ fun s k => by simp; /-> s : Fin M.nl;  k : s ≠ ⟨cs g, ⋯⟩  ⊢ ¬cs g = ↑s ∨ ∑ x_1, ind (M.adj ↑s ↑t) * ind (M.rel l (↑t) (M.lab ↑p.1)) * M.fac l (x g) ↑s ↑t ↑x_1 ↑p.1 ↑p.2 * (ind (M.adj ↑s ↑t) * ind (M.rel l' (↑t) (M.lab ↑q.1)) * M.fac l' (y g) ↑s ↑t ↑x_1 ↑q.1 ↑q.2) = 0 -/ grind]
    simp only [src, rel.eq_1 M 1, one_ne_zero, if_false, mul_sum, sum_range]; congr! 1; unfold ind; grind

theorem sum_vec (f g) : ∑ p, M.vec l l' f p * M.vec l l' g p = ∑ t ∈ range M.nl, ∑ a ∈ range M.chi, ind (M.rel l t (M.lab a)) *
    ∑ i ∈ range (M.ql l), ∑ b ∈ range M.chi, ind (M.rel l' t (M.lab b)) * ∑ j ∈ range (M.ql l'), f t a i b j * g t a i b j := by
  simp only [vec, sum_range, Fintype.sum_prod_type, mul_sum]; congr! 5; unfold ind; grind

def bk (s : ℕ) : Finset ℕ := {a ∈ range M.chi | M.lab a = s}
def pm (s u v a b : ℕ) : ℝ := ∑ c ∈ M.bk s, M.F c u a * M.F c v b
theorem Good.four {M : Mps} (h : M.Good) : M.Z1 0 4 = ∑ s ∈ range M.nl, ∑ t ∈ range M.nl,
    ∑ a ∈ M.bk s, ∑ b ∈ M.bk t, ∑ c ∈ M.bk s, ∑ d ∈ M.bk t,
      (∑ r ∈ range M.nl, ∑ u ∈ range M.Q, ∑ v ∈ range M.Q, M.pm r u v a b * M.pm r u v c d) ^ 2 := by
  have S (f g) : ∑ p, M.vec 0 0 f p * M.vec 0 0 g p = ∑ t ∈ range M.nl, ∑ a ∈ M.bk t, ∑ b ∈ M.bk t, f t a 0 b 0 * g t a 0 b 0 := by
    simp [sum_vec, bk, sum_filter, rel, ind_eq, ql]
  let E := Matrix.of (strip (M.K 0) (M.K 0))
  have e (p q) : E p q = M.vec 0 0 (fun _ a _ b _ => M.vec 0 0 (fun _ c _ d _ => ∑ u ∈ range M.Q, M.F a u c * M.F b u d) q) p := by
    simp only [E, Matrix.of_apply, strip, h.K_zero, vec, rel, if_true, ind_and, mul_sum, sum_range]; congr! 1; /-> x✝ : Fin M.Q;  a✝ : x✝ ∈ univ  ⊢ ind (M.lab ↑p.2.1.1 = ↑p.1) * ind (M.lab ↑q.2.1.1 = ↑q.1) * M.F ↑p.2.1.1 ↑x✝ ↑q.2.1.1 * (ind (M.lab ↑p.2.2.1 = ↑p.1) * ind (M.lab ↑q.2.2.1 = ↑q.1) * M.F ↑p.2.2.1 ↑x✝ ↑q.2.2.1) = ind (M.lab ↑p.2.1.1 = ↑p.1) * ind (M.lab ↑p.2.2.1 = ↑p.1) * (ind (M.lab ↑q.2.1.1 = ↑q.1) * ind (M.lab ↑q.2.2.1 = ↑q.1) * (M.F ↑p.2.1.1 ↑x✝ ↑q.2.1.1 * M.F ↑p.2.2.1 ↑x✝ ↑q.2.2.1)) -/ ring
  --> e : ∀ (p q : Fin M.nl × (Fin M.chi × Fin (M.ql 0)) × Fin M.chi × Fin (M.ql 0)), E p q = M.vec 0 0 (fun x a x_1 b x_2 => M.vec 0 0 (fun x c x_3 d x_4 => ∑ u ∈ range M.Q, M.F a u c * M.F b u d) q) p
  let f a b c d := ∑ r ∈ range M.nl, ∑ u ∈ range M.Q, ∑ v ∈ range M.Q, M.pm r u v a b * M.pm r u v c d
  have e2 (p q) : (E.transpose * E) p q = M.vec 0 0 (fun _ b _ d _ => M.vec 0 0 (fun _ a _ c _ => f a b c d) p) q := by
    simp only [Matrix.mul_apply, Matrix.transpose_apply, e, S]
    --> ⊢ ∑ t ∈ range M.nl, ∑ a ∈ M.bk t, ∑ b ∈ M.bk t, M.vec 0 0 (fun x c x_1 d x_2 => ∑ u ∈ range M.Q, M.F a u c * M.F b u d) p * M.vec 0 0 (fun x c x_1 d x_2 => ∑ u ∈ range M.Q, M.F a u c * M.F b u d) q = …
    simp only [vec, mul_mul_mul_comm _ (∑ _ ∈ _, _), f, pm, sum_mul_sum]
    simp only [mul_sum, sum_comm (s := M.bk _) (t := range _)]; congr! 5; /-> x✝⁴ : ℕ;  a✝⁴ : x✝⁴ ∈ range M.nl;  x✝³ : ℕ;  a✝³ : x✝³ ∈ range M.Q;  x✝² : ℕ;  a✝² : x✝² ∈ range M.Q;  x✝¹ : ℕ;  a✝¹ : x✝¹ ∈ M.bk x✝⁴;  x✝ : ℕ;  a✝ : x✝ ∈ M.bk x✝⁴  ⊢ (long) -/ ring
  --> e2 : ∀ (p q : Fin M.nl × (Fin M.chi × Fin (M.ql 0)) × Fin M.chi × Fin (M.ql 0)), (E.transpose * E) p q = M.vec 0 0 (fun x b x_1 d x_2 => M.vec 0 0 (fun x a x_3 c x_4 => f a b c d) p) q
  have s : E.transpose = E := Matrix.ext (h.strip_sym 0 0)
  trans ((E.transpose * E) * (E.transpose * E).transpose).trace
  --> ⊢ M.Z1 0 4 = (E.transpose * E * (E.transpose * E).transpose).trace
  · refine (tr_eq E four_pos).symm.trans ?_
    --> ⊢ (E ^ 4).trace = (E.transpose * E * (E.transpose * E).transpose).trace
    simp only [Matrix.transpose_mul, s]; congr 1; /-> ⊢ E ^ 4 = E * E * (E * E) -/ exact (pow_add E 2 2).trans (by rw [sq E])
  --> ⊢ (E.transpose * E * (E.transpose * E).transpose).trace = …
  trans ∑ p, M.vec 0 0 1 p * M.vec 0 0 (fun _ a _ c _ => ∑ t ∈ range M.nl, ∑ b ∈ M.bk t, ∑ d ∈ M.bk t, f a b c d ^ 2) p
  --> ⊢ … = ∑ p, M.vec 0 0 1 p * M.vec 0 0 (fun x a x_1 c x_2 => ∑ t ∈ range M.nl, ∑ b ∈ M.bk t, ∑ d ∈ M.bk t, f a b c d ^ 2) p
  · refine sum_congr rfl fun p _ => Matrix.mul_apply.trans ?_
    --> p : Fin M.nl × (Fin M.chi × Fin (M.ql 0)) × Fin M.chi × Fin (M.ql 0);  x✝ : p ∈ univ
    --> ⊢ ∑ j, (E.transpose * E) p j * (E.transpose * E).transpose j p = …
    simp only [Matrix.transpose_apply, e2, S]; simp only [vec, mul_sum, Pi.one_apply]; congr! 3; unfold ind; /-> x✝² : ℕ;  a✝² : x✝² ∈ range M.nl;  x✝¹ : ℕ;  a✝¹ : x✝¹ ∈ M.bk x✝²;  x✝ : ℕ;  a✝ : x✝ ∈ M.bk x✝²  ⊢ (long) -/ split_ifs <;> ring
  --> ⊢ ∑ p, M.vec 0 0 1 p * M.vec 0 0 (fun x a x_1 c x_2 => ∑ t ∈ range M.nl, ∑ b ∈ M.bk t, ∑ d ∈ M.bk t, f a b c d ^ 2) p = …
  · simp only [S, Pi.one_apply, one_mul, sum_comm (s := M.bk _) (t := range _)]
    --> ⊢ ∑ x ∈ range M.nl, ∑ y ∈ range M.nl, ∑ x_1 ∈ M.bk x, ∑ x ∈ M.bk x, ∑ b ∈ M.bk y, ∑ d ∈ M.bk y, f x_1 b x d ^ 2 = …
    exact sum_congr rfl fun _ _ => sum_congr rfl fun _ _ => sum_congr rfl fun _ _ => sum_comm

end Mps
end HC
end
end

section -- A.Hard


/-! The hard-core gas on tori, its trial states, and the entropy. -/
noncomputable section
namespace HC
open Finset
variable {ι S B : Type} [Fintype ι] [Fintype S] [Fintype B] {a b c n : ℕ} (z : ℝ)

abbrev Col (a : ℕ) := Fin a → Fin 2
abbrev Lay (a b : ℕ) := Fin b → Col a
def cp (x y : Fin 2) : Prop := x = 0 ∨ y = 0
theorem cp_comm (x y) : cp x y ↔ cp y x := or_comm
def ok1 (x : Col a) : Prop := ∀ i, cp (x i) (x (nx i))
def ok2 (s : Lay a b) : Prop := ∀ j i, cp (s j i) (s j (nx i)) ∧ cp (s j i) (s (nx j) i)
def ok3 (s : Fin c → Lay a b) : Prop :=
  ∀ k j i, cp (s k j i) (s k j (nx i)) ∧ cp (s k j i) (s k (nx j) i) ∧ cp (s k j i) (s (nx k) j i)
def TM (a b : ℕ) (s t : Lay a b) : ℝ := (z ^ a) ^ b * ind (ok2 s ∧ ok2 t ∧ ∀ j i, cp (s j i) (t j i))
def Z3 (a b : ℕ) : ℕ → ℝ := tr (TM z a b)
def psi (A : Face (Fin 2) ι) (s : Lay a b) : ℝ := ind (ok2 s) * amp A s
def Z2 (A : Face (Fin 2) ι) (k a b : ℕ) : ℝ := mom (TM z a b) (psi A) k

theorem TM_sym (s t) : TM z a b t s = TM z a b s t := by
  simp only [TM, and_left_comm, cp_comm]
theorem trial3 (A : Face (Fin 2) ι) (a b) : Trial (Z3 z a b) (Z2 z A · a b) := trial_mom (TM_sym z) _
theorem spec3 (a b) : IsSpec (Z3 z a b) := (trial_mom (TM_sym z) 0).spec

theorem Z3_eq : Z3 z a b c = z ^ (a * b * c) * ∑ s : Fin c → Lay a b, ind (ok3 s) := by
  simp only [Z3, tr, cyc, TM, prod_mul_distrib, prod_ind, mul_sum, Fin.prod_const, pow_mul, ok2, ok3]
  congr! 3; /-> x✝ : Fin c → Lay a b;  a✝ : x✝ ∈ univ  ⊢ (long) -/ grind
theorem Z3_swap (a b c) : Z3 z a b c = Z3 z a c b := by
  rw [Z3_eq, Z3_eq, sum_swap, mul_right_comm]; congr! 3; unfold ok3; /-> x✝ : Fin b → Fin c → Col a;  a✝ : x✝ ∈ univ  ⊢ (∀ (k : Fin c) (j : Fin b) (i : Fin a), cp ((fun i j => x✝ j i) k j i) ((fun i j => x✝ j i) k j (nx i)) ∧ cp ((fun i j => x✝ j i) k j i) ((fun i j => x✝ j i) k (nx j) i) ∧ cp ((fun i j => x✝ j i) k j i) ((fun i j => x✝ j i) (nx k) j i)) ↔ ∀ (k : Fin b) (j : Fin c) (i : Fin a), cp (x✝ k j i) (x✝ k j (nx i)) ∧ cp (x✝ k j i) (x✝ k (nx j) i) ∧ cp (x✝ k j i) (x✝ (nx k) j i) -/ grind
theorem Z3_comm (a b) : Z3 z a b = Z3 z b a := by
  ext c
  --> c : ℕ  ⊢ Z3 z a b c = Z3 z b a c
  rw [Z3_eq, Z3_eq, ← (Equiv.piCongrRight fun _ => .piComm _).sum_comp, mul_comm a]; congr! 3
  --> x✝ : Fin c → Fin a → Fin b → Fin 2;  a✝ : x✝ ∈ univ
  --> ⊢ ok3 ((Equiv.piCongrRight fun x => Equiv.piComm fun a b => Fin 2) x✝) ↔ ok3 x✝
  simp [ok3, Function.swap]; /-> ⊢ (∀ (k : Fin c) (j : Fin b) (i : Fin a), cp (x✝ k i j) (x✝ k (nx i) j) ∧ cp (x✝ k i j) (x✝ k i (nx j)) ∧ cp (x✝ k i j) (x✝ (nx k) i j)) ↔ ∀ (k : Fin c) (j : Fin a) (i : Fin b), cp (x✝ k j i) (x✝ k j (nx i)) ∧ cp (x✝ k j i) (x✝ k (nx j) i) ∧ cp (x✝ k j i) (x✝ (nx k) j i) -/ grind
theorem perron3 (hz : 0 < z) (a b) : rad (Z3 z a b) = mu (Z3 z a b) 0 0 :=
  max_eq_left <| (spec3 z a b).perron fun n _ => by rw [Z3_eq]; unfold ind; /-> ⊢ 0 ≤ z ^ (a * b * n) * ∑ s, if ok3 s then 1 else 0 -/ positivity

/-- `bits` lists the valid columns. -/
structure Cols (valid : Col n → Prop) (bits : S → Col n) : Prop where
  inj : bits.Injective
  ran : ∀ x, valid x ↔ ∃ s, bits s = x
def dj (x y : Col n) : Prop := ∀ k, cp (x k) (y k)
def sq4 (x : S → Col n) (a b c d : S) : ℝ := ind (dj (x a) (x b) ∧ dj (x a) (x c) ∧ dj (x b) (x d) ∧ dj (x c) (x d))

theorem Cols.sum {valid} {x : S → Col n} (h : Cols valid x) {f : (Fin b → Fin a → S) → ℝ} {g : (Fin n → Lay a b) → ℝ}
    (h0 : ∀ s j i, g s ≠ 0 → valid (s · j i))
    (h1 : ∀ s, (∀ t, valid (x t)) → f s = g fun k j i => x (s j i) k) : ∑ s, f s = ∑ s, g s := by
  refine Fintype.sum_of_injective _ (fun s t e => ?_) _ _ (fun s hs => ?_) fun s => h1 s (by simp [h.ran])
  --> s t : Fin b → Fin a → S;  e : (fun k j i => x (s j i) k) = fun k j i => x (t j i) k  ⊢ s = t
  · ext j i; /-> j : Fin b;  i : Fin a  ⊢ s j i = t j i -/ exact h.inj (funext fun k => congr($e k j i))
  --> s : Fin n → Lay a b;  hs : s ∉ Set.range fun s k j i => x (s j i) k  ⊢ g s = 0
  · contrapose! hs
    --> hs : g s ≠ 0  ⊢ s ∈ Set.range fun s k j i => x (s j i) k
    choose c hc using fun j i => (h.ran _).1 (h0 s j i hs)
    --> c : Fin b → Fin a → S;  hc : ∀ (j : Fin b) (i : Fin a), x (c j i) = fun x => s x j i
    exact ⟨c, by simp [hc]⟩

theorem slab_eq [Unique B] {x : S → Col n} (h : Cols ok1 x) {W : Face S B}
    (hW : ∀ a b c d l dn r u, W a b c d l dn r u = sq4 x a b c d * z ^ n) : tr (row W a) = Z3 z n a := by
  ext b
  --> b : ℕ  ⊢ tr (row W a) b = Z3 z n a b
  rw [Z3_comm, Z3_swap, Z3_eq, tr_row, mul_sum]
  --> ⊢ ∑ s, amp W s = ∑ i, z ^ (a * b * n) * ind (ok3 i)
  refine h.sum (by simp +contextual [ok3, ok1]) fun s hv => ?_
  --> s : Fin b → Fin a → S;  hv : ∀ (t : S), ok1 (x t)
  --> ⊢ amp W s = z ^ (a * b * n) * ind (ok3 fun k j i => x (s j i) k)
  simp only [amp_eq, hW, sq4, prod_mul_distrib, prod_ind, Fintype.sum_unique, Fin.prod_const]
  --> ⊢ ind (∀ (i : Fin b) (i_1 : Fin a), dj (x (s i i_1)) (x (s i (nx i_1))) ∧ dj (x (s i i_1)) (x (s (nx i) i_1)) ∧ dj (x (s i (nx i_1))) (x (s (nx i) (nx i_1))) ∧ dj (x (s (nx i) i_1)) (x (s (nx i) (nx i_1)))) * ((z ^ n) ^ a) ^ b = …
  rw [mul_comm]; congr 1; /-> ⊢ ((z ^ n) ^ a) ^ b = z ^ (a * b * n) -/ ring
  --> ⊢ … = ind (ok3 fun k j i => x (s j i) k)
  congr 1; simp only [ok3, dj, ok1] at *; /-> hv : ∀ (t : S) (i : Fin n), cp (x t i) (x t (nx i))  ⊢ (long) -/ grind

def okp (x : Col (n + 1)) : Prop := ∀ i : Fin n, cp (x i.castSucc) (x i.succ)

theorem peps_eq {x : S → Col (n + 1)} (h : Cols okp x) {W : Face S B} {A : Face (Fin 2) ι} (e : B ≃ ι × ι)
    (hW : ∀ a b c d l dn r u, W a b c d l dn r u = sq4 x a b c d * z ^ n *
      (A (x a 0) (x b 0) (x c 0) (x d 0) (e l).1 (e dn).1 (e r).1 (e u).1 *
      A (x a (.last n)) (x b (.last n)) (x c (.last n)) (x d (.last n)) (e l).2 (e dn).2 (e r).2 (e u).2)) :
    tr (row W a) = Z2 z A n a := by
  ext b
  --> b : ℕ  ⊢ tr (row W a) b = Z2 z A n a b
  simp only [tr_row, Z2, mom, amp_mul e _ (x · 0) (x · (.last n)) hW, TM, psi, sq4, prod_mul_distrib, prod_ind, Fin.prod_const]
  refine h.sum (by simp +contextual [okp]) fun s hv => ?_
  --> s : Fin b → Fin a → S;  hv : ∀ (t : S), okp (x t)  ⊢ (long)
  have (P Q R T) (u v : ℝ) (h : P ↔ Q ∧ R ∧ T) :
    ind P * ((z ^ n) ^ a) ^ b * (u * v) = ((z ^ a) ^ b) ^ n * ind Q * (ind R * u * (ind T * v)) := by
    simp only [h, ind_and]; /-> ⊢ ind Q * (ind R * ind T) * ((z ^ n) ^ a) ^ b * (u * v) = ((z ^ a) ^ b) ^ n * ind Q * (ind R * u * (ind T * v)) -/ ring
  refine this _ _ _ _ _ _ ⟨by simp only [ok2, dj, okp] at *; grind, fun H => ?_⟩
  --> H : (∀ (i : Fin n), ok2 ((fun k j i => x (s j i) k) i.castSucc) ∧ ok2 ((fun k j i => x (s j i) k) i.succ) ∧ ∀ (j : Fin b) (i_1 : Fin a), cp ((fun k j i => x (s j i) k) i.castSucc j i_1) ((fun k j i => x (s j i) k) i.succ j i_1)) ∧ ok2 ((fun k j i => x (s j i) k) 0) ∧ ok2 ((fun k j i => x (s j i) k) (Fin.last n))
  --> ⊢ ∀ (i : Fin b) (i_1 : Fin a), dj (x (s i i_1)) (x (s i (nx i_1))) ∧ dj (x (s i i_1)) (x (s (nx i) i_1)) ∧ dj (x (s i (nx i_1))) (x (s (nx i) (nx i_1))) ∧ dj (x (s (nx i) i_1)) (x (s (nx i) (nx i_1)))
  have : ∀ k, ok2 fun j i => x (s j i) k := Fin.cases H.2.1 fun i => (H.1 i).2.1
  exact fun j i => ⟨(this · _ _ |>.1), (this · _ _ |>.2), (this · _ _ |>.2), (this · _ _ |>.1)⟩

theorem Z2_swap {A : Face (Fin 2) ι} (h : ∀ a b c d l dn r u, A a c b d dn l u r = A a b c d l dn r u) (k a b) :
    Z2 z A k a b = Z2 z A k b a := by
  rw [Z2, mom, ← (Equiv.piCongrRight fun _ => .piComm _).sum_comp]
  --> ⊢ ∑ i, (∏ i_1, TM z a b ((Equiv.piCongrRight fun x => Equiv.piComm fun a b => Fin 2) i i_1.castSucc) ((Equiv.piCongrRight fun x => Equiv.piComm fun a b => Fin 2) i i_1.succ)) * (psi A ((Equiv.piCongrRight fun x => Equiv.piComm fun a b => Fin 2) i 0) * psi A ((Equiv.piCongrRight fun x => Equiv.piComm fun a b => Fin 2) i (Fin.last k))) = Z2 z A k b a
  refine sum_congr rfl fun s _ => ?_
  --> s : Fin (k + 1) → Fin a → Fin b → Fin 2;  x✝ : s ∈ univ
  --> ⊢ (∏ i, TM z a b (… s i.castSucc) (… s i.succ)) * (psi A (… s 0) * psi A (… s (Fin.last k))) = (∏ i, TM z b a (s i.castSucc) (s i.succ)) * (psi A (s 0) * psi A (s (Fin.last k)))
  have o (s : Lay b a) : ok2 (fun i j => s j i) ↔ ok2 s := by unfold ok2; /-> ⊢ (∀ (j : Fin b) (i : Fin a), cp ((fun i j => s j i) j i) ((fun i j => s j i) j (nx i)) ∧ cp ((fun i j => s j i) j i) ((fun i j => s j i) (nx j) i)) ↔ ∀ (j : Fin a) (i : Fin b), cp (s j i) (s j (nx i)) ∧ cp (s j i) (s (nx j) i) -/ grind
  simp only [TM, psi, Equiv.piCongrRight_apply, Pi.map, Equiv.piComm, Equiv.coe_fn_mk, Function.swap_def,
    fun i => amp_swap h (s i), fun i => o (s i),
    pow_right_comm z a, forall_comm (α := Fin a) (β := Fin b)]

theorem ring_eq {κ : Type} [Fintype κ] {x : S → Col a} (h : Cols ok1 x) {A : Face (Fin 2) ι} (e : κ ≃ (Fin a → ι))
    (F : S → κ → S → κ → ℝ) (hF : ∀ s v t w, F s v t w = ind (dj (x s) (x t)) * row A a (x s, e v) (x t, e w)) :
    tr (fun p q : S × κ × κ => F p.1 p.2.1 q.1 q.2.1 * F p.1 p.2.2 q.1 q.2.2) b = Z2 z A 0 a b := by
  trans tr (fun p q : Col a × _ × _ => ind (ok1 p.1 ∧ dj p.1 q.1) *
    (row A a (p.1, p.2.1) (q.1, q.2.1) * row A a (p.1, p.2.2) (q.1, q.2.2))) b
  --> ⊢ … = tr (fun p q => ind (ok1 p.1 ∧ dj p.1 q.1) * (row A a (p.1, p.2.1) (q.1, q.2.1) * row A a (p.1, p.2.2) (q.1, q.2.2))) b
  · refine cyc_inj _ (h.inj.prodMap (e.prodCongr e).injective) (fun _ p q H => ?_) fun _ p q => ?_
    --> x✝ : Fin b;  p q : Col a × (Fin a → ι) × (Fin a → ι)
    --> H : ind (ok1 p.1 ∧ dj p.1 q.1) * (row A a (p.1, p.2.1) (q.1, q.2.1) * row A a (p.1, p.2.2) (q.1, q.2.2)) ≠ 0
    --> ⊢ ∃ c, Prod.map x (⇑(e.prodCongr e)) c = p
    · obtain ⟨s, hs⟩ := (h.ran p.1).1 (by simp_all)
      --> s : S;  hs : x s = p.1
      exact ⟨(s, e.symm p.2.1, e.symm p.2.2), by simp [hs]⟩
    --> x✝ : Fin b;  p q : S × κ × κ  ⊢ (long)
    · by_cases H : dj (x p.1) (x q.1) <;> simp [hF, H, h.ran]
  --> ⊢ tr (fun p q => ind (ok1 p.1 ∧ dj p.1 q.1) * (row A a (p.1, p.2.1) (q.1, q.2.1) * row A a (p.1, p.2.2) (q.1, q.2.2))) b = Z2 z A 0 a b
  · rw [Z2, mom, ← (Equiv.funUnique (Fin 1) _).symm.sum_comp, tr, cyc, sum_pair]
    congr! 1 with s
    --> s : Fin b → Col a;  a✝ : s ∈ univ  ⊢ (long)
    have : (∀ j, ok1 (s j) ∧ dj (s j) (s (nx j))) ↔ ok2 s := by simp [ok1, ok2, dj, forall_and]
    by_cases H : ok2 s <;> simp [psi, prod_mul_distrib, prod_ind, this, H, sum_pair, amp, cyc, sum_mul_sum]

theorem torus_eq {κ : Type} [Fintype κ] {x : S → Col a} (h : Cols ok1 x) (e : κ ≃ S × S)
    (F : κ → S → κ → S → ℝ) (hF : ∀ s v t w, F s v t w = (z ^ a) ^ 2 *
      (sq4 x (e s).1 (e t).1 v w * sq4 x (e s).2 (e t).2 v w)) :
    tr (fun p q : κ × S × S => F p.1 p.2.1 q.1 q.2.1 * F p.1 p.2.2 q.1 q.2.2) c = Z3 z a 4 c := by
  have o (s : Lay a 4) : ok2 s ↔ (∀ j, ok1 (s j)) ∧ dj (s 0) (s 1) ∧ dj (s 2) (s 1) ∧ dj (s 2) (s 3) ∧ dj (s 0) (s 3) := by
    simp [ok2, ok1, dj, forall_and, Fin.forall_fin_succ, nx, cp_comm]
  refine cyc_inj (fun p => ![x (e p.1).1, x p.2.1, x (e p.1).2, x p.2.2]) (fun p q H => ?_) (fun _ s t H => ?_) fun _ p q => ?_
  --> p q : κ × S × S
  --> H : (fun p => ![x (e p.1).1, x p.2.1, x (e p.1).2, x p.2.2]) p = (fun p => ![x (e p.1).1, x p.2.1, x (e p.1).2, x p.2.2]) q
  --> ⊢ p = q
  · simp [h.inj.eq_iff] at H
    --> H : (e p.1).1 = (e q.1).1 ∧ p.2.1 = q.2.1 ∧ (e p.1).2 = (e q.1).2 ∧ p.2.2 = q.2.2
    have := e.injective (a₁ := p.1) (a₂ := q.1); /-> this : e p.1 = e q.1 → p.1 = q.1 -/ grind
  --> x✝ : Fin c;  s t : Fin (Nat.succ 0).succ.succ.succ → Col a;  H : TM z a 4 s t ≠ 0
  --> ⊢ ∃ c, ![x (e c.1).1, x c.2.1, x (e c.1).2, x c.2.2] = s
  · choose c hc using fun j => (h.ran (s j)).1 (by simp [TM, o] at H; /-> j : Fin (Nat.succ 0).succ.succ.succ;  H : (z = 0 → a = 0) ∧ (∀ (j : Fin 4), ok1 (s j)) ∧ dj (s 0) (s 1) ∧ dj (s 2) (s 1) ∧ dj (s 2) (s 3) ∧ dj (s 0) (s 3) ∧ (∀ (j : Fin 4), ok1 (t j)) ∧ dj (t 0) (t 1) ∧ dj (t 2) (t 1) ∧ dj (t 2) (t 3) ∧ dj (t 0) (t 3) ∧ ∀ (j : Fin 4) (i : Fin a), cp (s j i) (t j i)  ⊢ ok1 (s j) -/ exact H.2.1 j)
    --> x✝ : Fin c✝;  c : Fin (Nat.succ 0).succ.succ.succ → S
    --> hc : ∀ (j : Fin (Nat.succ 0).succ.succ.succ), x (c j) = s j
    exact ⟨(e.symm (c 0, c 2), c 1, c 3), funext fun j => by fin_cases j <;> simp [hc]⟩
  --> x✝ : Fin c;  p q : κ × S × S
  --> ⊢ … = TM z a 4 ![x (e p.1).1, x p.2.1, x (e p.1).2, x p.2.2] ![x (e q.1).1, x q.2.1, x (e q.1).2, x q.2.2]
  · rw [hF, hF, TM, mul_mul_mul_comm, ← pow_add]
    --> ⊢ (z ^ a) ^ (2 + 2) * (sq4 x (e p.1).1 (e q.1).1 p.2.1 q.2.1 * sq4 x (e p.1).2 (e q.1).2 p.2.1 q.2.1 * (sq4 x (e p.1).1 (e q.1).1 p.2.2 q.2.2 * sq4 x (e p.1).2 (e q.1).2 p.2.2 q.2.2)) = (z ^ a) ^ 4 * ind (ok2 … ∧ ok2 … ∧ ∀ (j : Fin 4) (i : Fin a), cp (![x (e p.1).1, x p.2.1, x (e p.1).2, x p.2.2] j i) (![x (e q.1).1, x q.2.1, x (e q.1).2, x q.2.2] j i))
    simp only [sq4, ← ind_and, o, ← dj.eq_1]; congr! 2
    simp [Fin.forall_fin_succ, h.ran]; grind

def pt (k j i : Fin n) : Problem.Site := ![k.1, j.1, i.1]
def occ (n : ℕ) (S : Finset Problem.Site) : Fin n → Lay n n := fun k j i => if pt k j i ∈ S then 1 else 0
theorem pt_add (k j i : Fin n) : pt k j i + Pi.single 0 1 = ![(k.1 : ℤ) + 1, j.1, i.1] ∧
    pt k j i + Pi.single 1 1 = ![(k.1 : ℤ), j.1 + 1, i.1] ∧ pt k j i + Pi.single 2 1 = ![(k.1 : ℤ), j.1, i.1 + 1] := by
  refine ⟨?_, ?_, ?_⟩ <;> ext t <;> rw [Pi.add_apply] <;> fin_cases t <;> simp [pt]
theorem pt_cube (k j i : Fin n) : pt k j i ∈ Problem.cube a ↔ k < a ∧ j < a ∧ i < a := by
  simp [Problem.cube, pt, Fin.forall_fin_succ]

theorem Z3_le_count (hz : 0 < z) : Z3 z n n n ≤ z ^ (n * n * n) * Problem.count n := by
  classical
  simp only [Z3_eq, ind_eq, sum_boole]; gcongr
  --> ⊢ #{x | ok3 x} ≤ Problem.count n
  refine card_le_card_of_surjOn (occ n) fun s hs => ⟨image (fun p : _ × _ × _ => pt p.1 p.2.1 p.2.2) {p | s p.1 p.2.1 p.2.2 = 1}, ?_, ?_⟩
  --> s : Fin n → Lay n n;  hs : s ∈ ↑{x | ok3 x}
  --> ⊢ image (fun p => pt p.1 p.2.1 p.2.2) {p | s p.1 p.2.1 p.2.2 = 1} ∈ ↑(filter Problem.Independent (Problem.cube n).powerset)
  · simp only [mem_coe, mem_filter, mem_powerset, image_subset_iff, pt_cube, Problem.Independent, forall_mem_image] at hs ⊢
    --> hs : s ∈ univ ∧ ok3 s
    --> ⊢ (∀ (x : Fin n × Fin n × Fin n), x ∈ univ ∧ s x.1 x.2.1 x.2.2 = 1 → ↑x.1 < n ∧ ↑x.2.1 < n ∧ ↑x.2.2 < n) ∧ ∀ ⦃x : Fin n × Fin n × Fin n⦄, x ∈ univ ∧ s x.1 x.2.1 x.2.2 = 1 → ∀ (i : Fin 3), pt x.1 x.2.1 x.2.2 + Pi.single i 1 ∉ …
    refine ⟨by simp, fun ⟨k, j, i⟩ h t H => ?_⟩
    --> x✝ : Fin n × Fin n × Fin n;  t : Fin 3;  k j i : Fin n
    --> h : (k, j, i) ∈ univ ∧ s (k, j, i).1 (k, j, i).2.1 (k, j, i).2.2 = 1
    --> H : pt (k, j, i).1 (k, j, i).2.1 (k, j, i).2.2 + Pi.single t 1 ∈ image (fun p => pt p.1 p.2.1 p.2.2) {p | s p.1 p.2.1 p.2.2 = 1}
    --> ⊢ False
    obtain ⟨⟨k', j', i'⟩, h', e⟩ := mem_image.1 H
    --> k' j' i' : Fin n;  h' : (k', j', i') ∈ {p | s p.1 p.2.1 p.2.2 = 1}
    --> e : pt (k', j', i').1 (k', j', i').2.1 (k', j', i').2.2 = pt (k, j, i).1 (k, j, i).2.1 (k, j, i).2.2 + Pi.single t 1
    have := hs.2 k j i
    --> this : cp (s k j i) (s k j (nx i)) ∧ cp (s k j i) (s k (nx j) i) ∧ cp (s k j i) (s (nx k) j i)
    have N (i j : Fin n) : (j.1 : ℤ) = i.1 + 1 → j = nx i := by have := nx_val i; /-> this : ↑(nx i) = if ↑i + 1 < n then ↑i + 1 else 0 -/ grind
    fin_cases t <;> simp [pt_add] at e <;> simp [pt, Fin.val_inj] at e h' <;> grind [cp]
  --> s : Fin n → Lay n n;  hs : s ∈ ↑{x | ok3 x}
  --> ⊢ occ n (image (fun p => pt p.1 p.2.1 p.2.2) {p | s p.1 p.2.1 p.2.2 = 1}) = s
  · ext1 k; ext1 j; ext1 i; simp [occ, pt, Fin.val_inj]; /-> k j i : Fin n  ⊢ (if s k j i = 1 then 1 else 0) = s k j i -/ grind

theorem count_le_Z3 (hz : 0 < z) (h : a < n) : z ^ (n * n * n) * Problem.count a ≤ Z3 z n n n := by
  classical
  simp only [Z3_eq, ind_eq, sum_boole]; gcongr
  --> ⊢ Problem.count a ≤ #{x | ok3 x}
  refine card_le_card_of_injOn (occ n) (fun S hS => ?_) ?_
  --> S : Finset Problem.Site;  hS : S ∈ ↑(filter Problem.Independent (Problem.cube a).powerset)
  --> ⊢ occ n S ∈ ↑{x | ok3 x}
  · simp only [mem_coe, mem_filter, mem_powerset, mem_univ, true_and] at hS ⊢
    --> hS : S ⊆ Problem.cube a ∧ Problem.Independent S  ⊢ ok3 (occ n S)
    intro k j i
    --> k j i : Fin n
    --> ⊢ cp (occ n S k j i) (occ n S k j (nx i)) ∧ cp (occ n S k j i) (occ n S k (nx j) i) ∧ cp (occ n S k j i) (occ n S (nx k) j i)
    by_cases H : pt k j i ∈ S
    swap; /-> H : pt k j i ∉ S -/ simp [cp, occ, H]
    --> H : pt k j i ∈ S
    have := (pt_cube ..).1 (hS.1 H)
    --> this : ↑k < a ∧ ↑j < a ∧ ↑i < a
    have H2 := hS.2 _ H
    --> H2 : ∀ (i_1 : Fin 3), pt k j i + Pi.single i_1 1 ∉ S
    replace H2 := And.intro (H2 0) (And.intro (H2 1) (H2 2))
    --> H2 : pt k j i + Pi.single 0 1 ∉ S ∧ pt k j i + Pi.single 1 1 ∉ S ∧ pt k j i + Pi.single 2 1 ∉ S
    simp only [pt_add] at H2
    --> H2 : ![↑↑k + 1, ↑↑j, ↑↑i] ∉ S ∧ ![↑↑k, ↑↑j + 1, ↑↑i] ∉ S ∧ ![↑↑k, ↑↑j, ↑↑i + 1] ∉ S
    simp (disch := omega) [cp, occ, pt, nx_val, if_pos, H2]
  --> ⊢ Set.InjOn (occ n) ↑(filter Problem.Independent (Problem.cube a).powerset)
  · have (S T) (hS : S ⊆ Problem.cube a) (e : occ n S = occ n T) : S ⊆ T := fun x hx => by
      --> S T : Finset Problem.Site;  hS : S ⊆ Problem.cube a;  e : occ n S = occ n T;  x : Problem.Site
      --> hx : x ∈ S  ⊢ x ∈ T
      have this (t) : ∃ i : Fin n, (i.1 : ℤ) = x t := by
        have := mem_Ico.1 (Fintype.mem_piFinset.1 (hS hx) t)
        --> this : 0 ≤ x t ∧ x t < ↑a
        exact ⟨⟨(x t).toNat, by omega⟩, by simp [this]⟩
      choose c hc using this
      --> c : Fin 3 → Fin n;  hc : ∀ (t : Fin 3), ↑↑(c t) = x t
      have : pt (c 0) (c 1) (c 2) = x := by ext t; /-> t : Fin 3  ⊢ pt (c 0) (c 1) (c 2) t = x t -/ fin_cases t <;> apply hc
      simpa [occ, this, hx] using congr($e (c 0) (c 1) (c 2)).symm
    intro S hS T hT e
    --> S : Finset Problem.Site;  hS : S ∈ ↑(filter Problem.Independent (Problem.cube a).powerset)
    --> T : Finset Problem.Site;  hT : T ∈ ↑(filter Problem.Independent (Problem.cube a).powerset)
    --> e : occ n S = occ n T  ⊢ S = T
    simp only [mem_coe, mem_filter, mem_powerset] at hS hT
    --> hS : S ⊆ Problem.cube a ∧ Problem.Independent S;  hT : T ⊆ Problem.cube a ∧ Problem.Independent T
    exact (this S T hS.1 e).antisymm (this T S hT.1 e.symm)

theorem count_pos (n) : 0 < Problem.count n := card_pos.2 ⟨∅, by simp [Problem.Independent]⟩

def Ev (a : ℕ) : Prop := 0 < a ∧ Even a
theorem Z3_mul (hz : 0 < z) (ha : Ev a) (hb : Ev b) (hc : Ev c) (hn : 0 < n) :
    Z3 z (a * b * c * n) (a * b * c * n) (a * b * c * n) ≤ Z3 z a b c ^ ((a * b * c) ^ 2 * n ^ 3) := by
  have H {x y c k L} (h : Ev c) (hk : 0 < k) (e : L = c * k) : Z3 z x y L ≤ Z3 z c x y ^ k := by
    rw [Z3_comm z c, Z3_swap z x c, e]; /-> ⊢ Z3 z x y (c * k) ≤ Z3 z x y c ^ k -/ exact (spec3 ..).submul h.1 h.2 hk
  have P (a b c) : 0 ≤ Z3 z a b c := by rw [Z3_eq]; unfold ind; /-> ⊢ 0 ≤ z ^ (a * b * c) * ∑ s, if ok3 s then 1 else 0 -/ positivity
  have := ha.1; have := hb.1; have := hc.1
  --> this✝¹ : 0 < a;  this✝ : 0 < b;  this : 0 < c
  refine (H hc (k := a * b * n) (by positivity) (by ring)).trans <| (pow_le_pow_left₀ (P ..) (
    (H hb (k := a * c * n) (by positivity) (by ring)).trans <| pow_le_pow_left₀ (P ..)
    (H ha (k := b * c * n) (by positivity) (by ring)) _) _).trans_eq (by ring)

open Filter Real
def ent (L : ℕ) : ℝ := log (Problem.count L) / (L : ℝ) ^ 3
theorem ent_nonneg (L) : 0 ≤ ent L := by unfold ent; /-> ⊢ 0 ≤ log ↑(Problem.count L) / ↑L ^ 3 -/ positivity

theorem value_le (hz : 0 < z) (ha : Ev a) (hb : Ev b) (hc : Ev c) :
    IsBoundedUnder (· ≤ ·) atTop ent ∧ (z * exp value) ^ (a * b * c) ≤ Z3 z a b c := by
  have := ha.1; have := hb.1; have := hc.1
  --> this✝¹ : 0 < a;  this✝ : 0 < b;  this : 0 < c
  have h1 : 1 ≤ Z3 1 a b c := by
    grw [Z3_eq, ← single_le_sum (fun _ _ => by unfold ind; positivity) (mem_univ 0)]; /-> ⊢ 1 ≤ 1 ^ (a * b * c) * ind (ok3 0) -/ simp [ok3, cp]
  have h0 := log_nonneg h1
  --> h0 : 0 ≤ log (Z3 1 a b c)
  have hN : 0 < a * b * c := by positivity
  have H (L) := (count_le_Z3 1 one_pos (Nat.lt_mul_div_succ L hN)).trans (Z3_mul 1 one_pos ha hb hc (by simp))
  --> H : ∀ (L : ℕ), 1 ^ (a * b * c * (L / (a * b * c) + 1) * (a * b * c * (L / (a * b * c) + 1)) * (a * b * c * (L / (a * b * c) + 1))) * ↑(Problem.count L) ≤ Z3 1 a b c ^ ((a * b * c) ^ 2 * (L / (a * b * c) + 1) ^ 3)
  rw [show Z3 z a b c = z ^ (a * b * c) * Z3 1 a b c by simp [Z3_eq]]
  --> ⊢ … ∧ (z * rexp value) ^ (a * b * c) ≤ z ^ (a * b * c) * Z3 1 a b c
  generalize a * b * c = N, Z3 1 a b c = Y at *
  --> N : ℕ;  Y : ℝ;  h1 : 1 ≤ Y;  h0 : 0 ≤ log Y;  hN : 0 < N
  --> H : ∀ (L : ℕ), 1 ^ (N * (L / N + 1) * (N * (L / N + 1)) * (N * (L / N + 1))) * ↑(Problem.count L) ≤ Y ^ (N ^ 2 * (L / N + 1) ^ 3)
  --> ⊢ IsBoundedUnder (fun x1 x2 => x1 ≤ x2) atTop ent ∧ (z * rexp value) ^ N ≤ z ^ N * Y
  have T := (((tendsto_const_div_atTop_nhds_zero_nat (N : ℝ)).const_add 1).pow 3).mul_const (log Y / N)
  --> T : Tendsto (fun x => (1 + ↑N / ↑x) ^ 3 * (log Y / ↑N)) atTop (nhds ((1 + 0) ^ 3 * (log Y / ↑N)))
  have E : ent ≤ᶠ[atTop] fun L => (1 + N / L) ^ 3 * (log Y / N) := eventually_atTop.2 ⟨1, fun L hL => by
    --> L : ℕ;  hL : 1 ≤ L  ⊢ ent L ≤ (fun L => (1 + ↑N / ↑L) ^ 3 * (log Y / ↑N)) L
    have := count_pos L
    --> this : 0 < Problem.count L
    simp only [one_pow, one_mul] at H
    --> H : ∀ (L : ℕ), ↑(Problem.count L) ≤ Y ^ (N ^ 2 * (L / N + 1) ^ 3)
    grw [ent, H L, log_pow]; push_cast; grw [Nat.cast_div_le]; field_simp; /-> ⊢ log Y ≤ log Y -/ rfl⟩
  refine ⟨T.isBoundedUnder_le.mono_le E, ?_⟩
  --> ⊢ (z * rexp value) ^ N ≤ z ^ N * Y
  have : value ≤ _ := limsup_le_limsup E (isCoboundedUnder_le_of_le _ ent_nonneg) T.isBoundedUnder_le
  --> this : value ≤ limsup (fun L => (1 + ↑N / ↑L) ^ 3 * (log Y / ↑N)) atTop
  grw [this, T.limsup_eq, mul_pow, ← exp_nat_mul]
  --> ⊢ z ^ N * rexp (↑N * ((1 + 0) ^ 3 * (log Y / ↑N))) ≤ z ^ N * Y
  simp [mul_div_cancel₀, hN.ne', exp_log (one_pos.trans_le h1)]

theorem calkin_wilf (hz : 0 < z) (ha : Ev a) (hb : Ev b) : (z * exp value) ^ (a * b) ≤ mu (Z3 z a b) 0 0 := by
  obtain ⟨C, -, h⟩ := (spec3 z a b).le_rad
  --> C : ℝ;  h : ∀ (n : ℕ), 0 < n → Z3 z a b n ≤ C * rad (Z3 z a b) ^ n
  refine le_of_pow_le (C := C) (mu_nonneg ..) fun n hn => ?_
  --> n : ℕ;  hn : 0 < n  ⊢ ((z * rexp value) ^ (a * b)) ^ (2 * n) ≤ C * mu (Z3 z a b) 0 0 ^ (2 * n)
  grw [← pow_mul, (value_le z hz ha hb ⟨by omega, by simp⟩).2, h _ (by omega), perron3 z hz]

/-- The Rayleigh bound, with a matrix product state for the numerator and a ring for the denominator. -/
theorem rayleigh (hz : 0 < z) {Z : ℕ → ℕ → ℕ → ℝ} {N : ℕ → ℕ → ℝ} (h3 : ∀ a b, Trial (Z3 z a b) (Z · a b))
    (h2 : ∀ a, Trial (Z 1 a) (N · a)) (h1 : ∀ j, IsSpec (N j)) (h0 : ∀ a, IsSpec (Z 0 a))
    (hs : ∀ a b, Z 0 a b = Z 0 b a) (ha : Ev a) :
    mu (N 1) 0 0 ^ a ≤ (z * exp value * rad (N 0)) ^ a * rad (Z 0 a) := by
  obtain ⟨C, hC, e1⟩ := (h1 0).le_rad
  --> C : ℝ;  hC : C ≥ 1;  e1 : ∀ (n : ℕ), 0 < n → N 0 n ≤ C * rad (N 0) ^ n
  obtain ⟨D, hD, e2⟩ := (h0 a).le_rad
  --> D : ℝ;  hD : D ≥ 1;  e2 : ∀ (n : ℕ), 0 < n → Z 0 a n ≤ D * rad (Z 0 a) ^ n
  have a0 := ha.1
  --> a0 : 0 < a
  have := mu_nonneg (N 1) 0 0; have := rad_nonneg (N 0); have := rad_nonneg (Z 0 a)
  --> this✝¹ : 0 ≤ mu (N 1) 0 0;  this✝ : 0 ≤ rad (N 0);  this : 0 ≤ rad (Z 0 a)
  suffices ∀ v > value, mu (N 1) 0 0 ^ a ≤ (z * exp v * rad (N 0)) ^ a * rad (Z 0 a) from
    le_on_closure (s := Set.Ioi value) this (by fun_prop) (by fun_prop) (by simp)
  intro v hv
  --> v : ℝ;  hv : v > value
  obtain ⟨m, hm⟩ := eventually_atTop.1 (eventually_lt_of_limsup_lt hv (value_le z hz ha ha ha).1)
  --> m : ℕ;  hm : ∀ (b : ℕ), m ≤ b → log ↑(Problem.count b) / ↑b ^ 3 < v
  refine le_of_pow_le_pow_left₀ m.succ_ne_zero (by positivity) (le_of_pow_le (C := C * D) (by positivity) fun k hk => ?_)
  --> k : ℕ;  hk : 0 < k
  --> ⊢ ((mu (N 1) 0 0 ^ a) ^ m.succ) ^ (2 * k) ≤ C * D * (((z * rexp v * rad (N 0)) ^ a * rad (Z 0 a)) ^ m.succ) ^ (2 * k)
  rw [← pow_mul, ← pow_mul _ m.succ]
  --> ⊢ (mu (N 1) 0 0 ^ a) ^ (m.succ * (2 * k)) ≤ C * D * … ^ (m.succ * (2 * k))
  have hn : m < m.succ * (2 * k) := Nat.le_mul_of_pos_right _ (by omega)
  generalize m.succ * (2 * k) = n at hn
  --> n : ℕ;  hn : m < n
  --> ⊢ (mu (N 1) 0 0 ^ a) ^ n ≤ C * D * ((z * rexp v * rad (N 0)) ^ a * rad (Z 0 a)) ^ n
  have n0 : 0 < n := by omega
  obtain ⟨L, hL⟩ : ∃ L, L = a * n := ⟨_, rfl⟩
  have L0 : 0 < L := by rw [hL]; /-> ⊢ 0 < a * n -/ positivity
  have LE : Even L := hL ▸ ha.2.mul_right _
  have := mu_nonneg (Z 1 L) 0 0; have := mu_nonneg (Z3 z L L) 0 0
  --> this✝ : 0 ≤ mu (Z 1 L) 0 0;  this : 0 ≤ mu (Z3 z L L) 0 0
  have : 0 ≤ Z 0 L L := (h3 L L).pos
  have f0 : Z 0 L L ≤ (D * rad (Z 0 a) ^ n) ^ L := by
    have := (h0 a).nonneg L0 LE
    --> this : 0 ≤ Z 0 a L
    nth_grw 2 [hL]; grw [(h0 L).submul a0 ha.2 n0, hs, e2 L L0]
    --> ⊢ (D * rad (Z 0 a) ^ L) ^ n ≤ (D * rad (Z 0 a) ^ n) ^ L
    rw [mul_pow, mul_pow, pow_right_comm]; gcongr; /-> ⊢ n ≤ L -/ nlinarith
  have f1 : (mu (N 1) 0 0 ^ L) ^ L ≤ mu (Z3 z L L) 0 0 * Z 0 L L * (C * rad (N 0) ^ L) ^ L := by
    have : 0 ≤ N 0 L := (h2 L).pos
    have := (h1 1).nonneg L0 LE
    --> this : 0 ≤ N 1 L
    grw [(h1 1).root 0 L0 LE, (h2 L).ray, e1 L L0, mul_pow, (h2 L).spec.root 0 L0 LE, (h3 L L).ray]
  have f2 : (Problem.count L : ℝ) ≤ exp v ^ (L ^ 3) := by
    rw [← exp_nat_mul]; apply le_exp_of_log_le
    --> ⊢ log ↑(Problem.count L) ≤ ↑(L ^ 3) * v
    have := hm L (by nlinarith); field_simp at this; /-> this : log ↑(Problem.count L) < ↑L ^ 3 * v -/ simpa using this.le
  iterate 2 refine le_of_pow_le_pow_left₀ L0.ne' (by positivity) ?_
  --> ⊢ (((mu (N 1) 0 0 ^ a) ^ n) ^ L) ^ L ≤ ((C * D * ((z * rexp v * rad (N 0)) ^ a * rad (Z 0 a)) ^ n) ^ L) ^ L
  rw [mul_pow _ _ n, ← pow_mul _ a, ← pow_mul _ a, ← hL]
  --> ⊢ ((mu (N 1) 0 0 ^ L) ^ L) ^ L ≤ ((C * D * ((z * rexp v * rad (N 0)) ^ L * rad (Z 0 a) ^ n)) ^ L) ^ L
  grw [f1, mul_assoc, mul_pow, (spec3 ..).root 0 L0 LE, Z3_le_count z hz, f0, f2]
  --> ⊢ z ^ (L * L * L) * rexp v ^ L ^ 3 * ((D * rad (Z 0 a) ^ n) ^ L * (C * rad (N 0) ^ L) ^ L) ^ L ≤ …
  apply le_of_eq; /-> ⊢ z ^ (L * L * L) * rexp v ^ L ^ 3 * ((D * rad (Z 0 a) ^ n) ^ L * (C * rad (N 0) ^ L) ^ L) ^ L = ((C * D * ((z * rexp v * rad (N 0)) ^ L * rad (Z 0 a) ^ n)) ^ L) ^ L -/ ring

end HC
end
end

section -- A.Model


/-! The networks and matrix product states that the data describe. -/
noncomputable section
namespace HC
open Finset Numerics
variable {m n t : ℕ}

theorem ite_iff {P : Prop} {_ : Decidable P} : (if P then 1 else 0) = 1 ↔ P := by simp
theorem zz_pos : 0 < zz := by rw [zz.eq]; /-> ⊢ 0 < Real.exp (-0.36230356) -/ positivity
theorem sign_sq (s) : sign s ^ 2 = 1 := by simp [sign.eq, pow_right_comm _ s]
theorem bit_lt (x k) : bit x k < 2 := by rw [bit.eq]; /-> ⊢ x / 2 ^ k % 2 < 2 -/ omega
def bits (n x : ℕ) : Col n := fun k => ⟨bit x k, bit_lt ..⟩
def col (m n s : ℕ) : Col n := bits n (spin m s)
def tens (t : ℕ) : Face (Fin 2) (Fin (tdim t)) := fun a b c d l dn r u => ten t a b c d l dn r u

theorem ten_sym (h : tensor t = 1) {a b c d l dn r u} (ha : a < 2) (hb : b < 2) (hc : c < 2) (hd : d < 2)
    (h1 : l < tdim t) (h2 : dn < tdim t) (h3 : r < tdim t) (h4 : u < tdim t) :
    ten t a c b d dn l u r = ten t a b c d l dn r u ∧
    ten t b a d c r dn l u = sign (tpar t dn) * sign (tpar t u) * ten t a b c d l dn r u ∧
    ten t c d a b l u r dn = sign (tpar t l) * sign (tpar t r) * ten t a b c d l dn r u := by
  have := tensor.spins.h1 (tensor.h2 h a ha b hb c hc d hd) l h1 dn h2 r h3 u h4
  --> this : tensor.same t a b c d l dn r u = 1
  simp only [tensor.same.h1 this, tensor.same.h2 this, tensor.same.h3 this, and_self]

def blk (m s v t w : ℕ) : ℝ := let x := col m (mn m); let D := tdim (mt m)
  if mK m = 1 then cyc fun i (l r : Fin D) => ten (mt m) (x s i) (x s (nx i)) (x t i) (x t (nx i)) l (v / D ^ i.1 % D) r (w / D ^ i.1 % D)
  else (zz ^ mn m) ^ 2 * (sq4 x (s / nS m) (t / nS m) v w * sq4 x (s % nS m) (t % nS m) v w)
def FF (m a u b : ℕ) : ℝ := if adj m (lab m a) (lab m b) = 1 then
  if mK m = 0 then dec (entry m a u b) else blk m (lab m a) (a % block m) (lab m b) (b % block m) else 0
@[reducible] def mps (m : ℕ) : Mps := ⟨nl m, mQ m, chi m, (adj m · · = 1),
  fun a b c d => face m (cls m a) (cls m b) (cls m c) (cls m d), lab m, FF m, fun u => sign (par m u)⟩

def V0 (f a b : ℕ) : ℕ → ℝ :=
  if 0 < a then Z3 zz a b else if 0 < b then Z2 zz (tens (f / 3)) (f % 3) b else (mps (f / 3)).Z1 (f % 3)

theorem dj_iff (e : wid m = n) {s t} : apart m s t = 1 ↔ s < nS m ∧ t < nS m ∧ dj (col m n s) (col m n t) := by
  rw [apart.eq, ite_iff]; /-> ⊢ s < nS m ∧ t < nS m ∧ ∑ k ∈ range (wid m), bit (spin m s) k * bit (spin m t) k = 0 ↔ … -/ simp [e, dj, col, bits, cp, Fin.forall_iff]
theorem dj_comm (x y : Col n) : dj x y ↔ dj y x := by simp only [dj, cp_comm]
theorem adj_comm (m s t) : adj m s t = 1 ↔ adj m t s = 1 := by
  simp only [adj.eq, ite_iff, dj_iff rfl, dj_comm, and_left_comm]
theorem cls_lt (m s) : cls m s < 4 := by rw [cls.eq, bit.eq, bit.eq]; /-> ⊢ (if mn m = 0 then 2 * (spin m s / 2 ^ 0 % 2) + spin m s / 2 ^ (mf m % 3) % 2 else 0) < 4 -/ split_ifs <;> omega

variable (h : model m = 1)
include h
theorem cols (e : wid m = n) {P : Col n → Prop} (hP : ∀ x, valid m x = 1 ↔ P (bits n x)) :
    Cols P fun s : Fin (nS m) => col m n s := by
  subst e
  --> P : Col (wid m) → Prop;  hP : ∀ (x : ℕ), valid m x = 1 ↔ P (bits (wid m) x)
  --> ⊢ Cols P fun s => col m (wid m) ↑s
  have e (x) (hx : x < 2 ^ wid m) : bits _ x = finFunctionFinEquiv.symm ⟨x, hx⟩ := by ext; /-> x✝ : Fin (wid m)  ⊢ ↑(bits (wid m) x x✝) = ↑(finFunctionFinEquiv.symm ⟨x, hx⟩ x✝) -/ simp [bits, bit.eq]
  --> e : ∀ (x : ℕ) (hx : x < 2 ^ wid m), bits (wid m) x = finFunctionFinEquiv.symm ⟨x, hx⟩
  have H (s : Fin _) := model.h4 h s s.2
  --> H : ∀ (s : Fin (nS m)), spin m ↑s < 2 ^ wid m ∧ valid m (spin m ↑s) = 1 ∧ place m (spin m ↑s) = ↑s
  refine ⟨fun s t k => ?_, fun x => ⟨fun k => ?_, fun ⟨s, k⟩ => k ▸ (hP _).1 (H s).2.1⟩⟩
  --> s t : Fin (nS m);  k : col m (wid m) ↑s = col m (wid m) ↑t  ⊢ s = t
  · simp [col, e, H] at k; ext; /-> k : spin m ↑s = spin m ↑t  ⊢ ↑s = ↑t -/ rw [← (H s).2.2, k, (H t).2.2]
  --> x : Col (wid m);  k : P x  ⊢ ∃ s, col m (wid m) ↑s = x
  · obtain ⟨⟨x, hx⟩, rfl⟩ := finFunctionFinEquiv.symm.surjective x
    --> x : ℕ;  hx : x < 2 ^ wid m;  k : P (finFunctionFinEquiv.symm ⟨x, hx⟩)
    --> ⊢ ∃ s, col m (wid m) ↑s = finFunctionFinEquiv.symm ⟨x, hx⟩
    rw [← e] at k ⊢
    --> k : P (bits (wid m) x)  ⊢ ∃ s, col m (wid m) ↑s = bits (wid m) x
    have := (model.h3 h x hx).neg_resolve_left ((hP _).2 k)
    --> this : place m x < nS m ∧ spin m (place m x) = x
    exact ⟨⟨_, this.1⟩, congrArg (bits _) this.2⟩

theorem ring_cols (e : mn m ≠ 0) : Cols ok1 fun s : Fin (nS m) => col m (mn m) s :=
  cols h (by simp [wid.eq, e]) fun x => by
    --> ⊢ valid m x = 1 ↔ ok1 (bits (mn m) x)
    rw [valid.eq, ite_iff]; /-> ⊢ ∑ k ∈ range (if mn m = 0 then mf m % 3 else mn m), bit x k * bit x (if k + 1 < wid m then k + 1 else 0) = 0 ↔ ok1 (bits (mn m) x) -/ simp [wid.eq, e, ok1, bits, cp, nx_val, Fin.forall_iff]

theorem net_eq (h0 : mK m = 0) (e : mn m = 0) : tr (row (mps m).W n) = Z2 zz (tens (mt m)) (mf m % 3) n := by
  have w : wid m = mf m % 3 + 1 := by simp [wid.eq, e]
  have C := cols h w (P := okp) fun x => by
    --> x : ℕ  ⊢ valid m x = 1 ↔ okp (bits (mf m % 3 + 1) x)
    rw [valid.eq, ite_iff]; /-> ⊢ ∑ k ∈ range (if mn m = 0 then mf m % 3 else mn m), bit x k * bit x (if k + 1 < wid m then k + 1 else 0) = 0 ↔ okp (bits (mf m % 3 + 1) x) -/ simp +contextual [w, e, okp, bits, cp, Fin.forall_iff]
  --> C : Cols okp fun s => col m (mf m % 3 + 1) ↑s
  have l : nS m = nl m := by simp [nl.eq, h0]
  rw [l] at C
  refine peps_eq _ C ((finCongr (by simp [mQ.eq, mD.eq, e])).trans finProdFinEquiv.symm) fun a b c d _ _ _ _ => ?_
  --> a b c d : Fin (nl m);  x✝³ x✝² x✝¹ x✝ : Fin (mps m).Q  ⊢ (long)
  have this (x y k) : (2 * y + bit x k) / 2 = y ∧ bit x k % 2 = bit x k := by have := bit_lt x k; /-> this : bit x k < 2 -/ omega
  simp [Mps.W, adj.eq, h0, dj_iff w, l, sq4, face.eq, mD.eq, e, cls.eq, this, this _ 0, mul_assoc, tens, col, bits]

theorem link_eq (h0 : mK m = 0) (hn : 0 < n) : tr (row (mps m).W n) = V0 (mf m) (min (mn m) n) (max (mn m) n) := by
  by_cases e : mn m = 0
  --> e : mn m = 0
  · rw [net_eq h h0 e, mt.eq]; /-> ⊢ Z2 zz (tens (mf m / 3)) (mf m % 3) n = V0 (mf m) (min (mn m) n) (max (mn m) n) -/ simp [V0, e, hn]
  --> e : ¬mn m = 0
  have w : wid m = mn m := by simp [wid.eq, e]
  have C := ring_cols h e
  --> C : Cols ok1 fun s => col m (mn m) ↑s
  have l : nS m = nl m := by simp [nl.eq, h0]
  rw [l] at C
  have : Unique (Fin (mQ m)) := by rw [mQ.eq, if_neg e]; /-> ⊢ Unique (Fin 1) -/ infer_instance
  rw [slab_eq zz C (by simp [Mps.W, adj.eq, h0, dj_iff w, l, sq4, face.eq, e]), V0, if_pos (by omega)]
  --> ⊢ Z3 zz (mn m) n = Z3 zz (min (mn m) n) (max (mn m) n)
  have := Z3_comm zz n (mn m); /-> this : Z3 zz n (mn m) = Z3 zz (mn m) n -/ grind

variable (T : tensor (mt m) = 1)
include T
theorem good : (mps m).Good := by
  have D0 := tensor.h1 T
  --> D0 : 0 < tdim (Numerics.mt m)
  refine ⟨adj_comm m, model.h5 h, fun a u b e => if_neg e, fun _ => sign_sq _, fun a ha u hu b hb => ?_, ?_⟩
  --> a : ℕ;  ha : a < (mps m).chi;  u : ℕ;  hu : u < (mps m).Q;  b : ℕ;  hb : b < (mps m).chi
  --> ⊢ (mps m).F b u a = (mps m).sg u * (mps m).F a u b
  · simp only [FF, adj_comm m (lab m b)]
    --> ⊢ (if adj m (lab m a) (lab m b) = 1 then if mK m = 0 then dec (entry m b u a) else blk m (lab m b) (b % block m) (lab m a) (a % block m) else 0) = sign (par m u) * if adj m (lab m a) (lab m b) = 1 then if mK m = 0 then dec (entry m a u b) else blk m (lab m a) (a % block m) (lab m b) (b % block m) else 0
    split_ifs with _ e
    --> _ : adj m (lab m a) (lab m b) = 1;  e : mK m = 0
    --> ⊢ dec (entry m b u a) = sign (par m u) * dec (entry m a u b)
    · have H := (model.h7 h).neg_resolve_left e
      --> H : ∀ a < chi m, ∀ u < mQ m, ∀ b < a + 1, if par m u % 2 = 0 then entry m b u a = entry m a u b else entry m b u a + entry m a u b = 9223372036854775808
      have h1 := H a ha u hu b; have h2 := H b hb u hu a
      --> h1 : b < a + 1 → if par m u % 2 = 0 then entry m b u a = entry m a u b else entry m b u a + entry m a u b = 9223372036854775808
      --> h2 : a < b + 1 → if par m u % 2 = 0 then entry m a u b = entry m b u a else entry m a u b + entry m b u a = 9223372036854775808
      rw [sign.eq, neg_one_pow_eq_pow_mod_two, dec.eq, dec.eq]
      --> ⊢ (↑(entry m b u a) - 4611686018427387904) / 288230376151711744 = (-1) ^ (par m u % 2) * ((↑(entry m a u b) - 4611686018427387904) / 288230376151711744)
      rcases Nat.mod_two_eq_zero_or_one (par m u) with e | e <;> simp [e] at h1 h2 ⊢
      --> e : par m u % 2 = 0;  h1 : b ≤ a → entry m b u a = entry m a u b
      --> h2 : a ≤ b → entry m a u b = entry m b u a  ⊢ entry m b u a = entry m a u b
      · omega
      --> e : par m u % 2 = 1;  h1 : b ≤ a → entry m b u a + entry m a u b = 9223372036854775808
      --> h2 : a ≤ b → entry m a u b + entry m b u a = 9223372036854775808
      --> ⊢ (↑(entry m b u a) - 4611686018427387904) / 288230376151711744 = -((↑(entry m a u b) - 4611686018427387904) / 288230376151711744)
      · have : entry m b u a + entry m a u b = 2 ^ 63 := by omega
        rify at this; /-> this : ↑(entry m b u a) + ↑(entry m a u b) = 2 ^ 63 -/ linarith
    --> _ : adj m (lab m a) (lab m b) = 1;  e : ¬mK m = 0  ⊢ … = sign (par m u) * …
    · rw [par.eq, if_neg (by have := model.h1 h; omega), sign.eq, pow_zero, one_mul, blk, blk]
      split_ifs
      --> h✝ : mK m = 1  ⊢ (long)
      · exact row_sym (W := tens (mt m)) (fun u => sign (tpar (mt m) u)) (fun _ => sign_sq _)
          (fun a b c d l dn r u => (ten_sym T a.2 b.2 c.2 d.2 l.2 dn.2 r.2 u.2).2.2)
          (_, fun _ => ⟨_, Nat.mod_lt _ D0⟩) (_, fun _ => ⟨_, Nat.mod_lt _ D0⟩)
      --> h✝ : ¬mK m = 1
      --> ⊢ (zz ^ mn m) ^ 2 * (sq4 (col m (mn m)) (lab m b / nS m) (lab m a / nS m) (b % block m) (a % block m) * sq4 (col m (mn m)) (lab m b % nS m) (lab m a % nS m) (b % block m) (a % block m)) = (zz ^ mn m) ^ 2 * (sq4 (col m (mn m)) (lab m a / nS m) (lab m b / nS m) (a % block m) (b % block m) * sq4 (col m (mn m)) (lab m a % nS m) (lab m b % nS m) (a % block m) (b % block m))
      · simp only [sq4, dj_comm, and_left_comm]
    --> _ : ¬adj m (lab m a) (lab m b) = 1  ⊢ 0 = sign (par m u) * 0
    · simp
  --> ⊢ FaceSym (mps m).w (mps m).sg (mps m).Q
  · intro a b c d l h1 dn h2 r h3 u h4
    --> a b c d l : ℕ;  h1 : l < (mps m).Q;  dn : ℕ;  h2 : dn < (mps m).Q;  r : ℕ;  h3 : r < (mps m).Q;  u : ℕ
    --> h4 : u < (mps m).Q
    --> ⊢ (mps m).w b a d c r dn l u = (mps m).sg dn * (mps m).sg u * (mps m).w a b c d l dn r u ∧ (mps m).w c d a b l u r dn = (mps m).sg l * (mps m).sg r * (mps m).w a b c d l dn r u
    by_cases e : mn m = 0 <;> simp only [face.eq, par.eq, mD.eq, mQ.eq, e, if_true, if_false] at h1 h2 h3 h4 ⊢
    swap; /-> e : ¬mn m = 0;  h1 : l < 1;  h2 : dn < 1;  h3 : r < 1;  h4 : u < 1  ⊢ zz ^ mn m = sign 0 * sign 0 * zz ^ mn m ∧ zz ^ mn m = sign 0 * sign 0 * zz ^ mn m -/ simp [sign.eq]
    --> e : mn m = 0;  h1 : l < tdim (Numerics.mt m) * tdim (Numerics.mt m)
    --> h2 : dn < tdim (Numerics.mt m) * tdim (Numerics.mt m)
    --> h3 : r < tdim (Numerics.mt m) * tdim (Numerics.mt m)
    --> h4 : u < tdim (Numerics.mt m) * tdim (Numerics.mt m)  ⊢ (long)
    have x (a) : cls m a / 2 < 2 := by have := cls_lt m a; /-> this : cls m a < 4 -/ omega
    have y (a) := Nat.mod_lt (cls m a) two_pos
    --> y : ∀ (a : ℕ), cls m a % 2 < 2  ⊢ (long)
    have z (a) := Nat.mod_lt a D0
    --> z : ∀ (a : ℕ), a % tdim (Numerics.mt m) < tdim (Numerics.mt m)  ⊢ (long)
    have w := @Nat.div_lt_of_lt_mul
    --> w : ∀ {m n k : ℕ}, m < n * k → m / n < k  ⊢ (long)
    obtain ⟨-, e1, e2⟩ := ten_sym T (x a) (x b) (x c) (x d) (w h1) (w h2) (w h3) (w h4)
    obtain ⟨-, e3, e4⟩ := ten_sym T (y a) (y b) (y c) (y d) (z l) (z dn) (z r) (z u)
    simp only [e1, e2, e3, e4, sign.eq]; constructor <;> ring

theorem strip_eq (h0 : mK m ≠ 0) : (mps m).Z1 0 = V0 (mf m) (4 * (mK m - 1)) (mn m) := by
  have e : mn m ≠ 0 := by have := model.h1 h; /-> this : mK m = 0 ∧ (mn m = 0 ∨ mf m = 0) ∨ mK m = 1 ∧ 0 < mn m ∧ mf m % 3 = 0 ∨ mK m = 2 ∧ 4 ≤ mn m -/ omega
  have w : wid m = mn m := by simp [wid.eq, e]
  have f (s) (x : Fin (block m)) : lab m (x + block m * s) = s := by simp [lab.eq, h0, Nat.add_mul_div_left _ _ x.pos]
  have g (x : Fin (block m)) := Nat.mod_eq_of_lt x.2
  --> g : ∀ (x : Fin (block m)), ↑x % block m = ↑x
  ext n
  --> n : ℕ  ⊢ (mps m).Z1 0 n = V0 (mf m) (4 * (mK m - 1)) (mn m) n
  rw [(good h T).blocked (by simp [mQ.eq, e]) ((model.h6 h).resolve_left h0) (by simp [lab.eq, h0])]
  --> ⊢ tr (fun p q => (mps m).F (↑p.2.1 + block m * ↑p.1) 0 (↑q.2.1 + block m * ↑q.1) * (mps m).F (↑p.2.2 + block m * ↑p.1) 0 (↑q.2.2 + block m * ↑q.1)) n = V0 (mf m) (4 * (mK m - 1)) (mn m) n
  obtain k | k | k := model.h1 h
  --> k : mK m = 0 ∧ (mn m = 0 ∨ mf m = 0)
  · omega
  --> k : mK m = 1 ∧ 0 < mn m ∧ mf m % 3 = 0
  · have C := ring_cols h e
    --> C : Cols ok1 fun s => col m (mn m) ↑s
    have l : nS m = nl m := by simp [nl.eq, k]
    rw [l] at C
    refine (ring_eq zz C (A := tens (mt m)) ((finCongr (by simp [block.eq, mD.eq, k])).trans finFunctionFinEquiv.symm)
      (fun s (v : Fin (block m)) t w => FF m (v + block m * s) 0 (w + block m * t)) fun s v t u => ?_).trans ?_
    --> s : Fin (nl m);  v : Fin (block m);  t : Fin (nl m);  u : Fin (block m)
    --> ⊢ FF m (↑v + block m * ↑s) 0 (↑u + block m * ↑t) = ind (dj (col m (mn m) ↑s) (col m (mn m) ↑t)) * row (tens (Numerics.mt m)) (mn m) (col m (mn m) ↑s, ((finCongr ⋯).trans finFunctionFinEquiv.symm) v) (col m (mn m) ↑t, ((finCongr ⋯).trans finFunctionFinEquiv.symm) u)
    · by_cases H : dj (col m (mn m) s) (col m _ t) <;> simp [FF, f, g, k, blk, adj.eq, dj_iff w, l, H, row, tens]
    --> ⊢ Z2 zz (tens (Numerics.mt m)) 0 (mn m) n = V0 (mf m) (4 * (mK m - 1)) (mn m) n
    · rw [mt.eq]; /-> ⊢ Z2 zz (tens (mf m / 3)) 0 (mn m) n = V0 (mf m) (4 * (mK m - 1)) (mn m) n -/ simp [V0, k]
  --> k : mK m = 2 ∧ 4 ≤ mn m
  · have l : nl m = nS m * nS m := by simp [nl.eq, k]
    have b : block m = nS m := by simp [block.eq, k]
    rw [b] at f g ⊢
    --> f : ∀ (s : ℕ) (x : Fin (nS m)), lab m (↑x + nS m * s) = s;  g : ∀ (x : Fin (nS m)), ↑x % nS m = ↑x
    --> ⊢ tr (fun p q => (mps m).F (↑p.2.1 + nS m * ↑p.1) 0 (↑q.2.1 + nS m * ↑q.1) * (mps m).F (↑p.2.2 + nS m * ↑p.1) 0 (↑q.2.2 + nS m * ↑q.1)) n = V0 (mf m) (4 * (mK m - 1)) (mn m) n
    refine (torus_eq zz (ring_cols h e) ((finCongr l).trans finProdFinEquiv.symm)
      (fun s v t w => FF m (v + nS m * s) 0 (w + nS m * t)) fun s v t u => ?_).trans (by simp [V0, k, Z3_comm])
    --> s : Fin (nl m);  v : Fin (nS m);  t : Fin (nl m);  u : Fin (nS m)
    --> ⊢ FF m (↑v + nS m * ↑s) 0 (↑u + nS m * ↑t) = (zz ^ mn m) ^ 2 * (sq4 (fun s => col m (mn m) ↑s) (((finCongr l).trans finProdFinEquiv.symm) s).1 (((finCongr l).trans finProdFinEquiv.symm) t).1 v u * sq4 (fun s => col m (mn m) ↑s) (((finCongr l).trans finProdFinEquiv.symm) s).2 (((finCongr l).trans finProdFinEquiv.symm) t).2 v u)
    have this (s : Fin (nl m)) : s / nS m < nS m ∧ s % nS m < nS m := ⟨(s.cast l).divNat.2, (s.cast l).modNat.2⟩
    rw [FF, f, f]; split_ifs with H
    --> H : adj m ↑s ↑t = 1  ⊢ blk m (↑s) ((↑v + nS m * ↑s) % block m) (↑t) ((↑u + nS m * ↑t) % block m) = …
    · simp [b, g, k, blk, sq4]
    --> H : ¬adj m ↑s ↑t = 1
    --> ⊢ 0 = (zz ^ mn m) ^ 2 * (sq4 (fun s => col m (mn m) ↑s) (((finCongr l).trans finProdFinEquiv.symm) s).1 (((finCongr l).trans finProdFinEquiv.symm) t).1 v u * sq4 (fun s => col m (mn m) ↑s) (((finCongr l).trans finProdFinEquiv.symm) s).2 (((finCongr l).trans finProdFinEquiv.symm) t).2 v u)
    · rw [adj.eq, ite_iff] at H; simp [k, dj_iff w, this, sq4] at H ⊢; /-> H : dj (col m (mn m) (↑s / nS m)) (col m (mn m) (↑t / nS m)) → ¬dj (col m (mn m) (↑s % nS m)) (col m (mn m) (↑t % nS m))  ⊢ (long) -/ tauto

end HC
end
end

section -- A.Engine

/-! The rules of the certificate are sound. -/
noncomputable section
namespace HC
open Finset Numerics
variable {i k d f a b c s n m : ℕ}

def qty (k f a b c : ℕ) : ℝ := if k < 2 then mu (V0 f a b) k c else if k = 2 then V0 f a b c else zz * Real.exp value
def Bnd (d : ℕ) (x v : ℝ) : Prop := if d = 0 then v ≤ x else x ≤ v
def Fct (i : ℕ) : Prop := Bnd (dir i) (qty (kind i) (fam i) (xa i) (xb i) (xc i)) (Numerics.val i)
@[reducible] def claim (n : ℕ) : Claim := ⟨ir n, theta n, resid n, tol n 0, tol n 1, centre n,
  by simp [tol.eq, centre.eq, max_comm, min_comm], by simp [centre.eq]⟩
def Job (n : ℕ) : Prop := if ir n = 0 then (mps (im n)).Z1 0 4 ≤ tr4 n else (claim n).Holds ((mps (im n)).Z1 (ij n))
abbrev obj (i : ℕ) := V0 (of i) (oa i) (ob i)
structure Ctx (i : ℕ) : Prop where
  mod : ∀ {m}, m < nM → model m = 1
  ten : ∀ {m}, m < nM → tensor (mt m) = 1
  job : ∀ n < nI, im n < nM → Job n
  ih : ∀ p < nF, time p < time i → Fct p
  neg : ¬ Fct i
  ok : step i (rule i) = 1

theorem term_eq (e x u) : Numerics.term i s e x u = coef i u * ((-1) ^ s) ^ ex i u * x ^ (ex i u - e) := by
  rw [Numerics.term.eq, ← pow_mul, neg_one_pow_eq_ite]; /-> ⊢ (if s * ex i u % 2 = 0 then coef i u else -coef i u) * x ^ (ex i u - e) = (coef i u * if Even (s * ex i u) then 1 else -1) * x ^ (ex i u - e) -/ grind

theorem near_le {e} {m t z : ℝ} (h : |z| ≤ t) : near i s e m t ≤ poly i s e (m * (1 + z)) := by
  have q (B C : ℝ) : min (C * (t * t / 2) - |B| * t) (-(|B| * t) / 2) ≤ B * z + C * (z * z / 2) := by
    grw [← neg_abs_le (B * z), abs_mul, ← abs_mul_abs_self z]
    --> ⊢ min (C * (t * t / 2) - |B| * t) (-(|B| * t) / 2) ≤ -(|B| * |z|) + C * (|z| * |z| / 2)
    have := abs_nonneg z; have := abs_nonneg B
    --> this✝ : 0 ≤ |z|;  this : 0 ≤ |B|
    generalize |z| = z, |B| = B at *
    --> h : z ≤ t;  this✝ : 0 ≤ z;  this : 0 ≤ B
    --> ⊢ min (C * (t * t / 2) - B * t) (-(B * t) / 2) ≤ -(B * z) + C * (z * z / 2)
    rcases le_total (C * t) B with k | k
    --> k : C * t ≤ B
    · have : C * z ≤ B := by rcases le_total C 0 with c | c <;> nlinarith
      exact min_le_of_left_le (by nlinarith)
    --> k : B ≤ C * t
    · refine min_le_of_right_le ?_
      --> ⊢ -(B * t) / 2 ≤ -(B * z) + C * (z * z / 2)
      rcases (le_trans ‹0 ≤ z› h).eq_or_lt with rfl | t0
      --> h : z ≤ 0;  k : B ≤ C * 0  ⊢ -(B * 0) / 2 ≤ -(B * z) + C * (z * z / 2)
      · simp [h.antisymm ‹_›]
      --> t0 : 0 < t
      nlinarith [mul_nonneg this (sq_nonneg (t - z)), mul_le_mul_of_nonneg_right k (sq_nonneg z)]
  grw [near.eq, q]
  --> ⊢ (∑ u ∈ range (nt i), near.y i s e m t u * ↑(near.k i s e m t u)) * z + (∑ u ∈ range (nt i), near.y i s e m t u * ↑(near.k i s e m t u * (near.k i s e m t u - 1))) * (z * z / 2) + ∑ u ∈ range (nt i), (near.y i s e m t u - |near.y i s e m t u| * ((1 + t) ^ near.k i s e m t u - (1 + ↑(near.k i s e m t u) * (t + ↑(near.k i s e m t u - 1) * (t * t / 2))))) ≤ poly i s e (m * (1 + z))
  simp only [sum_mul, ← sum_add_distrib, poly.eq]; gcongr 1 with u
  --> u : ℕ;  a✝ : u ∈ range (nt i)  ⊢ … * z + … * (z * z / 2) + … ≤ term i s e (m * (1 + z)) u
  have : Numerics.term i s e (m * (1 + z)) u = near.y i s e m t u * (1 + z) ^ near.k i s e m t u := by
    simp only [near.y.eq, near.k.eq, term_eq, mul_pow, mul_assoc]
  rw [this]
  --> ⊢ … ≤ near.y i s e m t u * (1 + z) ^ near.k i s e m t u
  generalize near.y i s e m t u = y, near.k i s e m t u = k
  --> y : ℝ;  k : ℕ
  --> ⊢ y * ↑k * z + y * ↑(k * (k - 1)) * (z * z / 2) + (y - |y| * ((1 + t) ^ k - (1 + ↑k * (t + ↑(k - 1) * (t * t / 2))))) ≤ y * (1 + z) ^ k
  have := (abs_le.1 ((abs_mul y _).trans_le (mul_le_mul_of_nonneg_left (taylor h k) (abs_nonneg y)))).1
  --> this : -(|y| * ((1 + t) ^ k - (1 + ↑k * t + ↑k * (↑k - 1) / 2 * t ^ 2))) ≤ y * ((1 + z) ^ k - (1 + ↑k * z + ↑k * (↑k - 1) / 2 * z ^ 2))
  rcases k with _ | k; /-> this : -(|y| * ((1 + t) ^ 0 - (1 + ↑0 * t + ↑0 * (↑0 - 1) / 2 * t ^ 2))) ≤ y * ((1 + z) ^ 0 - (1 + ↑0 * z + ↑0 * (↑0 - 1) / 2 * z ^ 2))  ⊢ y * ↑0 * z + y * ↑(0 * (0 - 1)) * (z * z / 2) + (y - |y| * ((1 + t) ^ 0 - (1 + ↑0 * (t + ↑(0 - 1) * (t * t / 2))))) ≤ y * (1 + z) ^ 0 -/ simp
  --> this : -(|y| * ((1 + t) ^ (k + 1) - (1 + ↑(k + 1) * t + ↑(k + 1) * (↑(k + 1) - 1) / 2 * t ^ 2))) ≤ y * ((1 + z) ^ (k + 1) - (1 + ↑(k + 1) * z + ↑(k + 1) * (↑(k + 1) - 1) / 2 * z ^ 2))
  --> ⊢ y * ↑(k + 1) * z + y * ↑((k + 1) * (k + 1 - 1)) * (z * z / 2) + (y - |y| * ((1 + t) ^ (k + 1) - (1 + ↑(k + 1) * (t + ↑(k + 1 - 1) * (t * t / 2))))) ≤ y * (1 + z) ^ (k + 1)
  push_cast at *; /-> this : -(|y| * ((1 + t) ^ (k + 1) - (1 + (↑k + 1) * t + (↑k + 1) * (↑k + 1 - 1) / 2 * t ^ 2))) ≤ y * ((1 + z) ^ (k + 1) - (1 + (↑k + 1) * z + (↑k + 1) * (↑k + 1 - 1) / 2 * z ^ 2))  ⊢ y * (↑k + 1) * z + y * ((↑k + 1) * ↑k) * (z * z / 2) + (y - |y| * ((1 + t) ^ (k + 1) - (1 + (↑k + 1) * (t + ↑k * (t * t / 2))))) ≤ y * (1 + z) ^ (k + 1) -/ linarith

theorem above_le {e} {l u t x : ℝ} (h : above d i s e l u t = 1) (h1 : l ≤ x) (h2 : x ≤ u) : t ≤ poly i s e x := by
  induction d using Nat.strong_induction_on generalizing l u with | _ d ih
  --> ih : ∀ m < d, ∀ {l u : ℝ}, above m i s e l u t = 1 → l ≤ x → x ≤ u → t ≤ poly i s e x
  rw [above.eq_def] at h; split_ifs at h with k _ k'
  --> k : 0 < l + u ∧ t < near i s e ((l + u) / 2) ((u - l) / (l + u));  h : 1 = 1
  · have := k.1
    --> this : 0 < l + u
    grw [k.2, near_le (z := (2 * x - l - u) / (l + u))]
    --> ⊢ poly i s e ((l + u) / 2 * (1 + (2 * x - l - u) / (l + u))) ≤ poly i s e x
    · apply le_of_eq; congr 1; field_simp; /-> ⊢ l + u + (2 * x - l - u) = 2 * x -/ ring
    --> ⊢ |(2 * x - l - u) / (l + u)| ≤ (u - l) / (l + u)
    · rw [abs_le]; /-> ⊢ -((u - l) / (l + u)) ≤ (2 * x - l - u) / (l + u) ∧ (2 * x - l - u) / (l + u) ≤ (u - l) / (l + u) -/ constructor <;> field_simp <;> linarith
  --> k : ¬(0 < l + u ∧ t < near i s e ((l + u) / 2) ((u - l) / (l + u)));  _ : ¬d = 0
  --> k' : above (d - 1) i s e ((l + u) / 2) u t = 1;  h : above (d - 1) i s e l ((l + u) / 2) t = 1
  · exact (le_total x _).elim (ih _ (by omega) h h1) (ih _ (by omega) k' · h2)

namespace Ctx
variable (C : Ctx i)
include C
theorem get (h : has i k d f a b c = 1) : Bnd d (qty k f a b c) (bd i k d f a b c) := by
  rw [bd.eq, if_pos (has.h1 h)]
  --> ⊢ Bnd d (qty k f a b c) (Numerics.val (ref i k d f a b c))
  have := fits.h1 (has.h1 h)
  --> this : (kind (ref i k d f a b c) = k ∧ fam (ref i k d f a b c) = f ∧ xa (ref i k d f a b c) = a ∧ xb (ref i k d f a b c) = b) ∧ (xc (ref i k d f a b c) = c ∨ k < 2 ∧ if d = 0 then c ≤ xc (ref i k d f a b c) else xc (ref i k d f a b c) ≤ c) ∧ if ref i k d f a b c = i then dir (ref i k d f a b c) + d = 1 else dir (ref i k d f a b c) = d ∧ time (ref i k d f a b c) < time i ∧ ref i k d f a b c < nF
  generalize ref i k d f a b c = p at *
  --> p : ℕ
  --> this : (kind p = k ∧ fam p = f ∧ xa p = a ∧ xb p = b) ∧ (xc p = c ∨ k < 2 ∧ if d = 0 then c ≤ xc p else xc p ≤ c) ∧ if p = i then dir p + d = 1 else dir p = d ∧ time p < time i ∧ p < nF
  --> ⊢ Bnd d (qty k f a b c) (Numerics.val p)
  obtain ⟨⟨rfl, rfl, rfl, rfl⟩, h1, h2⟩ := this
  --> h : has i (kind p) d (fam p) (xa p) (xb p) c = 1
  --> h1 : xc p = c ∨ kind p < 2 ∧ if d = 0 then c ≤ xc p else xc p ≤ c
  --> h2 : if p = i then dir p + d = 1 else dir p = d ∧ time p < time i ∧ p < nF
  --> ⊢ Bnd d (qty (kind p) (fam p) (xa p) (xb p) c) (Numerics.val p)
  have h3 := C.ih p; have h4 := C.neg
  --> h3 : p < nF → time p < time i → Fct p;  h4 : ¬Fct i
  have := mu_anti (V0 (fam p) (xa p) (xb p)) (kind p)
  --> this : Antitone (mu (V0 (fam p) (xa p) (xb p)) (kind p))
  replace := And.intro (@this c (xc p)) (@this (xc p) c)
  --> this : (c ≤ xc p → mu (V0 (fam p) (xa p) (xb p)) (kind p) (xc p) ≤ mu (V0 (fam p) (xa p) (xb p)) (kind p) c) ∧ (xc p ≤ c → mu (V0 (fam p) (xa p) (xb p)) (kind p) c ≤ mu (V0 (fam p) (xa p) (xb p)) (kind p) (xc p))
  unfold Fct Bnd qty at *; grind (splits := 30)

theorem lo (hs : s < 2 := by omega) : bd i s 0 f a b k ≤ mu (V0 f a b) s k := by
  by_cases h : has i s 0 f a b k = 1
  --> h : has i s 0 f a b k = 1
  · simpa only [Bnd, qty, hs, if_true] using C.get h
  --> h : ¬has i s 0 f a b k = 1
  · rw [has.eq, ite_iff] at h; rw [bd.eq, if_neg h]; /-> h : ¬fits i (ref i s 0 f a b k) s 0 f a b k = 1  ⊢ 0 ≤ mu (V0 f a b) s k -/ apply mu_nonneg
theorem lo' (s k) (hs : s < 2 := by omega) : Numerics.lo i s k ≤ mu (obj i) s k := lo.eq ▸ C.lo
theorem hi (h : hashi i s k = 1) (hs : s < 2 := by omega) : mu (obj i) s k ≤ hi i s k := by
  simpa only [Bnd, qty, hs, if_true, hi.eq] using! C.get (hashi.h1 h)
theorem rad (h : hasrad i f a b = 1) : rad (V0 f a b) ≤ radius i f a b :=
  radius.eq ▸ max_le_max (C.get (hasrad.h1 h).1) (C.get (hasrad.h1 h).2)
theorem lk (h : haslk i d k = 1) : Bnd d (V0 (3 * aux i + k) 0 (la i) (lb i)) (lk i d k) := lk.eq ▸ C.get (haslk.h1 h)

theorem net (h : net m f = 1) (a) : IsSpec (Z2 zz (tens (f / 3)) (f % 3) a) ∧
    ∀ k b, Z2 zz (tens (f / 3)) k a b = Z2 zz (tens (f / 3)) k b a := by
  obtain ⟨h1, h2, h3, rfl⟩ := net.h1 h
  --> h1 : m < nM;  h2 : mK m = 0;  h3 : mn m = 0;  h : Numerics.net m (mf m) = 1
  --> ⊢ IsSpec (Z2 zz (tens (mf m / 3)) (mf m % 3) a) ∧ ∀ (k b : ℕ), Z2 zz (tens (mf m / 3)) k a b = Z2 zz (tens (mf m / 3)) k b a
  rw [← mt.eq, ← net_eq (C.mod h1) h2 h3]
  --> ⊢ IsSpec (tr (row (mps m).W a)) ∧ ∀ (k b : ℕ), Z2 zz (tens (Numerics.mt m)) k a b = Z2 zz (tens (Numerics.mt m)) k b a
  exact ⟨((good (C.mod h1) (C.ten h1)).trial a).spec, fun _ _ => Z2_swap _
    (fun a b c d l dn r u => (ten_sym (C.ten h1) a.2 b.2 c.2 d.2 l.2 dn.2 r.2 u.2).1) ..⟩

theorem spec : IsSpec (obj i) := by
  have := (step.h1 C.ok).2
  --> this : 0 < oa i ∨ if ob i = 0 then of i / 3 < nM else Numerics.net (home (of i)) (of i) = 1
  rw [obj, V0]; split_ifs
  --> h✝ : 0 < oa i  ⊢ IsSpec (Z3 zz (oa i) (ob i))
  · apply spec3
  --> h✝¹ : ¬0 < oa i;  h✝ : 0 < ob i  ⊢ IsSpec (Z2 zz (tens (of i / 3)) (of i % 3) (ob i))
  · exact (C.net (m := home (of i)) (by grind) _).1
  --> h✝¹ : ¬0 < oa i;  h✝ : ¬0 < ob i  ⊢ IsSpec ((mps (of i / 3)).Z1 (of i % 3))
  · have : of i / 3 < nM := by grind
    exact (good (C.mod this) (C.ten this)).spec _

theorem mom (h : hasmom i d n = 1) : Bnd d (obj i n) (moment i d n) := by
  obtain ⟨h0, h⟩ := hasmom.h1 h
  --> h0 : 0 < n;  h : has i 2 d (of i) (min (oa i) n) (max (oa i) (min (ob i) n)) (max (ob i) n) = 1
  obtain ⟨h1, h2⟩ := step.h1 C.ok
  --> h1 : oa i ≤ ob i
  --> h2 : 0 < oa i ∨ if ob i = 0 then of i / 3 < nM else Numerics.net (home (of i)) (of i) = 1
  rw [moment.eq]; convert C.get h
  --> ⊢ obj i n = qty 2 (of i) (min (oa i) n) (max (oa i) (min (ob i) n)) (max (ob i) n)
  simp [qty, obj, V0, h0]
  --> ⊢ (if 0 < oa i then Z3 zz (oa i) (ob i) else if 0 < ob i then Z2 zz (tens (of i / 3)) (of i % 3) (ob i) else (mps (of i / 3)).Z1 (of i % 3)) n = (if 0 < oa i then Z3 zz (min (oa i) n) (max (oa i) (min (ob i) n)) else if 0 < oa i ∨ 0 < ob i then Z2 zz (tens (of i / 3)) (of i % 3) (max (oa i) (min (ob i) n)) else (mps (of i / 3)).Z1 (of i % 3)) (max (ob i) n)
  rcases (oa i).eq_zero_or_pos with a | a
  --> a : oa i = 0
  · rcases (ob i).eq_zero_or_pos with b | b <;> simp [a, b]
    --> b : ob i > 0
    --> ⊢ Z2 zz (tens (of i / 3)) (of i % 3) (ob i) n = Z2 zz (tens (of i / 3)) (of i % 3) (min (ob i) n) (max (ob i) n)
    have := (C.net (m := home (of i)) (f := of i) (by grind) n).2 (of i % 3) (ob i); /-> this : Z2 zz (tens (of i / 3)) (of i % 3) n (ob i) = Z2 zz (tens (of i / 3)) (of i % 3) (ob i) n -/ grind
  --> a : oa i > 0
  · have := Z3_swap zz (oa i) (ob i) n; have := congrFun (Z3_comm zz (oa i) n) (ob i)
    --> this✝ : Z3 zz (oa i) (ob i) n = Z3 zz (oa i) n (ob i)
    --> this : Z3 zz (oa i) n (ob i) = Z3 zz n (oa i) (ob i)
    simp [a]; /-> ⊢ Z3 zz (oa i) (ob i) n = Z3 zz (min (oa i) n) (max (oa i) (min (ob i) n)) (max (ob i) n) -/ grind

theorem trial (h : linked i m = 1) : Trial (obj i) fun j => V0 (3 * m + j) 0 (la i) (lb i) := by
  have cg {p u v} (h : Trial p u) (e : ∀ j < 3, v j = u j) : Trial p v := by simpa +contextual only [Trial, e] using h
  have e (j) (h : j < 3) : (3 * m + j) / 3 = m := by omega
  replace h := linked.h1 h
  --> h : if 0 < la i then oa i = la i ∧ ob i = lb i else m < nM ∧ mK m = 0 ∧ 0 < lb i ∧ of i = mf m ∧ oa i = min (mn m) (lb i) ∧ ob i = max (mn m) (lb i)
  split_ifs at h with a
  --> a : 0 < la i;  h : oa i = la i ∧ ob i = lb i
  · simp only [obj, h, V0.eq_1 (of i), if_pos a]
    --> ⊢ Trial (Z3 zz (la i) (lb i)) fun j => V0 (3 * m + j) 0 (la i) (lb i)
    exact cg (trial3 zz (tens m) _ _) fun j hj => by rw [V0, e j hj]; /-> j : ℕ;  hj : j < 3  ⊢ (if 0 < 0 then Z3 zz 0 (la i) else if 0 < la i then Z2 zz (tens m) ((3 * m + j) % 3) (la i) else (mps m).Z1 ((3 * m + j) % 3)) (lb i) = Z2 zz (tens m) j (la i) (lb i) -/ simp [a, Nat.mod_eq_of_lt hj]
  --> a : ¬0 < la i
  --> h : m < nM ∧ mK m = 0 ∧ 0 < lb i ∧ of i = mf m ∧ oa i = min (mn m) (lb i) ∧ ob i = max (mn m) (lb i)
  · simp only [obj, h.2.2.2, ← link_eq (C.mod h.1) h.2.1 h.2.2.1]
    --> ⊢ Trial (tr (row (mps m).W (lb i))) fun j => V0 (3 * m + j) 0 (la i) (lb i)
    exact cg ((good (C.mod h.1) (C.ten h.1)).trial _) fun j hj => by rw [V0, e j hj]; /-> j : ℕ;  hj : j < 3  ⊢ (if 0 < 0 then Z3 zz 0 (la i) else if 0 < la i then Z2 zz (tens m) ((3 * m + j) % 3) (la i) else (mps m).Z1 ((3 * m + j) % 3)) (lb i) = (mps m).Z1 j (lb i) -/ simp [a, Nat.mod_eq_of_lt hj]

theorem strip (h : isstrip i m k = 1) : obj i = (mps m).Z1 k := by
  obtain ⟨h1, h⟩ := isstrip.h1 h
  --> h1 : m < nM
  --> h : if mK m = 0 then (of i = 3 * m + k ∧ oa i = 0 ∧ ob i = 0) ∧ k < 3 else of i = mf m ∧ oa i = 4 * (mK m - 1) ∧ ob i = mn m ∧ k = 0
  split_ifs at h with e <;> simp only [obj, h]
  --> e : mK m = 0;  h : (of i = 3 * m + k ∧ oa i = 0 ∧ ob i = 0) ∧ k < 3
  --> ⊢ V0 (3 * m + k) 0 0 = (mps m).Z1 k
  · simp [V0, Nat.mul_add_div, Nat.div_eq_of_lt h.2, Nat.mod_eq_of_lt h.2]
  --> e : ¬mK m = 0;  h : of i = mf m ∧ oa i = 4 * (mK m - 1) ∧ ob i = mn m ∧ k = 0
  --> ⊢ V0 (mf m) (4 * (mK m - 1)) (mn m) = (mps m).Z1 0
  · rw [strip_eq (C.mod h1) (C.ten h1) e]

theorem second {b} (h : second i b = 1) : b < mu (obj i) 0 1 := by
  obtain ⟨h1, h2, h3, h4, h5, h6⟩ := second.h1 h
  --> h1 : linked i (aux i) = 1;  h2 : haslk i 0 1 = 1;  h3 : haslk i 1 2 = 1;  h4 : b < Numerics.lo i 0 0
  --> h5 : b * Numerics.lk i 1 0 < Numerics.lk i 0 1
  --> h6 : Numerics.lk i 1 2 + Numerics.lo i 0 0 * b * Numerics.lk i 1 0 < (Numerics.lo i 0 0 + b) * Numerics.lk i 0 1
  exact (C.trial h1).temple (C.lk (linked.h2 h1)) (C.lk h2) (C.lk h3) (C.lo' 0 0) h4.le h5.le h6

theorem lin (h : lin i = 1) : False := by
  have H := lin.h2 h
  --> H : ∀ u < nt i, hasmom i (lin.d i u) (ex i u) = 1 ∧ ex i 0 ≤ ex i u
  have up {s k} (hs : s < 2) (h : 0 < lin.h i s k) : mu (obj i) s k ≤ lin.h i s k := by
    rw [lin.h.eq] at *; split_ifs at *; /-> h✝ : units i s < k;  h : 0 < 0  ⊢ mu (obj i) s k ≤ 0 -/ simp at h
    --> h✝ : ¬units i s < k;  h : 0 < Numerics.hi i s k  ⊢ mu (obj i) s k ≤ Numerics.hi i s k
    refine C.hi ?_; rw [hashi.eq, has.eq]; rw [hi.eq, bd.eq] at h; /-> h : 0 < if fits i (ref i s 1 (of i) (oa i) (ob i) k) s 1 (of i) (oa i) (ob i) k = 1 then Numerics.val (ref i s 1 (of i) (oa i) (ob i) k) else 0  ⊢ (if (if fits i (ref i s 1 (of i) (oa i) (ob i) k) s 1 (of i) (oa i) (ob i) k = 1 then 1 else 0) = 1 then 1 else 0) = 1 -/ grind
  refine (lin.h5 h).not_ge <| le_trans ?_ <| (C.spec.lin (nt i) (coef i) (ex i) (units i)
    (fun t ht => (hasmom.h1 (H t ht).1).1) fun s hs z h0 h1 => ?_).trans ?_
  --> ⊢ ∑ s ∈ range 2, ∑ k ∈ range (units i s), lin.least i s k ≤ ∑ s ∈ range 2, ∑ k ∈ range (units i s), ∑ t ∈ range (nt i), coef i t * ((-1) ^ s * mu (obj i) s k) ^ ex i t
  · gcongr with s hs k hk; rw [mem_range] at hs hk
    --> s : ℕ;  hs : s < 2;  k : ℕ;  hk : k < units i s
    --> ⊢ lin.least i s k ≤ ∑ t ∈ range (nt i), coef i t * ((-1) ^ s * mu (obj i) s k) ^ ex i t
    have := lin.h3 h s hs k hk
    --> this : 0 < lin.h i s k ∧ above 40 i s 0 (lin.l i s k) (lin.h i s k) (lin.least i s k) = 1
    refine (above_le this.2 ?_ (up hs this.1)).trans_eq (by simp [poly.eq, term_eq, mul_pow, mul_assoc])
    --> ⊢ lin.l i s k ≤ mu (obj i) s k
    rw [lin.l.eq]; split_ifs with _ e
    --> _ : units i s ≤ k  ⊢ 0 ≤ mu (obj i) s k
    exacts [mu_nonneg .., by simpa [e] using (C.second ((lin.h1 h).resolve_left e.2.ne')).le, C.lo' s k]
  --> s : ℕ;  hs : s < 2;  z : ℝ;  h0 : 0 ≤ z;  h1 : z ≤ mu (obj i) s (units i s)
  --> ⊢ 0 ≤ ∑ t ∈ range (nt i), coef i t * ((-1) ^ s * z) ^ ex i t
  · have := lin.h4 h s hs
    --> this : 0 < lin.h i s (units i s) ∧ above 40 i s (ex i 0) 0 (lin.h i s (units i s)) 0 = 1
    grw [mul_nonneg (above_le this.2 h0 (h1.trans (up hs this.1))) (pow_nonneg h0 (ex i 0)), poly.eq, sum_mul]
    --> ⊢ ∑ i_1 ∈ range (nt i), term i s (ex i 0) z i_1 * z ^ ex i 0 ≤ …
    gcongr 1 with t ht
    --> t : ℕ;  ht : t ∈ range (nt i)
    --> ⊢ term i s (ex i 0) z t * z ^ ex i 0 ≤ coef i t * ((-1) ^ s * z) ^ ex i t
    rw [term_eq, mul_assoc, pow_sub_mul_pow _ (H t (mem_range.1 ht)).2, mul_pow, mul_assoc]
  --> ⊢ ∑ t ∈ range (nt i), coef i t * obj i (ex i t) ≤ ∑ u ∈ range (nt i), coef i u * moment i (lin.d i u) (ex i u)
  · gcongr 1 with t ht
    --> t : ℕ;  ht : t ∈ range (nt i)  ⊢ coef i t * obj i (ex i t) ≤ coef i t * moment i (lin.d i t) (ex i t)
    have := C.mom (H t (mem_range.1 ht)).1
    --> this : Bnd (lin.d i t) (obj i (ex i t)) (moment i (lin.d i t) (ex i t))
    rw [lin.d.eq] at *; /-> this : Bnd (if 0 < coef i t then 1 else 0) (obj i (ex i t)) (moment i (if 0 < coef i t then 1 else 0) (ex i t))  ⊢ coef i t * obj i (ex i t) ≤ coef i t * moment i (if 0 < coef i t then 1 else 0) (ex i t) -/ split_ifs at * <;> simp [Bnd] at this <;> nlinarith

omit C in
theorem dom {r t g} (h : dominant n s k r t g = 1) : ((claim n).side s r).Dom k t g := by
  have this (x : ℝ) : |x - (-1) ^ s * t| = |(-1) ^ s * x - t| := by rcases neg_one_pow_eq_or ℝ s with h | h <;> grind
  simpa only [dominant.y.eq, dominant.size0.eq, one_div_pos, ths.eq, nth.eq, sign.eq, this] using! dominant.h1 h

theorem ritzhi {e g} (h : ritzhi i n s k e g = 1) : False := by
  obtain ⟨h1, h2, h3, h4, h5, h6, h7⟩ := ritzhi.h1 h
  --> h1 : n < nI;  h2 : isstrip i (im n) (ij n) = 1;  h3 : s < 2;  h4 : 0 < ir n;  h5 : 0 < g
  --> h6 : g < Numerics.lo i s k - 1e-20;  h7 : hasmom i 1 ((e + 1) * 2) = 1
  have := C.job n h1 (isstrip.h1 h2).1
  --> this : Job n
  rw [Job, if_neg h4.ne', ← C.strip h2] at this
  --> this : (claim n).Holds (obj i)
  have := (this.side s le_rfl).upper (n := e) (k := k) h5.le h6 ?_
    (by simpa only [ths.eq, nth.eq, sign.eq] using! ritzhi.h3 h) (by simpa only [ths.eq, nth.eq, sign.eq] using! dom (ritzhi.h4 h))
  --> this : mu (sgp s (obj i)) 0 k ≤ Numerics.lo i s k - 1e-20
  · rw [mu_sgp] at this; /-> this : mu (obj i) s k ≤ Numerics.lo i s k - 1e-20 -/ linarith [C.lo' s k]
  --> ⊢ sgp s (obj i) ((e + 1) * 2) < g ^ ((e + 1) * 2) + ((claim n).side s (claim n).r).base e
  · rw [Claim.side_base, sgp, pow_right_comm, pow_mul' (-1)]
    --> ⊢ (((-1) ^ 2) ^ (e + 1)) ^ s * obj i ((e + 1) * 2) < g ^ ((e + 1) * 2) + (claim n).base e
    obtain ⟨⟨e1, e2⟩, h⟩ := ritzhi.h2 h
    --> h : moment i 1 ((e + 1) * 2) < g ^ ((e + 1) * 2) + known (la i);  e1 : ljob (la i) = n
    --> e2 : lexp (la i) = e
    simpa [Claim.base, known.eq, known.s.eq, e1, e2] using! lt_of_le_of_lt (C.mom h7) h

theorem entropy (h : entropy i m a = 1) : False := by
  obtain ⟨h1, h2, h3, h4⟩ := entropy.h1 h
  --> h1 : Numerics.net m (3 * Numerics.mt m + 1) = 1
  --> h2 : Numerics.net (home (3 * Numerics.mt m)) (3 * Numerics.mt m) = 1;  h3 : a % 2 = 0;  h4 : 0 < a
  obtain ⟨h5, h6, h7⟩ := entropy.h2 h
  --> h5 : has i 3 1 0 0 0 0 = 1;  h6 : hasrad i (3 * m) 0 0 = 1;  h7 : hasrad i (3 * Numerics.mt m) 0 a = 1
  obtain ⟨m1, m2, m3, m4⟩ := net.h1 h1
  --> m1 : m < nM;  m2 : mK m = 0;  m3 : mn m = 0;  m4 : mf m = 3 * Numerics.mt m + 1
  have G := good (C.mod m1) (C.ten m1)
  --> G : (mps m).Good
  have N := C.net h2
  --> N : ∀ (a : ℕ), IsSpec (Z2 zz (tens (3 * Numerics.mt m / 3)) (3 * Numerics.mt m % 3) a) ∧ ∀ (k b : ℕ), Z2 zz (tens (3 * Numerics.mt m / 3)) k a b = Z2 zz (tens (3 * Numerics.mt m / 3)) k b a
  have r1 := C.rad h6; have r2 := C.rad h7
  --> r1 : HC.rad (V0 (3 * m) 0 0) ≤ radius i (3 * m) 0 0
  --> r2 : HC.rad (V0 (3 * Numerics.mt m) 0 a) ≤ radius i (3 * Numerics.mt m) 0 a
  have r3 : zz * Real.exp value ≤ _ := C.get h5
  --> r3 : zz * Real.exp _root_.value ≤ bd i 3 1 0 0 0 0
  have r4 := max_le (mu_nonneg ..) (@lo i 0 (3 * m + 1) 0 0 0 C two_pos)
  --> r4 : max 0 (bd i 0 0 (3 * m + 1) 0 0 0) ≤ mu (V0 (3 * m + 1) 0 0) 0 0
  rw [V0] at r2; rw [Nat.mul_div_cancel_left _ three_pos, Nat.mul_mod_right] at N r2
  --> N : ∀ (a : ℕ), IsSpec (Z2 zz (tens (Numerics.mt m)) 0 a) ∧ ∀ (k b : ℕ), Z2 zz (tens (Numerics.mt m)) k a b = Z2 zz (tens (Numerics.mt m)) k b a
  --> r2 : HC.rad (if 0 < 0 then Z3 zz 0 a else if 0 < a then Z2 zz (tens (Numerics.mt m)) 0 a else (mps (Numerics.mt m)).Z1 0) ≤ radius i (3 * Numerics.mt m) 0 a
  simp [V0, h4, Nat.mul_add_div, -sup_le_iff] at r1 r2 r4
  --> r1 : HC.rad ((mps m).Z1 0) ≤ radius i (3 * m) 0 0
  --> r2 : HC.rad (Z2 zz (tens (Numerics.mt m)) 0 a) ≤ radius i (3 * Numerics.mt m) 0 a
  --> r4 : max 0 (bd i 0 0 (3 * m + 1) 0 0 0) ≤ mu ((mps m).Z1 1) 0 0
  have := zz_pos; have := rad_nonneg ((mps m).Z1 0); have := this.trans r1
  --> this✝¹ : 0 < zz;  this✝ : 0 ≤ HC.rad ((mps m).Z1 0);  this : 0 ≤ radius i (3 * m) 0 0
  have := le_trans (a := 0) (by positivity) r3
  --> this : 0 ≤ bd i 3 1 0 0 0 0
  have := (rad_nonneg _).trans r2
  --> this : 0 ≤ radius i (3 * Numerics.mt m) 0 a
  refine (entropy.h3 h).not_ge ?_
  --> ⊢ max 0 (bd i 0 0 (3 * m + 1) 0 0 0) ^ a ≤ (bd i 3 1 0 0 0 0 * radius i (3 * m) 0 0) ^ a * radius i (3 * Numerics.mt m) 0 a
  grw [r4, rayleigh zz zz_pos (trial3 zz (tens (mt m))) (fun a => by simpa [net_eq (C.mod m1) m2 m3, m4] using G.trial a) G.spec
    (N · |>.1) (N · |>.2 0) ⟨h4, Nat.even_iff.2 h3⟩, r2, r1, r3]

theorem false : False := by
  obtain h | h | h | h | h | h | h | h | h | h | h | h | h := step.h2 C.ok <;> replace h := h.2
  --> h : seed i = 1
  · obtain ⟨h1, h2, h3, h4, h5⟩ := seed.h1 h
    --> h1 : isstrip i (im (aux i)) 0 = 1;  h2 : aux i < nI;  h3 : ir (aux i) = 0;  h4 : hasmom i 0 4 = 1
    --> h5 : tr4 (aux i) < moment i 0 4
    have := C.job _ h2 (isstrip.h1 h1).1
    --> this : Job (aux i)
    rw [Job, if_pos h3, ← C.strip h1] at this
    --> this : obj i 4 ≤ tr4 (aux i)
    exact h5.not_ge (le_trans (C.mom h4) this)
  --> h : root i (aux i) = 1
  · obtain ⟨h1, h2, h3, h4, h5⟩ := root.h1 h
    --> h1 : kind i < 2;  h2 : aux i % 2 = 0;  h3 : hasmom i 1 (aux i) = 1;  h4 : 0 < Numerics.lo i (kind i) 0
    --> h5 : moment i 1 (aux i) < Numerics.lo i (kind i) 0 ^ aux i
    refine h5.not_ge (le_trans ?_ (C.mom h3))
    --> ⊢ Numerics.lo i (kind i) 0 ^ aux i ≤ obj i (aux i)
    grw [C.lo' _ 0, C.spec.root _ (hasmom.h1 h3).1 (Nat.even_iff.2 h2)]
  --> h : Numerics.lin i = 1
  · exact C.lin h
  --> h : ray i = 1
  · obtain ⟨h1, h2, h3, h4⟩ := ray.h1 h
    --> h1 : linked i (aux i) = 1;  h2 : haslk i 0 1 = 1;  h3 : hashi i 0 0 = 1
    --> h4 : Numerics.hi i 0 0 * Numerics.lk i 1 0 < Numerics.lk i 0 1
    exact h4.not_ge <| le_trans (C.lk h2) <| (C.trial h1).ray.trans <|
      mul_le_mul (C.hi h3) (C.lk (linked.h2 h1)) (C.trial h1).pos ((mu_nonneg ..).trans (C.hi h3))
  --> h : temple i = 1
  · exact (C.second (temple.h1 h).2).not_ge (C.hi (temple.h1 h).1)
  --> h : two i = 1
  · obtain ⟨h1, h2, h3, h4⟩ := two.h1 h
    --> h1 : linked i (aux i) = 1;  h2 : haslk i 0 2 = 1;  h3 : hasrad i (of i) (oa i) (ob i) = 1
    --> h4 : radius i (of i) (oa i) (ob i) ^ 2 * Numerics.lk i 1 0 < Numerics.lk i 0 2
    exact h4.not_ge <| le_trans (C.lk h2) <| (C.trial h1).two.trans <|
      mul_le_mul (pow_le_pow_left₀ (rad_nonneg _) (C.rad h3) 2) (C.lk (linked.h2 h1)) (C.trial h1).pos (sq_nonneg _)
  --> h : ritzlo i (aux i) (kind i) (xc i) = 1
  · obtain ⟨h1, h2, h3, h4, h5, h6⟩ := ritzlo.h1 h
    --> h1 : aux i < nI;  h2 : isstrip i (im (aux i)) (ij (aux i)) = 1;  h3 : kind i < 2
    --> h4 : xc i < ir (aux i);  h5 : hashi i (kind i) (xc i) = 1
    --> h6 : dominant (aux i) (kind i) 0 (xc i + 1) (Numerics.hi i (kind i) (xc i)) 1 = 1
    have := C.job _ h1 (isstrip.h1 h2).1
    --> this : Job (aux i)
    rw [Job, if_neg (by omega), ← C.strip h2] at this
    --> this : (claim (aux i)).Holds (obj i)
    exact (C.hi h5).not_gt (mu_sgp .. ▸ (this.side _ h4).lower (lt_add_one _) (dom h6))
  --> h : Numerics.ritzhi i (aux i) (kind i) (xc i) (lexp (la i)) (extra i) = 1
  · exact C.ritzhi h
  --> h : perron i = 1
  · obtain ⟨h1, h2, h3⟩ := perron.h1 h
    --> h1 : 0 < oa i;  h2 : hashi i 0 0 = 1;  h3 : Numerics.hi i 0 0 < Numerics.lo i 1 0
    refine h3.not_ge ?_
    --> ⊢ Numerics.lo i 1 0 ≤ Numerics.hi i 0 0
    grw [C.lo' 1 0, ← C.hi h2, obj, V0, if_pos h1, ← perron3 _ zz_pos]; /-> ⊢ mu (Z3 zz (oa i) (ob i)) 1 0 ≤ HC.rad (Z3 zz (oa i) (ob i)) -/ apply le_max_right
  --> h : Numerics.entropy i (aux i) (lb i) = 1
  · exact C.entropy h
  --> h : wilf i = 1
  · obtain ⟨h1, h2, h3, h4⟩ := wilf.h1 h
    --> h1 : 0 < oa i;  h2 : oa i % 2 + ob i % 2 = 0;  h3 : hashi i 0 0 = 1
    --> h4 : Numerics.hi i 0 0 < max 0 (bd i 3 0 0 0 0 0) ^ (oa i * ob i)
    have := (step.h1 C.ok).1; have z := zz_pos
    --> this : oa i ≤ ob i;  z : 0 < zz
    refine h4.not_ge ?_
    --> ⊢ max 0 (bd i 3 0 0 0 0 0) ^ (oa i * ob i) ≤ Numerics.hi i 0 0
    grw [← C.hi h3, obj, V0, if_pos h1, ← calkin_wilf _ z (by grind [Ev]) (by grind [Ev])]; gcongr
    --> ⊢ max 0 (bd i 3 0 0 0 0 0) ≤ zz * Real.exp _root_.value
    refine max_le (by positivity) ?_
    --> ⊢ bd i 3 0 0 0 0 0 ≤ zz * Real.exp _root_.value
    by_cases h : has i 3 0 0 0 0 0 = 1
    --> h : has i 3 0 0 0 0 0 = 1
    · exact C.get h
    --> h : ¬has i 3 0 0 0 0 0 = 1
    · rw [has.eq, ite_iff] at h; rw [bd.eq, if_neg h]; /-> h : ¬fits i (ref i 3 0 0 0 0 0) 3 0 0 0 0 0 = 1  ⊢ 0 ≤ zz * Real.exp _root_.value -/ positivity
  --> h : mono i = 1
  · obtain ⟨h1, h2, h3⟩ := mono.h1 h
    --> h1 : kind i < 2;  h2 : hashi i (kind i) (aux i) = 1
    --> h3 : Numerics.hi i (kind i) (aux i) < Numerics.lo i (kind i) (aux i)
    exact h3.not_ge ((C.lo' _ _).trans (C.hi h2))
  --> h : schwarz i = 1
  · obtain ⟨h1, h2, h3, h4, h5⟩ := schwarz.h1 h
    --> h1 : linked i (aux i) = 1;  h2 : haslk i 0 1 = 1;  h3 : haslk i 1 2 = 1;  h4 : 0 < Numerics.lk i 0 1
    --> h5 : Numerics.lk i 1 0 * Numerics.lk i 1 2 < Numerics.lk i 0 1 ^ 2
    have T := C.trial h1; have u := C.lk (linked.h2 h1)
    --> T : Trial (obj i) fun j => V0 (3 * aux i + j) 0 (la i) (lb i)
    --> u : Bnd 1 (V0 (3 * aux i + 0) 0 (la i) (lb i)) (Numerics.lk i 1 0)
    exact h5.not_ge <| (pow_le_pow_left₀ h4.le (C.lk h2) 2).trans <| T.cs.1.trans <| mul_le_mul u (C.lk h3) T.cs.2 (T.pos.trans u)
end Ctx

theorem sound (h : verified d = 1) (H : ∀ n, model (im n) = 1 → tensor (mt (im n)) = 1 → job n = 1 → Job n) :
    Bnd d (Real.exp (_root_.value - 0.36230356)) (Numerics.val last) := by
  obtain ⟨T, M⟩ := verified.h1 h
  --> T : ∀ t < nT, tensor t = 1;  M : ∀ m < nM, model m = 1
  replace T {m} (h : m < nM) := T _ (model.h2 (M m h))
  --> T : ∀ {m : ℕ}, m < nM → tensor (Numerics.mt m) = 1
  have this (i) : i < nF → Fct i := (measure time).wf.induction (C := fun i => i < nF → Fct i) i fun i ih hi => by_contra fun k =>
    Ctx.false ⟨M _, T, fun n hn k => H n (M _ k) (T k) (((verified.h3 h).2 n hn).elim ((verified.h3 h).1 n) id), fun p k t => ih p t k, k, verified.h2 h i hi⟩
  obtain ⟨h1, h2, h3⟩ := verified.h4 h
  --> h1 : last < nF;  h2 : kind last = 3;  h3 : dir last = d
  simpa [Fct, qty, h2, h3, zz.eq, ← Real.exp_add, neg_add_eq_sub] using this _ h1

end HC
end
end

section -- A.Exchange



/-! The factors of the vectors of a job and of their images, and the basis in which the exchange of bra and ket is diagonal. -/
noncomputable section
namespace HC
open Finset Numerics Numerics.job Numerics.job.vector Numerics.job.fourth
variable {n a b c e g l o p q s t u w x : ℕ}
set_option hygiene false in notation "nq" => mQ (im n)
set_option hygiene false in notation "ch" => chi (im n)
set_option hygiene false in notation "ns" => nl (im n)
set_option hygiene false in notation "𝕄" => mps (im n)

theorem rel_iff : job.rel n l s t = 1 ↔ (𝕄).rel l s t := by rw [job.rel.eq, ite_iff]; /-> ⊢ (if l = 0 then t = s else adj (im n) t s = 1) ↔ 𝕄.rel l s t -/ rfl
theorem rel_one : job.rel n 1 s t = 1 ↔ adj (im n) t s = 1 := rel_iff
theorem ql_eq : ql n l = (𝕄).ql l := by rw [ql.eq]; /-> ⊢ (if l = 0 then 1 else nq) = 𝕄.ql l -/ cases l <;> rfl
theorem lv_lt (h : e < sides n b + 1) : lv n e < nlv n := by rw [sides.eq] at h; rw [lv.eq, nlv.eq]; /-> h : e < (if ij n ≠ 1 ∧ mode n b = 1 then 0 else 1) + 1  ⊢ (ij n + e) / 2 < (ij n + 1) / 2 + 1 -/ grind

structure Run (n : ℕ) : Prop where
  ok : job n = 1
  mod : model (im n) = 1
  ten : tensor (mt (im n)) = 1

def XX (n a e g α i : ℕ) : ℝ := dec (X n a e g α i)
def Ps (n B : ℕ) (f : ℕ → ℕ) (l t : ℕ) : Finset ℕ := {p ∈ range (B * nq) | job.rel n l t (f (p / nq)) = 1 ∧ p % nq < ql n l}
abbrev Rs (n : ℕ) := Ps n ch (labs n)
abbrev Cs (n b : ℕ) := Ps n (ncol n b) (cs n b)
def sw (n : ℕ) (σ : ℕ → ℕ) (p : ℕ) : ℕ := σ (p / nq) * nq + su n (p % nq)
def Swap (n B : ℕ) (f σ k : ℕ → ℕ) : Prop :=
  ∀ a < B, f a < ns ∧ σ a < B ∧ σ (σ a) = a ∧ f (σ a) = sl n (f a) ∧ k (σ a) = k a ∧ (0 < cl n 1 (f a) % 3 ∨ σ a = a)
def SS (n o b e t c p : ℕ) : ℝ := (𝕄).src (lv n e) o (XX n b e (c / nq)) (cs n b (c / nq)) t (c % nq) (p / nq) (p % nq)
def sig (n a : ℕ) : ℝ := if ij n = 1 then 0 else sign (anti n a)
def both (n o a t p q : ℕ) : ℝ := let f e e' := ∑ c ∈ Cs n a o t, SS n o a e t c p * SS n o a e' t c q
  f 0 (sides n a) + sig n a * f (sides n a) 0
def full (n o a : ℕ) := let f e e' := (𝕄).out (lv n 0) (lv n 1) o (ncol n a) (cs n a) (XX n a e) (XX n a e')
  (𝕄).vec (lv n 0) (lv n 1) fun t α i β j => f 0 (sides n a) t α i β j + sig n a * f (sides n a) 0 t α i β j
def Ks (n l w : ℕ) : Finset ℕ := {p ∈ Rs n l (w / 2) | w / 2 ≤ sl n (w / 2) ∧ keep p (spt n (w / 2) p) (w + sgt n (w / 2) p) = 1}
def rho : ℝ := √√2
def UU (n w p : ℕ) (f : ℕ → ℝ) : ℝ := (f p + sign (w + sgt n (w / 2) p) * f (spt n (w / 2) p)) *
  (rho ^ (if sl n (w / 2) = w / 2 then if spt n (w / 2) p = p then 0 else 2 else 1) / 2)
def BB (n o a w w' p q : ℕ) : ℝ := UU n w p fun p => UU n w' q (both n o a (w / 2) p)
def cell (n e x : ℕ) (F : ℕ → ℕ → ℕ → ℕ → ℝ) : ℝ := let v := tri_own n e x
  let y := rows_own n (lv n 0) (v % nrows n); let z := rows_own n (lv n 1) (edge n e v + tri_sub n e x)
  F (y / (ch * nq)) (z / (ch * nq)) (y % (ch * nq)) (z % (ch * nq))
def flat (n o a x : ℕ) : ℝ := cell n (eps n a) x fun w w' p q => BB n o a w w' p q * if ij n ≠ 1 ∧ w' = w ∧ q = p then rho ^ 2 / 2 else 1

theorem rho4 : rho ^ 4 = 2 := by rw [pow_mul _ 2 2]; /-> ⊢ (rho ^ 2) ^ 2 = 2 -/ simp [rho]
theorem mem_Ps {B f} (h : p ∈ Ps n B f l t) : p / nq < B ∧ p % nq < nq ∧ job.rel n l t (f (p / nq)) = 1 ∧ p % nq < ql n l := by
  simp only [Ps, mem_filter, mem_range] at h; /-> h : p < B * nq ∧ rel n l t (f (p / nq)) = 1 ∧ p % nq < ql n l -/ simp [unpair_lt h.1, h]
theorem sector_div : sector n e w / 2 = w / 2 := by rw [sector.eq]; /-> ⊢ (w / 2 * 2 + (w + if sl n (w / 2) = w / 2 then e else 0) % 2) / 2 = w / 2 -/ omega
theorem sector_zero : sector n 0 w = w := by simp [sector.eq]; /-> ⊢ w / 2 * 2 + w % 2 = w -/ omega
theorem sector_inv : sector n e (sector n e w) = w := by rw [sector.eq, sector_div, sector.eq]; /-> ⊢ w / 2 * 2 + (w / 2 * 2 + (w + if sl n (w / 2) = w / 2 then e else 0) % 2 + if sl n (w / 2) = w / 2 then e else 0) % 2 = w -/ omega
theorem sides_eps : sides n a * eps n a = eps n a := by rw [eps.eq, sides.eq]; /-> ⊢ ((if ij n ≠ 1 ∧ mode n a = 1 then 0 else 1) * if mn (im n) = 0 ∧ irr (vec0 n + a) = 2 then if ij n ≠ 1 ∧ mode n a = 1 then 0 else 1 else 0) = if mn (im n) = 0 ∧ irr (vec0 n + a) = 2 then if ij n ≠ 1 ∧ mode n a = 1 then 0 else 1 else 0 -/ split_ifs <;> rfl
theorem sum_len (F : ℕ → ℝ) : ∑ p ∈ range (ch * nq), rows_len n l (w * (ch * nq) + p) * F p = ∑ p ∈ Ks n l w, F p := by
  rw [Ks, Rs, Ps, filter_filter, sum_filter]
  --> ⊢ … = ∑ a ∈ range (ch * nq), if (rel n l (w / 2) (labs n (a / nq)) = 1 ∧ a % nq < ql n l) ∧ w / 2 ≤ sl n (w / 2) ∧ keep a (spt n (w / 2) a) (w + sgt n (w / 2) a) = 1 then F a else 0
  refine sum_rc fun p h => ?_; simp only [rows_len.eq, unpair_div h, unpair_mod h, Nat.cast_ite, Nat.cast_one, Nat.cast_zero, boole_mul]
  --> p : ℕ;  h : p < ch * nq
  --> ⊢ (if w / 2 ≤ sl n (w / 2) ∧ rel n l (w / 2) (labs n (p / nq)) = 1 ∧ p % nq < ql n l ∧ keep p (spt n (w / 2) p) (w + sgt n (w / 2) p) = 1 then F p else 0) = if (rel n l (w / 2) (labs n (p / nq)) = 1 ∧ p % nq < ql n l) ∧ w / 2 ≤ sl n (w / 2) ∧ keep p (spt n (w / 2) p) (w + sgt n (w / 2) p) = 1 then F p else 0
  exact if_congr (by tauto) rfl rfl

namespace Run
variable (R : Run n) {B : ℕ} {f σ k : ℕ → ℕ}
include R
theorem good : (𝕄).Good := HC.good R.mod R.ten
theorem label (h : s < ns) : sl n s < ns ∧ sl n (sl n s) = s ∧ cls (im n) (sl n s) = Numerics.flip (cls (im n) s) ∧ (ij n = 0 ∨ cls (im n) s < ncl n) :=
  label_ok.h1 (label_oks R.ok s h)
theorem states : Swap n ch (labs n) (sa n) (sg n) := fun a h => ⟨labs.eq ▸ R.good.lab a h, state_ok.h1 (state_oks R.ok a h)⟩
theorem columns (hb : b < ir n) : Swap n (ncol n b) (cs n b) (cg n b) (job.cp n b) := fun g h => by
  --> ⊢ cs n b g < ns ∧ cg n b g < ncol n b ∧ cg n b (cg n b g) = g ∧ cs n b (cg n b g) = sl n (cs n b g) ∧ job.cp n b (cg n b g) = job.cp n b g ∧ (0 < cl n 1 (cs n b g) % 3 ∨ cg n b g = g)
  have := column_oks R.ok b hb g h; have := column_ok.h1 this; have := column_ok.h2 ‹_›; /-> this✝¹ : column_ok n b g = 1;  this✝ : cg n b g < ncol n b ∧ cg n b (cg n b g) = g;  this : cs n b g < ns ∧ cs n b (cg n b g) = sl n (cs n b g) ∧ job.cp n b (cg n b g) = job.cp n b g ∧ (0 < cl n 1 (cs n b g) % 3 ∨ cg n b g = g) -/ tauto
theorem ql_le : ql n l ≤ nq := by have := (job.h1 R.ok).2.1; /-> this : 0 < nq -/ grind [ql.eq]
theorem su_lt (h : u < nq) : su n u < nq ∧ su n (su n u) = u := (job.h1 R.ok).2.2 u h
theorem su_inv : Invol (su n) (range (ql n l)) (range (ql n l)) := by
  rw [ql.eq, Invol]; split_ifs; simp [su.eq, swap.eq]; omega; /-> h✝ : ¬l = 0  ⊢ ∀ p ∈ range nq, su n p ∈ range nq ∧ su n (su n p) = p -/ simpa using fun u => R.su_lt (u := u)
theorem sl_inv : Invol (sl n) (range ns) (range ns) := by simp +contextual [Invol, R.label]
theorem rel_sl (hs : s < ns) (ht : t < ns) : job.rel n l (sl n s) (sl n t) = 1 ↔ job.rel n l s t = 1 := by
  have := label_ok.h2 (label_oks R.ok s hs) t ht; have := (R.label hs).2.1; have := (R.label ht).2.1
  --> this✝¹ : if rel n 1 s t = 1 then rel n 1 (sl n s) (sl n t) = 1 ∧ comp n (cl n 1 s) (cl n 1 t) = 1 else ¬rel n 1 (sl n s) (sl n t) = 1
  --> this✝ : sl n (sl n s) = s;  this : sl n (sl n t) = t
  simp only [job.rel.eq, ite_iff] at *; /-> this : if if 1 = 0 then t = s else adj (im n) t s = 1 then (if 1 = 0 then sl n t = sl n s else adj (im n) (sl n t) (sl n s) = 1) ∧ comp n (cl n 1 s) (cl n 1 t) = 1 else ¬if 1 = 0 then sl n t = sl n s else adj (im n) (sl n t) (sl n s) = 1  ⊢ (if l = 0 then sl n t = sl n s else adj (im n) (sl n t) (sl n s) = 1) ↔ if l = 0 then t = s else adj (im n) t s = 1 -/ grind
theorem sw_eq : sw n σ p / nq = σ (p / nq) ∧ sw n σ p % nq = su n (p % nq) :=
  have := (R.su_lt (p.mod_lt (job.h1 R.ok).2.1)).1; ⟨unpair_div this, unpair_mod this⟩
theorem sw_inv (S : Swap n B f σ k) (ht : t < ns) : Invol (sw n σ) (Ps n B f l t) (Ps n B f l (sl n t)) := fun p h => by
  --> ⊢ sw n σ p ∈ Ps n B f l (sl n t) ∧ sw n σ (sw n σ p) = p
  obtain ⟨h1, h2, h3, h4⟩ := mem_Ps h
  --> h1 : p / nq < B;  h2 : p % nq < nq;  h3 : rel n l t (f (p / nq)) = 1;  h4 : p % nq < ql n l
  have := R.su_inv _ (mem_range.2 h4); rw [mem_range] at this
  --> this : su n (p % nq) < ql n l ∧ su n (su n (p % nq)) = p % nq
  rw [sw.eq_1 _ _ (sw ..)]; /-> ⊢ sw n σ p ∈ Ps n B f l (sl n t) ∧ σ (sw n σ p / nq) * nq + su n (sw n σ p % nq) = p -/ simp [Ps, ← Nat.div_lt_iff_lt_mul h2.pos, R.sw_eq, S _ h1, R.rel_sl ht, h3, this, Nat.div_add_mod']
theorem sum_sw (S : Swap n B f σ k) (ht : t < ns) (F : ℕ → ℝ) : ∑ p ∈ Ps n B f l (sl n t), F p = ∑ p ∈ Ps n B f l t, F (sw n σ p) :=
  (R.sw_inv S ht).sum (by simpa only [R.label ht] using R.sw_inv S (R.label ht).1) F
theorem sum_Ps (F : ℕ → ℕ → ℝ) : ∑ a ∈ range B, ind ((𝕄).rel l t (f a)) * ∑ i ∈ range ((𝕄).ql l), F a i = ∑ p ∈ Ps n B f l t, F (p / nq) (p % nq) := by
  rw [Ps, sum_filter, sum_unpair _ _ fun a i => if job.rel n l t (f a) = 1 ∧ i < ql n l then F a i else 0]
  --> ⊢ … = ∑ x ∈ range B, ∑ y ∈ range nq, if rel n l t (f x) = 1 ∧ y < ql n l then F x y else 0
  simp [← rel_iff, ← ql_eq, ite_and, ind_eq, sum_cut R.ql_le]

theorem FF_sw (ha : a < ch) (hb : b < ch) (hu : u < nq) : FF (im n) (sa n a) (su n u) (sa n b) = sign (sg n a) * sign (sg n b) * FF (im n) a u b := by
  by_cases e : mn (im n) = 0
  --> e : mn (im n) = 0
  · have k : mK (im n) = 0 := by have := model.h1 R.mod; /-> this : mK (im n) = 0 ∧ (mn (im n) = 0 ∨ mf (im n) = 0) ∨ mK (im n) = 1 ∧ 0 < mn (im n) ∧ mf (im n) % 3 = 0 ∨ mK (im n) = 2 ∧ 4 ≤ mn (im n) -/ omega
    have H := state_oks R.ok a ha
    --> H : state_ok n a = 1
    simp [FF, ← labs.eq, ← rel_one, R.states a ha, R.states b hb, R.rel_sl, k, (state_ok.h2 H).resolve_left (by omega) u hu b hb,
      dec_neg _ ((state_ok.h3 H).resolve_left (by simpa [mkm.eq]) u hu b hb).2, sign_add]
  --> e : ¬mn (im n) = 0
  · have : su n u = u := by have := R.su_lt hu; simp [mQ.eq, e] at hu this; /-> hu : u = 0;  this : su n u = 0 ∧ su n (su n u) = u -/ omega
    simp [sa.eq, sg.eq, e, this, sign.eq]
theorem wl_sw {i d r} (ha : a < ns) (hb : b < ns) (hs : s < ns) (ht : t < ns) (hi : i < nq) (hd : d < nq) (hr : r < nq) (hu : u < nq) :
    (𝕄).wl l (sl n a) (sl n b) (sl n s) (sl n t) (su n i) (su n d) (su n r) (su n u) = (𝕄).wl l a b s t i d r u := by
  simp only [Mps.wl, face.eq]; split_ifs with _ e
  --> _ : l = 0  ⊢ ind (su n d = su n u) = ind (d = u)
  · have := R.su_lt hd; have := R.su_lt hu; congr 1; /-> this✝ : su n d < nq ∧ su n (su n d) = d;  this : su n u < nq ∧ su n (su n u) = u  ⊢ (su n d = su n u) = (d = u) -/ grind
  --> _ : ¬l = 0;  e : mn (im n) = 0  ⊢ (long)
  · have h1 (s) : Numerics.flip (cls (im n) s) / 2 = cls (im n) s % 2 ∧ Numerics.flip (cls (im n) s) % 2 = cls (im n) s / 2 := by
      have := cls_lt (im n) s; rw [flip.eq]; /-> this : cls (im n) s < 4  ⊢ (cls (im n) s % 2 * 2 + cls (im n) s / 2) / 2 = cls (im n) s % 2 ∧ (cls (im n) s % 2 * 2 + cls (im n) s / 2) % 2 = cls (im n) s / 2 -/ omega
    have h2 {u} (h : u < nq) : su n u / mD (im n) = u % mD (im n) ∧ su n u % mD (im n) = u / mD (im n) := by
      rw [mQ.eq, if_pos e] at h; /-> h : u < mD (im n) * mD (im n) -/ simp only [su.eq, swap.eq, unpair_div, unpair_mod, unpair_lt h, and_self]
    simp only [R.label, ha, hb, hs, ht, h1, h2, hi, hd, hr, hu]; ring
  --> _ : ¬l = 0;  e : ¬mn (im n) = 0  ⊢ zz ^ mn (im n) = zz ^ mn (im n)
  · rfl
theorem XX_sw {i} (hb : b < ir n) (he : e < sides n b + 1) (hg : g < ncol n b) (ha : a < ch) (h : job.rel n (lv n e) (cs n b g) (labs n a) = 1)
    (hi : i < ql n (lv n e)) : Mid (X n b e g a i) 0 (XX n b e g a i) ∧
      XX n b e (cg n b g) (sa n a) (su n i) = sign (sg n a) * sign (job.cp n b g + e * eps n b) * XX n b e g a i := by
  have := (column_ok.h3 (column_oks R.ok b hb g hg) e he a ha).neg_resolve_left h i hi
  --> this : (2305843009213693952 ≤ X n b e g a i ∧ X n b e g a i ≤ 6917529027641081856) ∧ X n b e (cg n b g) (sa n a) (su n i) = neg (sg n a + (job.cp n b g + e * eps n b)) (X n b e g a i)
  exact ⟨⟨by simp [Ap, XX], this.1⟩, by rw [XX, this.2, dec_neg _ (by omega), sign_add, XX]⟩
theorem SS_sw (ho : o < 2) (hb : b < ir n) (he : e < sides n b + 1) (ht : t < ns) (hc : c ∈ Cs n b o t) (hp : p ∈ Rs n (lv n e) t) :
    SS n o b e (sl n t) (sw n (cg n b) c) (sw n (sa n) p) = sign (sg n (p / nq)) * sign (job.cp n b (c / nq) + e * eps n b) * SS n o b e t c p := by
  obtain ⟨c1, c2, c3, -⟩ := mem_Ps hc; obtain ⟨p1, p2, p3, p4⟩ := mem_Ps hp
  --> c1 : c / nq < ncol n b;  c2 : c % nq < nq;  c3 : rel n o t (cs n b (c / nq)) = 1;  p1 : p / nq < ch
  --> p2 : p % nq < nq;  p3 : rel n (lv n e) t (labs n (p / nq)) = 1;  p4 : p % nq < ql n (lv n e)
  have C := R.columns hb _ c1; have P := R.states _ p1
  --> C : cs n b (c / nq) < ns ∧ cg n b (c / nq) < ncol n b ∧ cg n b (cg n b (c / nq)) = c / nq ∧ cs n b (cg n b (c / nq)) = sl n (cs n b (c / nq)) ∧ job.cp n b (cg n b (c / nq)) = job.cp n b (c / nq) ∧ (0 < cl n 1 (cs n b (c / nq)) % 3 ∨ cg n b (c / nq) = c / nq)
  --> P : labs n (p / nq) < ns ∧ sa n (p / nq) < ch ∧ sa n (sa n (p / nq)) = p / nq ∧ labs n (sa n (p / nq)) = sl n (labs n (p / nq)) ∧ sg n (sa n (p / nq)) = sg n (p / nq) ∧ (0 < cl n 1 (labs n (p / nq)) % 3 ∨ sa n (p / nq) = p / nq)
  simp only [SS, Mps.src, R.sw_eq]; split_ifs with k
  --> k : o = 0
  --> ⊢ XX n b e (cg n b (c / nq)) (sa n (p / nq)) (su n (p % nq)) = … * XX n b e (c / nq) (p / nq) (p % nq)
  · exact (R.XX_sw hb he c1 p1 (by simp [job.rel.eq, k] at c3; rwa [c3]) p4).2
  --> k : ¬o = 0
  --> ⊢ 𝕄.fac (lv n e) (XX n b e (cg n b (c / nq))) (cs n b (cg n b (c / nq))) (sl n t) (su n (c % nq)) (sa n (p / nq)) (su n (p % nq)) = … * 𝕄.fac (lv n e) (XX n b e (c / nq)) (cs n b (c / nq)) t (c % nq) (p / nq) (p % nq)
  simp only [Mps.fac, R.sum_Ps, ← labs.eq, C]
  rw [R.sum_sw R.states C.1, mul_sum]; congr! 1 with q hq
  --> q : ℕ;  hq : q ∈ Ps n ch (labs n) (lv n e) (cs n b (c / nq))  ⊢ (long)
  obtain ⟨q1, q2, q3, q4⟩ := mem_Ps hq
  --> q1 : q / nq < ch;  q2 : q % nq < nq;  q3 : rel n (lv n e) (cs n b (c / nq)) (labs n (q / nq)) = 1
  --> q4 : q % nq < ql n (lv n e)  ⊢ (long)
  have I := R.su_inv (l := 1); rw [ql.eq, if_neg one_ne_zero] at I
  --> I : Invol (su n) (range nq) (range nq)  ⊢ (long)
  rw [I.sum I, mul_sum]; refine sum_rc fun d hd => ?_
  --> d : ℕ;  hd : d < nq  ⊢ (long)
  simp only [R.sw_eq, R.XX_sw hb he c1 q1 q3 q4, R.FF_sw q1 p1 hd, P, R.states _ q1, R.wl_sw (R.states _ q1).1 P.1 C.1 ht q2 hd p2 c2]
  ring_nf; simp only [sign_sq]; ring

theorem levels : lv n 0 < nlv n ∧ lv n 1 < nlv n ∧ lv n (sides n a) = lv n 1 ∧ (ij n ≠ 1 → lv n 1 = lv n 0) := by
  have := (job.h1 R.ok).1; simp only [lv.eq, nlv.eq, sides.eq]; /-> this : ij n < 3  ⊢ (ij n + 0) / 2 < (ij n + 1) / 2 + 1 ∧ (ij n + 1) / 2 < (ij n + 1) / 2 + 1 ∧ (ij n + if ij n ≠ 1 ∧ mode n a = 1 then 0 else 1) / 2 = (ij n + 1) / 2 ∧ (ij n ≠ 1 → (ij n + 1) / 2 = (ij n + 0) / 2) -/ split_ifs <;> omega
theorem both_sw (ho : o < 2) (hb : b < ir n) (ht : t < ns) (hp : p ∈ Rs n (lv n 0) t) (hq : q ∈ Rs n (lv n 1) t) :
    both n o b (sl n t) (sw n (sa n) p) (sw n (sa n) q) = sign (sg n (q / nq)) * (sign (sg n (p / nq)) * sign (eps n b)) * both n o b t p q := by
  obtain ⟨-, -, l1, l2⟩ := R.levels (a := b)
  --> l1 : lv n (sides n b) = lv n 1;  l2 : ij n ≠ 1 → lv n 1 = lv n 0
  dsimp only [both]; rw [R.sum_sw (R.columns hb) ht, R.sum_sw (R.columns hb) ht]; simp only [mul_sum, ← sum_add_distrib]; congr! 1 with c hc
  --> c : ℕ;  hc : c ∈ Cs n b o t
  --> ⊢ SS n o b 0 (sl n t) (sw n (cg n b) c) (sw n (sa n) p) * SS n o b (sides n b) (sl n t) (sw n (cg n b) c) (sw n (sa n) q) + sig n b * (SS n o b (sides n b) (sl n t) (sw n (cg n b) c) (sw n (sa n) p) * SS n o b 0 (sl n t) (sw n (cg n b) c) (sw n (sa n) q)) = … * (SS n o b 0 t c p * SS n o b (sides n b) t c q + sig n b * (SS n o b (sides n b) t c p * SS n o b 0 t c q))
  have A {p} := R.SS_sw (p := p) (e := 0) ho hb (by simp) ht hc; have B {p} := R.SS_sw (p := p) ho hb (lt_add_one _) ht hc
  --> A : ∀ {p : ℕ}, p ∈ Rs n (lv n 0) t → SS n o b 0 (sl n t) (sw n (cg n b) c) (sw n (sa n) p) = sign (sg n (p / nq)) * sign (job.cp n b (c / nq) + 0 * eps n b) * SS n o b 0 t c p
  --> B : ∀ {p : ℕ}, p ∈ Rs n (lv n (sides n b)) t → SS n o b (sides n b) (sl n t) (sw n (cg n b) c) (sw n (sa n) p) = sign (sg n (p / nq)) * sign (job.cp n b (c / nq) + sides n b * eps n b) * SS n o b (sides n b) t c p
  simp only [l1, sides_eps, zero_mul, add_zero, sign_add] at A B
  --> A : ∀ {p : ℕ}, p ∈ Rs n (lv n 0) t → … = sign (sg n (p / nq)) * sign (job.cp n b (c / nq)) * SS n o b 0 t c p
  --> B : ∀ {p : ℕ}, p ∈ Rs n (lv n 1) t → … = sign (sg n (p / nq)) * (sign (job.cp n b (c / nq)) * sign (eps n b)) * SS n o b (sides n b) t c p
  by_cases j : ij n = 1
  --> j : ij n = 1
  on_goal 1 => rw [sig, if_pos j]
  on_goal 2 => rw [@A q (l2 j ▸ hq), @B p (l2 j ▸ hp)]
  --> ⊢ … + 0 * … = … * (… + 0 * …)
  all_goals rw [A hp, B hq]; ring_nf; simp only [sign_sq]; ring

theorem UU_sw {F G : ℕ → ℝ} (z : ℝ) (hw : w / 2 < ns) (h : sl n (w / 2) = w / 2) (hp : p ∈ Rs n l (w / 2))
    (H : ∀ p ∈ Rs n l (w / 2), G (sw n (sa n) p) = sign (sg n (p / nq)) * z * F p) : UU n w p G = sign w * z * UU n w p F := by
  obtain ⟨h1, h2⟩ := R.sw_inv R.states hw p hp
  --> h1 : sw n (sa n) p ∈ Ps n ch (labs n) l (sl n (w / 2));  h2 : sw n (sa n) (sw n (sa n) p) = p
  have := H _ (h ▸ h1)
  --> this : G (sw n (sa n) (sw n (sa n) p)) = sign (sg n (sw n (sa n) p / nq)) * z * F (sw n (sa n) p)
  simp only [h2, R.sw_eq, R.states _ (mem_Ps hp).1] at this
  --> this : G p = sign (sg n (p / nq)) * z * F (sw n (sa n) p)
  simp only [UU, spt.eq, sgt.eq, if_pos h, ← sw.eq_1, this, H p hp, sign_add]
  --> ⊢ (sign (sg n (p / nq)) * z * F (sw n (sa n) p) + sign w * sign (sg n (p / nq)) * (sign (sg n (p / nq)) * z * F p)) * ((rho ^ if sw n (sa n) p = p then 0 else 2) / 2) = sign w * z * ((F p + sign w * sign (sg n (p / nq)) * F (sw n (sa n) p)) * ((rho ^ if sw n (sa n) p = p then 0 else 2) / 2))
  generalize rho ^ _ = r; ring_nf; simp only [sign_sq]; /-> r : ℝ  ⊢ … * r * (1 / 2) + 1 * z * sign w * F p * r * (1 / 2) = sign (sg n (p / nq)) * z * F (sw n (sa n) p) * 1 * r * (1 / 2) + z * sign w * F p * r * (1 / 2) -/ ring

theorem orth (ht : t < ns) (F G : ℕ → ℝ) : ∑ i ∈ range 2, ∑ p ∈ Ks n l (t * 2 + i), UU n (t * 2 + i) p F * UU n (t * 2 + i) p G =
    (if sl n t = t then 1 else if t ≤ sl n t then rho ^ 2 else 0) * ∑ p ∈ Rs n l t, F p * G p := by
  simp only [sum_range_succ, sum_range_zero, zero_add, Ks, UU, unpair_div, two_pos, one_lt_two, sum_filter, ← sum_add_distrib, mul_sum,
    spt.eq, sgt.eq, ← sw.eq_1, keep.eq, ite_iff, sign_eq, add_assoc, Nat.mul_add_mod']
  by_cases h : sl n t = t <;> simp only [h, if_true, if_false, le_refl, true_and]
  --> h : sl n t = t  ⊢ (long)
  · refine (show Invol _ _ _ by simpa only [h] using R.sw_inv R.states ht).fold fun p hp e => ?_
    --> p : ℕ;  hp : p ∈ Rs n l t;  e : sw n (sa n) (sw n (sa n) p) = p  ⊢ (long)
    simp only [e, R.sw_eq, R.states _ (mem_Ps hp).1, show ∀ s, (1 + s) % 2 = 1 - s % 2 by omega]
    generalize sw n _ p = q, sg n _ = s
    --> q s : ℕ  ⊢ (long)
    obtain k | k := s.mod_two_eq_zero_or_one <;> obtain h | rfl | h := lt_trichotomy p q <;>
      first | simp [k, h, h.ne, h.ne', h.not_gt] | simp [k]
    --> k : s % 2 = 0;  h : p < q
    --> ⊢ (F p + F q) * (rho ^ 2 / 2) * ((G p + G q) * (rho ^ 2 / 2)) + (F p + -F q) * (rho ^ 2 / 2) * ((G p + -G q) * (rho ^ 2 / 2)) = F p * G p + F q * G q
    all_goals ring_nf; try (rw [rho4]; ring)
  --> h : ¬sl n t = t
  --> ⊢ ∑ x ∈ Rs n l t, ((if t ≤ sl n t ∧ (x < x ∨ True) then (F x + 1 * F x) * (rho ^ 1 / 2) * ((G x + 1 * G x) * (rho ^ 1 / 2)) else 0) + if t ≤ sl n t ∧ (x < x ∨ (1 + 0) % 2 = 0) then (F x + (if (1 + 0) % 2 = 0 then 1 else -1) * F x) * (rho ^ 1 / 2) * ((G x + (if (1 + 0) % 2 = 0 then 1 else -1) * G x) * (rho ^ 1 / 2)) else 0) = ∑ x ∈ Rs n l t, (if t ≤ sl n t then rho ^ 2 else 0) * (F x * G x)
  · congr! 1; simp; /-> a✝ : x✝ ∈ Rs n l t  ⊢ (if t ≤ sl n t then (F x✝ + F x✝) * (rho / 2) * ((G x✝ + G x✝) * (rho / 2)) else 0) = if t ≤ sl n t then rho ^ 2 * (F x✝ * G x✝) else 0 -/ split_ifs <;> ring

theorem BB_zero {v} (ho : o < 2) (hb : b < ir n) (hw : w / 2 < ns) (e : v / 2 = w / 2) (hp : p ∈ Ks n (lv n 0) w) (hq : q ∈ Ks n (lv n 1) v)
    (k : v ≠ sector n (eps n b) w) : BB n o b w v p q = 0 := by
  rw [Ks, mem_filter] at hp hq; rw [sector.eq] at k
  --> hp : p ∈ Rs n (lv n 0) (w / 2) ∧ w / 2 ≤ sl n (w / 2) ∧ keep p (spt n (w / 2) p) (w + sgt n (w / 2) p) = 1
  --> hq : q ∈ Rs n (lv n 1) (v / 2) ∧ v / 2 ≤ sl n (v / 2) ∧ keep q (spt n (v / 2) q) (v + sgt n (v / 2) q) = 1
  --> k : v ≠ w / 2 * 2 + (w + if sl n (w / 2) = w / 2 then eps n b else 0) % 2
  split_ifs at k with h; swap
  --> h : ¬sl n (w / 2) = w / 2;  k : v ≠ w / 2 * 2 + (w + 0) % 2
  · have := hp.2.2; have := hq.2.2; simp [keep.eq, spt.eq, sgt.eq, e, h] at hp hq; /-> this✝ : keep p (spt n (w / 2) p) (w + sgt n (w / 2) p) = 1;  this : keep q (spt n (v / 2) q) (v + sgt n (v / 2) q) = 1;  hp : p ∈ Rs n (lv n 0) (w / 2) ∧ w / 2 ≤ sl n (w / 2) ∧ w % 2 = 0;  hq : q ∈ Rs n (lv n 1) (w / 2) ∧ w / 2 ≤ sl n (w / 2) ∧ v % 2 = 0 -/ omega
  --> h : sl n (w / 2) = w / 2;  k : v ≠ w / 2 * 2 + (w + eps n b) % 2
  have : BB n o b w v p q = _ * BB n o b w v p q := R.UU_sw (sign v * sign (eps n b)) hw h hp.1 fun p hp =>
    (R.UU_sw _ (e ▸ hw) (e ▸ h) hq.1 fun q hq => by simpa only [h] using R.both_sw ho hb hw hp (e ▸ hq)).trans (by ring)
  --> this : BB n o b w v p q = sign w * (sign v * sign (eps n b)) * BB n o b w v p q
  rw [← sign_add, ← sign_add, sign_eq, if_neg (by omega)] at this; /-> this : BB n o b w v p q = -1 * BB n o b w v p q -/ linarith

theorem gram0 (ho : o < 2) (hu : u < 2) (ha : a < ir n) (hb : b < ir n) : ∑ p, full n o a p * full n u b p = if eps n a = eps n b then
    ∑ w ∈ range (ns * 2), ∑ p ∈ Ks n (lv n 0) w, ∑ q ∈ Ks n (lv n 1) (sector n (eps n b) w),
      BB n o a w (sector n (eps n b) w) p q * BB n u b w (sector n (eps n b) w) p q else 0 := by
  let F t := ∑ p ∈ Rs n (lv n 0) t, ∑ q ∈ Rs n (lv n 1) t, both n o a t p q * both n u b t p q
  have S {t} (ht : t < ns) : F (sl n t) = sign (eps n a + eps n b) * F t := by
    simp only [F, R.sum_sw R.states ht, mul_sum]; congr! 2 with p hp q hq
    --> p : ℕ;  hp : p ∈ Rs n (lv n 0) t;  q : ℕ;  hq : q ∈ Rs n (lv n 1) t
    --> ⊢ both n o a (sl n t) (sw n (sa n) p) (sw n (sa n) q) * both n u b (sl n t) (sw n (sa n) p) (sw n (sa n) q) = sign (eps n a + eps n b) * (both n o a t p q * both n u b t p q)
    rw [R.both_sw ho ha ht hp hq, R.both_sw hu hb ht hp hq, sign_add]; ring_nf; simp only [sign_sq]; /-> ⊢ 1 * 1 * sign (eps n a) * both n o a t p q * sign (eps n b) * both n u b t p q = sign (eps n a) * both n o a t p q * sign (eps n b) * both n u b t p q -/ ring
  trans ∑ t ∈ range ns, F t
  --> ⊢ ∑ p, full n o a p * full n u b p = ∑ t ∈ range ns, F t
  · simp only [full, Mps.sum_vec, Mps.out, R.sum_Ps, ← labs.eq]
    by_cases j : ij n = 1 <;> simp [F, both, SS, R.levels.2.2.1, sig, j, (R.levels (a := 0)).2.2.2]
  --> ⊢ ∑ t ∈ range ns, F t = …
  split_ifs with e; swap
  --> e : ¬eps n a = eps n b  ⊢ ∑ t ∈ range ns, F t = 0
  · have : (eps n a + eps n b) % 2 ≠ 0 := by clear * - e; grind [eps.eq, sides.eq]
    exact (R.sl_inv.fold fun t ht _ => by simp [S (mem_range.1 ht), sign_eq, this]).trans sum_const_zero
  --> e : eps n a = eps n b  ⊢ ∑ t ∈ range ns, F t = …
  trans ∑ t ∈ range ns, (if sl n t = t then 1 else if t ≤ sl n t then rho ^ 2 else 0) ^ 2 * F t
  --> ⊢ ∑ t ∈ range ns, F t = ∑ t ∈ range ns, (if sl n t = t then 1 else if t ≤ sl n t then rho ^ 2 else 0) ^ 2 * F t
  · refine R.sl_inv.fold fun t ht k => ?_
    --> t : ℕ;  ht : t ∈ range ns;  k : sl n (sl n t) = t
    --> ⊢ F t + F (sl n t) = … + (if sl n (sl n t) = sl n t then 1 else if sl n t ≤ sl n (sl n t) then rho ^ 2 else 0) ^ 2 * F (sl n t)
    rw [k, S (mem_range.1 ht), sign_eq, if_pos (by omega)]; have := rho4; clear * - this; /-> this : rho ^ 4 = 2  ⊢ F t + 1 * F t = … + (if t = sl n t then 1 else if sl n t ≤ t then rho ^ 2 else 0) ^ 2 * (1 * F t) -/ grind
  --> ⊢ ∑ t ∈ range ns, (if sl n t = t then 1 else if t ≤ sl n t then rho ^ 2 else 0) ^ 2 * F t = …
  conv_rhs => arg 2; ext w; rw [← w.div_add_mod' 2]
  --> ⊢ … = ∑ w ∈ range (ns * 2), ∑ p ∈ Ks n (lv n 0) (w / 2 * 2 + w % 2), ∑ q ∈ Ks n (lv n 1) (sector n (eps n b) (w / 2 * 2 + w % 2)), BB n o a (w / 2 * 2 + w % 2) (sector n (eps n b) (w / 2 * 2 + w % 2)) p q * BB n u b (w / 2 * 2 + w % 2) (sector n (eps n b) (w / 2 * 2 + w % 2)) p q
  rw [sum_unpair _ _ fun t i => ∑ p ∈ Ks n _ (t * 2 + i), ∑ q ∈ Ks n _ (sector n _ (t * 2 + i)),
    BB n o a (t * 2 + i) (sector n _ (t * 2 + i)) p q * BB n u b (t * 2 + i) (sector n _ (t * 2 + i)) p q]
  --> ⊢ … = ∑ x ∈ range ns, ∑ y ∈ range 2, ∑ p ∈ Ks n (lv n 0) (x * 2 + y), ∑ q ∈ Ks n (lv n 1) (sector n (eps n b) (x * 2 + y)), BB n o a (x * 2 + y) (sector n (eps n b) (x * 2 + y)) p q * BB n u b (x * 2 + y) (sector n (eps n b) (x * 2 + y)) p q
  refine sum_rc fun t ht => ?_
  --> t : ℕ;  ht : t < ns
  --> ⊢ … = ∑ y ∈ range 2, ∑ p ∈ Ks n (lv n 0) (t * 2 + y), ∑ q ∈ Ks n (lv n 1) (sector n (eps n b) (t * 2 + y)), BB n o a (t * 2 + y) (sector n (eps n b) (t * 2 + y)) p q * BB n u b (t * 2 + y) (sector n (eps n b) (t * 2 + y)) p q
  trans ∑ i ∈ range 2, ∑ p ∈ Ks n (lv n 0) (t * 2 + i), ∑ j ∈ range 2, ∑ q ∈ Ks n (lv n 1) (t * 2 + j),
    BB n o a (t * 2 + i) (t * 2 + j) p q * BB n u b (t * 2 + i) (t * 2 + j) p q
  --> ⊢ … = ∑ i ∈ range 2, ∑ p ∈ Ks n (lv n 0) (t * 2 + i), ∑ j ∈ range 2, ∑ q ∈ Ks n (lv n 1) (t * 2 + j), BB n o a (t * 2 + i) (t * 2 + j) p q * BB n u b (t * 2 + i) (t * 2 + j) p q
  · rw [sq (ite ..), mul_assoc, mul_sum]; simp only [← R.orth ht, sum_comm (s := Rs ..)]
    --> ⊢ … * ∑ x ∈ range 2, ∑ y ∈ Ks n (lv n 1) (t * 2 + x), ∑ x_1 ∈ Rs n (lv n 0) t, UU n (t * 2 + x) y (both n o a t x_1) * UU n (t * 2 + x) y (both n u b t x_1) = …
    simp only [mul_sum (s := range 2), mul_sum (s := Ks ..), ← R.orth ht]
    --> ⊢ (∑ x ∈ range 2, ∑ x_1 ∈ Ks n (lv n 1) (t * 2 + x), ∑ i ∈ range 2, ∑ p ∈ Ks n (lv n 0) (t * 2 + i), (UU n (t * 2 + i) p fun p => UU n (t * 2 + x) x_1 (both n o a t p)) * UU n (t * 2 + i) p fun p => UU n (t * 2 + x) x_1 (both n u b t p)) = …
    simp only [sum_sigma' (range 2) (fun i => Ks n _ (t * 2 + i))]; rw [sum_comm]; congr! 2 with i hi
    --> i : (_ : ℕ) × ℕ;  hi : i ∈ (range 2).sigma fun i => Ks n (lv n 0) (t * 2 + i);  x✝ : (_ : ℕ) × ℕ
    --> a✝ : x✝ ∈ (range 2).sigma fun i => Ks n (lv n 1) (t * 2 + i)
    --> ⊢ ((UU n (t * 2 + i.fst) i.snd fun p => UU n (t * 2 + x✝.fst) x✝.snd (both n o a t p)) * UU n (t * 2 + i.fst) i.snd fun p => UU n (t * 2 + x✝.fst) x✝.snd (both n u b t p)) = BB n o a (t * 2 + i.fst) (t * 2 + x✝.fst) i.snd x✝.snd * BB n u b (t * 2 + i.fst) (t * 2 + x✝.fst) i.snd x✝.snd
    simp only [BB, unpair_div (mem_range.1 (mem_sigma.1 hi).1)]
  --> ⊢ ∑ i ∈ range 2, ∑ p ∈ Ks n (lv n 0) (t * 2 + i), ∑ j ∈ range 2, ∑ q ∈ Ks n (lv n 1) (t * 2 + j), BB n o a (t * 2 + i) (t * 2 + j) p q * BB n u b (t * 2 + i) (t * 2 + j) p q = …
  refine sum_rc fun i hi => sum_congr rfl fun p hp => ?_
  --> i : ℕ;  hi : i < 2;  p : ℕ;  hp : p ∈ Ks n (lv n 0) (t * 2 + i)
  --> ⊢ … = ∑ q ∈ Ks n (lv n 1) (sector n (eps n b) (t * 2 + i)), BB n o a (t * 2 + i) (sector n (eps n b) (t * 2 + i)) p q * BB n u b (t * 2 + i) (sector n (eps n b) (t * 2 + i)) p q
  have d := @sector_div n (eps n b) (t * 2 + i)
  --> d : sector n (eps n b) (t * 2 + i) / 2 = (t * 2 + i) / 2
  obtain ⟨j, hj, k⟩ : ∃ j < 2, sector n (eps n b) (t * 2 + i) = t * 2 + j := ⟨sector n (eps n b) (t * 2 + i) % 2, by omega⟩
  rw [k]; refine sum_eq_single_of_mem j (by simpa using hj) fun j h _ => sum_eq_zero fun q hq => ?_
  --> hj : j✝ < 2;  k : sector n (eps n b) (t * 2 + i) = t * 2 + j✝;  h : j ∈ range 2;  x✝ : j ≠ j✝;  q : ℕ
  --> hq : q ∈ Ks n (lv n 1) (t * 2 + j)
  --> ⊢ BB n o a (t * 2 + i) (t * 2 + j) p q * BB n u b (t * 2 + i) (t * 2 + j) p q = 0
  rw [mem_range] at h; /-> h : j < 2 -/ rw [R.BB_zero hu hb (by omega) (by omega) hp hq (by omega), mul_zero]

theorem row (hl : l < nlv n) (h : x < rows_n n l) :
    rows_own n l x / (ch * nq) / 2 < ns ∧ rows_own n l x % (ch * nq) ∈ Ks n l (rows_own n l x / (ch * nq)) ∧ rows_at n l (rows_own n l x) = x := by
  obtain ⟨h1, h2⟩ := (rows_is R.ok hl).lt1 rows_len.eq h
  --> h1 : rows_own n l x < ns * 2 * (ch * nq)
  apply unpair_lt at h1; /-> h1 : rows_own n l x / (ch * nq) < ns * 2 ∧ rows_own n l x % (ch * nq) < ch * nq -/ exact ⟨by omega, by simp only [Ks, Ps, mem_filter, mem_range, h1, h2, and_self]⟩
theorem edge_le (h : x < rows_n n (lv n 0)) (k : u ≤ ch * nq) : sector n e (rows_own n (lv n 0) x / (ch * nq)) * (ch * nq) + u ≤ ns * 2 * (ch * nq) := by
  have := (R.row (R.levels (a := 0)).1 h).1
  --> this : rows_own n (lv n 0) x / (ch * nq) / 2 < ns
  grw [k, ← add_one_mul]; gcongr; rw [← @sector_div n e] at this; /-> this : sector n e (rows_own n (lv n 0) x / (ch * nq)) / 2 < ns  ⊢ sector n e (rows_own n (lv n 0) x / (ch * nq)) + 1 ≤ ns * 2 -/ omega

theorem sum_cell (he : e < 2) (h0 : 0 < ir n) (F) : ∑ x ∈ range (tri_n n e), cell n e x F = ∑ w ∈ range (ns * 2), ∑ p ∈ Ks n (lv n 0) w,
    ∑ q ∈ Ks n (lv n 1) (sector n e w), if ij n = 1 ∨ sector n e w < w ∨ sector n e w = w ∧ q ≤ p then F w (sector n e w) p q else 0 := by
  obtain ⟨l0, l1, -⟩ := R.levels (a := 0)
  --> l0 : lv n 0 < nlv n;  l1 : lv n 1 < nlv n
  have T := rows_is R.ok l1
  --> T : Rag (ns * 2 * (ch * nq)) (rows_n n (lv n 1)) (rows_len n (lv n 1)) (rows_at n (lv n 1)) (rows_own n (lv n 1)) (rows_sub n (lv n 1))
  let G (y z : ℕ) := F (y / (ch * nq)) (z / (ch * nq)) (y % (ch * nq)) (z % (ch * nq))
  let x0 (y) := sector n e (y / (ch * nq)) * (ch * nq)
  let L (y) := if ij n = 1 then ch * nq else min (ch * nq) (y + 1 - x0 y)
  have hL (y) : L y ≤ ch * nq := by grind
  let H (y) := ∑ z ∈ range (L y), rows_len n (lv n 1) (x0 y + z) * G y (x0 y + z)
  refine ((tri_is R.ok he).sum fun v z => G (rows_own n _ (v % nrows n)) (rows_own n _ (edge n e v + z))).trans <|
    .trans ?_ (((rows_is R.ok l0).sum fun y _ => H y).trans ?_)
  --> ⊢ ∑ y ∈ range (nblk n * nrows n), ∑ z ∈ range (tri_len n e y), G (rows_own n (lv n 0) (y % nrows n)) (rows_own n (lv n 1) (edge n e y + z)) = ∑ x ∈ range (rows_n n (lv n 0)), H (rows_own n (lv n 0) x)
  · rw [sum_flat, sum_comm, nrows.eq]; refine sum_rc fun r hr => ?_
    --> r : ℕ;  hr : r < rows_n n (lv n 0)
    --> ⊢ ∑ x ∈ range (nblk n), ∑ z ∈ range (tri_len n e (x * rows_n n (lv n 0) + r)), G (rows_own n (lv n 0) ((x * rows_n n (lv n 0) + r) % rows_n n (lv n 0))) (rows_own n (lv n 1) (edge n e (x * rows_n n (lv n 0) + r) + z)) = H (rows_own n (lv n 0) r)
    simp only [tri_len.eq, add_right_comm _ r, ← add_one_mul, edge.eq, nrows.eq, unpair_div hr, unpair_mod hr]
    have B {u} (h : u ≤ L (rows_own n (lv n 0) r)) := R.edge_le (e := e) hr (h.trans (hL _))
    --> B : ∀ {u : ℕ}, u ≤ L (rows_own n (lv n 0) r) → sector n e (rows_own n (lv n 0) r / (ch * nq)) * (ch * nq) + u ≤ ns * 2 * (ch * nq)
    --> ⊢ (long)
    generalize rows_own n _ r = y at *
    --> y : ℕ;  B : ∀ {u : ℕ}, u ≤ L y → sector n e (y / (ch * nq)) * (ch * nq) + u ≤ ns * 2 * (ch * nq)
    --> ⊢ (long)
    let S k := ∑ q ∈ range (rows_at n (lv n 1) (x0 y + min (k * 96) (L y))), G y (rows_own n (lv n 1) q)
    refine (sum_rc fun k _ => ?_).trans ((sum_range_sub S _).trans (.trans ?_ (T.part (B le_rfl) _)))
    --> k : ℕ;  x✝ : k < nblk n  ⊢ (long)
    · refine (sum_Ico_eq_sum_range (fun q => G y (rows_own n _ q)) ..).symm.trans (sum_Ico_eq_sub _ (T.mono ?_ (B (min_le_right ..))))
      --> ⊢ sector n e (y / (ch * nq)) * (ch * nq) + min (k * 96) (if ij n = 1 then ch * nq else min (ch * nq) (y + 1 - sector n e (y / (ch * nq)) * (ch * nq))) ≤ sector n e (y / (ch * nq)) * (ch * nq) + min ((k + 1) * 96) (if ij n = 1 then ch * nq else min (ch * nq) (y + 1 - sector n e (y / (ch * nq)) * (ch * nq)))
      gcongr; /-> ⊢ k ≤ k + 1 -/ simp
    --> ⊢ S (nblk n) - S 0 = ∑ q ∈ range (rows_at n (lv n 1) (sector n e (y / (ch * nq)) * (ch * nq) + L y)), G y (rows_own n (lv n 1) q) - ∑ q ∈ range (rows_at n (lv n 1) (sector n e (y / (ch * nq)) * (ch * nq))), G y (rows_own n (lv n 1) q)
    · have : L y ≤ nblk n * 96 := by have := hL y; rw [nblk.eq, min_eq_left h0]; /-> this : L y ≤ ch * nq  ⊢ L y ≤ (ch * nq / 96 + 1) * 1 * 96 -/ omega
      simp [S, this, x0]
  --> ⊢ ∑ y ∈ range (ns * 2 * (ch * nq)), ∑ z ∈ range (rows_len n (lv n 0) y), H y = …
  simp only [sum_const, card_range, nsmul_eq_mul]; rw [sum_flat]; congr! 1 with w
  --> w : ℕ;  a✝ : w ∈ range (ns * 2)
  --> ⊢ ∑ y ∈ range (ch * nq), ↑(rows_len n (lv n 0) (w * (ch * nq) + y)) * H (w * (ch * nq) + y) = …
  rw [sum_len]; congr! 1 with p hp
  --> p : ℕ;  hp : p ∈ Ks n (lv n 0) w  ⊢ H (w * (ch * nq) + p) = …
  replace hp := mem_range.1 (mem_filter.1 (mem_filter.1 hp).1).1
  --> hp : p < ch * nq
  rw [← sum_len]; refine (sum_cut (hL _) _).symm.trans (sum_rc fun q hq => ?_)
  --> q : ℕ;  hq : q < ch * nq
  --> ⊢ (if q < L (w * (ch * nq) + p) then ↑(rows_len n (lv n 1) (x0 (w * (ch * nq) + p) + q)) * G (w * (ch * nq) + p) (x0 (w * (ch * nq) + p) + q) else 0) = ↑(rows_len n (lv n 1) (sector n e w * (ch * nq) + q)) * …
  simp only [G, x0, L, unpair_div, unpair_mod, hp, hq, mul_ite, mul_zero]; congr 1
  --> ⊢ (q < if ij n = 1 then ch * nq else min (ch * nq) (w * (ch * nq) + p + 1 - sector n e w * (ch * nq))) = (ij n = 1 ∨ …)
  generalize sector n e w = v, ch * nq = N at hp hq ⊢
  --> v N : ℕ;  hp : p < N;  hq : q < N
  --> ⊢ (q < if ij n = 1 then N else min N (w * N + p + 1 - v * N)) = (ij n = 1 ∨ v < w ∨ v = w ∧ q ≤ p)
  have this (v w) (h : v < w) : v * N + N ≤ w * N := by nlinarith only [h]
  have a := this v w; have b := this w v; clear * - a b hp hq; /-> a : v < w → v * N + N ≤ w * N;  b : w < v → w * N + N ≤ v * N -/ grind

theorem gram (ho : o < 2) (hu : u < 2) (ha : a < ir n) (hb : b < ir n) : ∑ p, full n o a p * full n u b p =
    if eps n a = eps n b ∧ anti n a = anti n b then (if ij n = 1 then 1 else 2 : ℕ) * ∑ x ∈ range (tri_n n (eps n b)), flat n o a x * flat n u b x else 0 := by
  rw [R.gram0 ho hu ha hb, ite_and]; refine ite_congr rfl (fun e => ?_) fun _ => rfl
  --> e : eps n a = eps n b
  --> ⊢ ∑ w ∈ range (ns * 2), ∑ p ∈ Ks n (lv n 0) w, ∑ q ∈ Ks n (lv n 1) (sector n (eps n b) w), BB n o a w (sector n (eps n b) w) p q * BB n u b w (sector n (eps n b) w) p q = if anti n a = anti n b then … else 0
  let W (w w' p q : ℕ) := if ij n ≠ 1 ∧ w' = w ∧ q = p then rho ^ 2 / 2 else 1
  simp only [flat, e]
  --> ⊢ … = if anti n a = anti n b then ↑(if ij n = 1 then 1 else 2) * ∑ x ∈ range (tri_n n (eps n b)), (cell n (eps n b) x fun w w' p q => BB n o a w w' p q * if ij n ≠ 1 ∧ w' = w ∧ q = p then rho ^ 2 / 2 else 1) * cell n (eps n b) x fun w w' p q => BB n u b w w' p q * if ij n ≠ 1 ∧ w' = w ∧ q = p then rho ^ 2 / 2 else 1 else 0
  erw [R.sum_cell (by grind [eps.eq, sides.eq]) ha.pos fun w v p q => BB n o a w v p q * W w v p q * (BB n u b w v p q * W w v p q)]
  --> ⊢ … = if anti n a = anti n b then ↑(if ij n = 1 then 1 else 2) * ∑ w ∈ range (ns * 2), ∑ p ∈ Ks n (lv n 0) w, ∑ q ∈ Ks n (lv n 1) (sector n (eps n b) w), if ij n = 1 ∨ sector n (eps n b) w < w ∨ sector n (eps n b) w = w ∧ q ≤ p then BB n o a w (sector n (eps n b) w) p q * W w (sector n (eps n b) w) p q * (BB n u b w (sector n (eps n b) w) p q * W w (sector n (eps n b) w) p q) else 0 else 0
  by_cases j : ij n = 1; /-> j : ij n = 1 -/ simp [anti.eq, W, j]
  --> j : ¬ij n = 1
  have S (o a w p q) : BB n o a (sector n (eps n b) w) w q p = sign (anti n a) * BB n o a w (sector n (eps n b) w) p q := by
    have this (p q) : both n o a (w / 2) q p = sign (anti n a) * both n o a (w / 2) p q := by
      simp only [both, sig, if_neg j, mul_comm (SS n o a (sides n a) ..), sign_eq]; split_ifs <;> ring
    simp only [BB, UU, sector_div]; rw [this p q, this (spt n _ p) q, this p (spt n _ q), this (spt n _ p) (spt n _ q)]; ring
  have I : Invol (sector n (eps n b)) (range (ns * 2)) (range (ns * 2)) := fun w h =>
    ⟨by have := @sector_div n (eps n b) w; rw [mem_range] at *; omega, sector_inv⟩
  rw [← ite_zero_mul, mul_sum]; refine I.fold fun w _ k => ?_
  --> w : ℕ;  x✝ : w ∈ range (ns * 2);  k : sector n (eps n b) (sector n (eps n b) w) = w  ⊢ (long)
  simp only [k, (R.levels (a := 0)).2.2.2 j, sum_comm (s := Ks n _ (sector ..)), S, mul_sum, ← sum_add_distrib]; congr! 2 with p _ q
  --> p : ℕ;  a✝¹ : p ∈ Ks n (lv n 0) w;  q : ℕ;  a✝ : q ∈ Ks n (lv n 0) (sector n (eps n b) w)  ⊢ (long)
  have h (a) : anti n a < 2 := by grind [anti.eq]
  have s (x y) : sign (anti n a) * x * (sign (anti n b) * y) = if anti n a = anti n b then x * y else -(x * y) := by
    have h1 := h a; have h2 := h b; clear * - h1 h2; /-> h1 : anti n a < 2;  h2 : anti n b < 2 -/ grind [sign_eq]
  have r (w v p q x y) : x * W w v p q * (y * W w v p q) = if v = w ∧ q = p then x * y / 2 else x * y := by
    have := rho4; simp only [W]; clear * - this j; /-> this : rho ^ 4 = 2  ⊢ (x * if ij n ≠ 1 ∧ v = w ∧ q = p then rho ^ 2 / 2 else 1) * (y * if ij n ≠ 1 ∧ v = w ∧ q = p then rho ^ 2 / 2 else 1) = … -/ grind
  simp only [r, s, j, k, false_or, if_false]; generalize BB n o a .. * _ = x; clear * -; /-> x : ℝ  ⊢ (x + if anti n a = anti n b then x else -x) = ((if anti n a = anti n b then ↑2 else 0) * if … then if sector n (eps n b) w = w ∧ q = p then x / 2 else x else 0) + (if anti n a = anti n b then ↑2 else 0) * if w < sector n (eps n b) w ∨ w = sector n (eps n b) w ∧ p ≤ q then if w = sector n (eps n b) w ∧ p = q then (if anti n a = anti n b then x else -x) / 2 else if anti n a = anti n b then x else -x else 0 -/ grind

theorem app_full (hb : b < ir n) : app (strip ((𝕄).K _) ((𝕄).K _)) (full n 0 b) = full n 1 b := by
  ext p
  --> p : Fin 𝕄.nl × (Fin 𝕄.chi × Fin (𝕄.ql (lv n 0))) × Fin 𝕄.chi × Fin (𝕄.ql (lv n 1))
  --> ⊢ app (strip (𝕄.K (lv n 0)) (𝕄.K (lv n 1))) (full n 0 b) p = full n 1 b p
  have this (e e') := congrFun ((𝕄).app_out _ _ (R.columns hb · · |>.1) (XX n b e) (XX n b e')) p
  --> this : ∀ (e e' : ℕ), app (strip (𝕄.K (lv n 0)) (𝕄.K (lv n 1))) (𝕄.vec (lv n 0) (lv n 1) (𝕄.out (lv n 0) (lv n 1) 0 (ncol n b) (cs n b) (XX n b e) (XX n b e'))) p = 𝕄.vec (lv n 0) (lv n 1) (𝕄.out (lv n 0) (lv n 1) 1 (ncol n b) (cs n b) (XX n b e) (XX n b e')) p
  convert congr($(this 0 (sides n b)) + sig n b * $(this (sides n b) 0)) using 1
  --> ⊢ … = app (strip (𝕄.K (lv n 0)) (𝕄.K (lv n 1))) (𝕄.vec (lv n 0) (lv n 1) (𝕄.out (lv n 0) (lv n 1) 0 (ncol n b) (cs n b) (XX n b 0) (XX n b (sides n b)))) p + sig n b * app (strip (𝕄.K (lv n 0)) (𝕄.K (lv n 1))) (𝕄.vec (lv n 0) (lv n 1) (𝕄.out (lv n 0) (lv n 1) 0 (ncol n b) (cs n b) (XX n b (sides n b)) (XX n b 0))) p
  · simp only [app, full, Mps.vec, mul_sum, ← sum_add_distrib]; congr! 1; /-> x✝ : Fin ns × (Fin ch × Fin (𝕄.ql (lv n 0))) × Fin ch × Fin (𝕄.ql (lv n 1));  a✝ : x✝ ∈ univ  ⊢ (long) -/ ring
  --> ⊢ full n 1 b p = 𝕄.vec (lv n 0) (lv n 1) (𝕄.out (lv n 0) (lv n 1) 1 (ncol n b) (cs n b) (XX n b 0) (XX n b (sides n b))) p + sig n b * 𝕄.vec (lv n 0) (lv n 1) (𝕄.out (lv n 0) (lv n 1) 1 (ncol n b) (cs n b) (XX n b (sides n b)) (XX n b 0)) p
  · simp only [full, Mps.vec]; ring
end Run

end HC
end
end

section -- A.Heavy

/-! The tables of a job approximate the exact vectors and their images. -/
noncomputable section
namespace HC
open Finset Numerics Numerics.job Numerics.job.vector Numerics.job.fourth
variable {n a b c e f g l o p q s t u w x z : ℕ}
macro "nn" : tactic => `(tactic| (
  try simp only [errP.eq, errE.eq, errV.eq, errY.eq, errH.eq, errJ.eq, errF.eq, err.eq, spread.eq, lost.eq, ulp.eq]
  positivity))

theorem seg_split (m s t k j o v w l r) : seg (k + 1 + j) m s t o v w l r = ∑ x ∈ range (mD m),
    seg k m s t o (v % mD m ^ (k + 1)) (w % mD m ^ (k + 1)) l x * seg j m s t (o + (k + 1)) (v / mD m ^ (k + 1)) (w / mD m ^ (k + 1)) x r := by
  induction k generalizing o v w l with
  --> ⊢ seg (0 + 1 + j) m s t o v w l r = ∑ x ∈ range (mD m), seg 0 m s t o (v % mD m ^ (0 + 1)) (w % mD m ^ (0 + 1)) l x * seg j m s t (o + (0 + 1)) (v / mD m ^ (0 + 1)) (w / mD m ^ (0 + 1)) x r
  | zero => rw [seg.eq_def]; /-> ⊢ (if 0 + 1 + j = 0 then site m s t o v w l r else ∑ x ∈ range (mD m), site m s t o v w l x * seg (0 + 1 + j - 1) m s t (o + 1) (v / mD m) (w / mD m) x r) = … -/ simp [seg.eq_def 0, site.eq]
  | succ k ih =>
    --> ih : ∀ (o v w l : ℕ), seg (k + 1 + j) m s t o v w l r = ∑ x ∈ range (mD m), seg k m s t o (v % mD m ^ (k + 1)) (w % mD m ^ (k + 1)) l x * seg j m s t (o + (k + 1)) (v / mD m ^ (k + 1)) (w / mD m ^ (k + 1)) x r
    --> ⊢ seg (k + 1 + 1 + j) m s t o v w l r = ∑ x ∈ range (mD m), seg (k + 1) m s t o (v % mD m ^ (k + 1 + 1)) (w % mD m ^ (k + 1 + 1)) l x * seg j m s t (o + (k + 1 + 1)) (v / mD m ^ (k + 1 + 1)) (w / mD m ^ (k + 1 + 1)) x r
    rw [add_right_comm, seg.eq_def]
    --> ⊢ (if k + 1 + j + 1 = 0 then site m s t o v w l r else ∑ x ∈ range (mD m), site m s t o v w l x * seg (k + 1 + j + 1 - 1) m s t (o + 1) (v / mD m) (w / mD m) x r) = …
    simp [ih, seg.eq_def (k + 1), site.eq, pow_succ' _ (k + 1), Nat.mod_mul_right_div_self, Nat.div_div_eq_div_mul,
      mul_sum, sum_mul, mul_assoc, add_right_comm o 1, add_assoc o]
    exact sum_comm

theorem seg_eq (m s t k o v w) (l r : Fin (mD m)) : seg k m s t o v w l r = (List.ofFn fun i : Fin (k + 1) =>
    Matrix.of fun l r : Fin (mD m) => site m s t (o + i) (v / mD m ^ i.1) (w / mD m ^ i.1) l r).prod l r := by
  induction k generalizing o v w l <;> rw [seg.eq_def, List.ofFn_succ]; /-> ⊢ (if 0 = 0 then site m s t o v w ↑l ↑r else ∑ x ∈ range (mD m), site m s t o v w (↑l) x * seg (0 - 1) m s t (o + 1) (v / mD m) (w / mD m) x ↑r) = ((Matrix.of fun l r => site m s t (o + ↑0) (v / mD m ^ ↑0) (w / mD m ^ ↑0) ↑l ↑r) :: List.ofFn fun i => Matrix.of fun l r => site m s t (o + ↑i.succ) (v / mD m ^ ↑i.succ) (w / mD m ^ ↑i.succ) ↑l ↑r).prod l r -/ simp
  --> a✝ : ∀ (o v w : ℕ) (l : Fin (mD m)), seg n✝ m s t o v w ↑l ↑r = (List.ofFn fun i => Matrix.of fun l r => site m s t (o + ↑i) (v / mD m ^ ↑i) (w / mD m ^ ↑i) ↑l ↑r).prod l r
  --> ⊢ (if n✝ + 1 = 0 then site m s t o v w ↑l ↑r else ∑ x ∈ range (mD m), site m s t o v w (↑l) x * seg (n✝ + 1 - 1) m s t (o + 1) (v / mD m) (w / mD m) x ↑r) = ((Matrix.of fun l r => site m s t (o + ↑0) (v / mD m ^ ↑0) (w / mD m ^ ↑0) ↑l ↑r) :: List.ofFn fun i => Matrix.of fun l r => site m s t (o + ↑i.succ) (v / mD m ^ ↑i.succ) (w / mD m ^ ↑i.succ) ↑l ↑r).prod l r
  simp [-List.ofFn_succ, Matrix.mul_apply, sum_range, *, pow_succ', Nat.div_div_eq_div_mul, add_right_comm o 1, add_assoc o]

theorem blk_eq {m k j} (h : mK m = 1) (e : mn m = k + 1 + j + 1) (v w) : ∑ x ∈ range (mD m), ∑ y ∈ range (mD m),
    seg k m (spin m s) (spin m t) 0 (v % mD m ^ (k + 1)) (w % mD m ^ (k + 1)) x y *
    seg j m (spin m s) (spin m t) (0 + (k + 1)) (v / mD m ^ (k + 1)) (w / mD m ^ (k + 1)) y x = blk m s v t w := by
  simp only [← seg_split]; simp only [sum_range, seg_eq]
  --> ⊢ ∑ x, (List.ofFn fun i => Matrix.of fun l r => site m (spin m s) (spin m t) (0 + ↑i) (v / mD m ^ ↑i) (w / mD m ^ ↑i) ↑l ↑r).prod x x = blk m s v t w
  refine (cyc_eq _ (by simp)).trans ?_
  --> ⊢ (cyc …) = blk m s v t w
  rw [blk, if_pos h, e, ← mD.eq]; congr! 4 with i
  --> ⊢ … = cyc fun i l r => ten (Numerics.mt m) (↑(col m (k + 1 + j + 1) s i)) (↑(col m (k + 1 + j + 1) s (nx i))) (↑(col m (k + 1 + j + 1) t i)) (↑(col m (k + 1 + j + 1) t (nx i))) (↑l) (v / mD m ^ ↑i % mD m) (↑r) (w / mD m ^ ↑i % mD m)
  simp [site.eq, HC.col, bits, nx, e, Fin.val_add]; rfl

def JJ (n b e a g z : ℕ) : ℝ := ∑ α ∈ range ch,
  if job.rel n (lv n e) (cs n b g) (labs n α) = 1 ∧ cl n (lv n e) (labs n α) = z / nq / nq then XX n b e g α (z / nq % nq) * FF (im n) α (z % nq) a else 0
def WW (n f o z : ℕ) : ℝ := face (im n) (z / nq / nq) (f / 2 / 4) (f / 2 % 4) (o / nq / nq) (z / nq % nq) (z % nq) (o / nq % nq) (o % nq)
theorem cl_one : cl n 1 s = cls (im n) s := cl.eq
theorem ty_eq : ty n b e a g < 32 ∧ ty n b e a g / 2 / 4 = cl n 1 (labs n a) ∧ ty n b e a g / 2 % 4 = cl n 1 (cs n b g) ∧
    sign (ty n b e a g) = sign (sg n a) * sign (job.cp n b g + e * eps n b) := by
  have := cls_lt (im n) (labs n a); have := cls_lt (im n) (cs n b g)
  --> this✝ : cls (im n) (labs n a) < 4;  this : cls (im n) (cs n b g) < 4
  rw [← sign_add]; simp only [ty.eq, cl_one, sign_eq, Nat.mul_add_mod', Nat.mod_mod, and_true]; /-> ⊢ (cls (im n) (labs n a) * 4 + cls (im n) (cs n b g)) * 2 + (sg n a + (job.cp n b g + e * eps n b)) % 2 < 32 ∧ ((cls (im n) (labs n a) * 4 + cls (im n) (cs n b g)) * 2 + (sg n a + (job.cp n b g + e * eps n b)) % 2) / 2 / 4 = cls (im n) (labs n a) ∧ ((cls (im n) (labs n a) * 4 + cls (im n) (cs n b g)) * 2 + (sg n a + (job.cp n b g + e * eps n b)) % 2) / 2 % 4 = cls (im n) (cs n b g) -/ omega

namespace Run
variable (R : Run n)
include R
theorem Fn_ap (ha : a < ch) (hb : b < ch) (k : mK (im n) ≠ 0) (u) : let e := 1 / 288230376151711744
    Ap (Fn n a u b) (err (mD (im n) * mD (im n)) 17 17 4 (e + ulp 17) 65536 (e + ulp 17) 65536 + e) (FF (im n) a u b) := by
  have hs := R.good.lab a ha; have ht := R.good.lab b hb
  --> hs : 𝕄.lab a < 𝕄.nl;  ht : 𝕄.lab b < 𝕄.nl
  simp only [Fn.eq, FF, job.rel.eq, ite_iff, labs.eq, mkm.eq, one_ne_zero, if_false, ite_not]
  by_cases h : adj (im n) (lab (im n) a) (lab (im n) b) = 1
  swap; simp [h, Ap, dec_off]; /-> h : ¬adj (im n) (lab (im n) a) (lab (im n) b) = 1  ⊢ 0 ≤ err (mD (im n) * mD (im n)) 17 17 4 (288230376151711744⁻¹ + ulp 17) 65536 (288230376151711744⁻¹ + ulp 17) 65536 + 288230376151711744⁻¹ -/ nn
  --> h : adj (im n) (lab (im n) a) (lab (im n) b) = 1  ⊢ (long)
  simp only [h, k, if_true, if_false]
  rw [(model.h6 R.mod).resolve_left k] at ha hb
  --> ha : a < ns * block (im n);  hb : b < ns * block (im n)  ⊢ (long)
  replace ha := (unpair_lt ha).2; replace hb := (unpair_lt hb).2
  --> ha : a % block (im n) < block (im n);  hb : b % block (im n) < block (im n)  ⊢ (long)
  obtain ⟨h1, h2⟩ := const_oks R.ok
  --> h1 : ∀ k < 5, const_ok n k = 1;  h2 : mkm n ≠ 1 ∨ 2 ≤ mn (im n) ∧ block (im n) ≤ base n * wide n
  --> ⊢ (long)
  dsimp only at hs ht
  --> hs : lab (im n) a < ns;  ht : lab (im n) b < ns  ⊢ (long)
  generalize a % _ = v, b % _ = w, lab _ a = s, lab _ b = t at *
  --> v w s t : ℕ;  hs : s < ns;  ht : t < ns;  h : adj (im n) s t = 1;  ha : v < block (im n)
  --> hb : w < block (im n)  ⊢ (long)
  by_cases k1 : mK (im n) = 1
  --> k1 : mK (im n) = 1  ⊢ (long)
  · obtain ⟨h2, h3⟩ := h2.neg_resolve_left (mkm.eq.trans k1)
    --> h2 : 2 ≤ mn (im n);  h3 : block (im n) ≤ base n * wide n  ⊢ (long)
    have H : 0 < halves n ∧ 1 < halves n := by simp [halves.eq, mkm.eq, k1]
    have bw : base n ≤ wide n := by simp [wide.eq]
    rw [mul_comm] at h3
    --> h3 : block (im n) ≤ wide n * base n  ⊢ (long)
    obtain ⟨v1, v0⟩ := unpair_lt (ha.trans_le h3); obtain ⟨w1, w0⟩ := unpair_lt (hb.trans_le h3)
    --> v1 : v / base n < wide n;  v0 : v % base n < base n;  w1 : w / base n < wide n
    --> w0 : w % base n < base n  ⊢ (long)
    rw [if_pos k1, dotHf_eq]
    refine le_add_of_le_of_nonneg ((Hf_is R.ok H.1 hs ht (v0.trans_le bw) (w0.trans_le bw)).dot (Hf_is R.ok H.2 hs ht v1 w1) ⟨Hf_len.eq, Hf_len.eq, .inl rfl⟩
      (by nn) (by nn) ((sum_unpair ..).trans (blk_eq (k := cut n) (j := mn (im n) - 2 - cut n) k1 (by rw [cut.eq]; omega) v w))
      fun z hz => .imp Ap.rd Ap.rd ?_).1 (by simp)
    --> z : ℕ;  hz : z < mD (im n) * mD (im n)  ⊢ (long)
    have c0 := (close.h1 (half_ok.h1 (half_oks R.ok _ H.1 _ hs _ ht _ (v0.trans_le bw) _ (w0.trans_le bw)) z hz)).1.le
    --> c0 : |dec (Hf_val n 0 s t (v % base n) (w % base n) z) - half n 0 s t (v % base n) (w % base n) z| ≤ 1 / 288230376151711744
    --> ⊢ (long)
    have c1 := (close.h1 (half_ok.h1 (half_oks R.ok _ H.2 _ hs _ ht _ v1 _ w1) z hz)).1.le
    --> c1 : |dec (Hf_val n 1 s t (v / base n) (w / base n) z) - half n 1 s t (v / base n) (w / base n) z| ≤ 1 / 288230376151711744
    --> ⊢ (long)
    simpa [Ap, half.eq, job.rel.eq, h, v0.not_ge, w0.not_ge, ← base.eq] using And.intro c0 c1
  --> k1 : ¬mK (im n) = 1  ⊢ (long)
  · obtain ⟨k2, m0⟩ : mK (im n) = 2 ∧ mn (im n) ≠ 0 := by have := model.h1 R.mod; omega
    have W : wid (im n) = mn (im n) := by simp [wid.eq, m0]
    simp [nl.eq, block.eq, k2] at hs ht ha hb
    --> hs : s < nS (im n) * nS (im n);  ht : t < nS (im n) * nS (im n);  ha : v < nS (im n)
    --> hb : w < nS (im n)  ⊢ (long)
    simp only [k1, blk, if_false, sq4, ← ind_and]
    split_ifs with c <;> simp only [corners.eq, ite_iff, dj_iff W, unpair_lt hs, unpair_lt ht, ha, hb, true_and] at c
    · exact le_add_of_nonneg_of_le (by nn) (by simpa [c] using (close.h1 (const_ok.h1 (h1 2 (by simp))).1).1.le)
    · simp [Ap, dec_off, ind_eq_zero.2 c]; /-> ⊢ 0 ≤ err (mD (im n) * mD (im n)) 17 17 4 (288230376151711744⁻¹ + ulp 17) 65536 (288230376151711744⁻¹ + ulp 17) 65536 + 288230376151711744⁻¹ -/ nn

theorem Ft_rd (hl : l < nlv n) (hs : s < ns) (hc : c < ncl n) (hb : b < ch) (hu : u < nq) (hx : x < mem_n n l s c) :
    Rd 32 (Ft_val n f l s c b u x) (errF n) (FF (im n) (mem_own n l s c x) u b) := by
  have ha := ((mem_is R.ok hl hs hc).lt hx).1
  --> ha : mem_own n l s c x < ch
  rw [Ft_val.eq, Fg.eq, errF.eq, mkm.eq]; refine .inr ⟨rfl, by simp, ?_⟩
  --> ⊢ Ap ((Fn n (mem_own n l s c x) u b + 2147483648) / 4294967296 * 4294967296) (if mK (im n) = 0 then 0 else err (mD (im n) * mD (im n)) 17 17 4 (1 / 288230376151711744 + ulp 17) 65536 (1 / 288230376151711744 + ulp 17) 65536 + 1 / 288230376151711744 + 1 / 134217728) (FF (im n) (mem_own n l s c x) u b)
  generalize mem_own .. = a at *
  --> a : ℕ;  ha : a < ch  ⊢ Ap ((Fn n a u b + 2147483648) / 4294967296 * 4294967296) … (FF (im n) a u b)
  split_ifs with k
  --> k : mK (im n) = 0  ⊢ Ap ((Fn n a u b + 2147483648) / 4294967296 * 4294967296) 0 (FF (im n) a u b)
  · have : (entry (im n) a u b + 2147483648) / HALF * HALF = entry (im n) a u b := by
      have := (state_ok.h3 (state_oks R.ok a ha)).resolve_left (by simpa [mkm.eq]) u hu b hb; /-> this : entry (im n) a u b % 4294967296 = 0 ∧ entry (im n) a u b ≤ 9223372036854775808 -/ omega
    simp only [Fn.eq, FF, rel_one, labs.eq, mkm.eq, k, if_true]; /-> ⊢ Ap (((if ¬adj (im n) (lab (im n) a) (lab (im n) b) = 1 then 4611686018427387904 else entry (im n) a u b) + 2147483648) / 4294967296 * 4294967296) 0 (if adj (im n) (lab (im n) a) (lab (im n) b) = 1 then dec (entry (im n) a u b) else 0) -/ split_ifs <;> simp [Ap, this, dec_off]
  --> k : ¬mK (im n) = 0  ⊢ Ap … (… + 1 / 134217728) (FF (im n) a u b)
  have := abs_le.1 (R.Fn_ap ha hb k u)
  --> this : -(err (mD (im n) * mD (im n)) 17 17 4 (1 / 288230376151711744 + ulp 17) 65536 (1 / 288230376151711744 + ulp 17) 65536 + 1 / 288230376151711744) ≤ dec (Fn n a u b) - FF (im n) a u b ∧ dec (Fn n a u b) - FF (im n) a u b ≤ err (mD (im n) * mD (im n)) 17 17 4 (1 / 288230376151711744 + ulp 17) 65536 (1 / 288230376151711744 + ulp 17) 65536 + 1 / 288230376151711744
  have d := @div_mem HALF (Fn n a u b + 2147483648) (by simp)
  --> d : ↑(Fn n a u b + 2147483648) - ↑4294967296 * ↑((Fn n a u b + 2147483648) / 4294967296) ∈ Set.Icc 0 (↑4294967296 - 1)
  rw [Ap, abs_le]; rw [dec.eq] at *; push_cast at d ⊢; constructor <;> linarith [d.1, d.2]

theorem W0_ap (hf : f < 32) (ho : o < ncl n * nq * nq) (hz : z < ncl n * nq * nq) : Mid (W0 n f o z) (16 / 288230376151711744) (WW n f o z) := by
  rw [W0.eq, WW, face.eq]; split_ifs with k
  --> k : mn (im n) = 0  ⊢ (long)
  · have : ncl n ≤ 4 := by grind [ncl.eq]
    have := (unpair_lt (unpair_lt ho).1).1; have := (unpair_lt (unpair_lt hz).1).1
    --> this✝ : o / nq / nq < ncl n;  this : z / nq / nq < ncl n  ⊢ (long)
    have Q (x : ℕ) := unpair_lt ((x.mod_lt (job.h1 R.ok).2.1).trans_eq (mQ.eq.trans (if_pos k)))
    --> Q : ∀ (x : ℕ), x % nq / mD (im n) < mD (im n) ∧ x % nq % mD (im n) < mD (im n)  ⊢ (long)
    have H {h a b c d l dn r u} (k : (h < 2 ∧ a < 2 ∧ b < 2 ∧ c < 2 ∧ d < 2) ∧ l < mD (im n) ∧ dn < mD (im n) ∧ r < mD (im n) ∧ u < mD (im n)) :=
      An_ok.h1 (An_oks R.ok h k.1.1 a k.1.2.1 b k.1.2.2.1 c k.1.2.2.2.1 d k.1.2.2.2.2) l k.2.1 dn k.2.2.1 r k.2.2.2.1 u k.2.2.2.2
    --> H : ∀ {h a b c d l dn r u : ℕ}, (h < 2 ∧ a < 2 ∧ b < 2 ∧ c < 2 ∧ d < 2) ∧ l < mD (im n) ∧ dn < mD (im n) ∧ r < mD (im n) ∧ u < mD (im n) → close (An n h a b c d l dn r u) (layer n h a b c d l dn r u) = 1
    --> ⊢ (long)
    convert times_ap (H _) (H _) using 1
    · simp [layer.eq, mul_assoc]
    --> ⊢ (1 < 2 ∧ z / nq / nq / 2 < 2 ∧ f / 2 / 4 / 2 < 2 ∧ f / 2 % 4 / 2 < 2 ∧ o / nq / nq / 2 < 2) ∧ z / nq % nq / mD (im n) < mD (im n) ∧ z % nq / mD (im n) < mD (im n) ∧ o / nq % nq / mD (im n) < mD (im n) ∧ o % nq / mD (im n) < mD (im n)
    all_goals simp only [Q, and_true]; omega
  --> k : ¬mn (im n) = 0  ⊢ Mid (zn n 1) (16 / 288230376151711744) (zz ^ mn (im n))
  · have := close.h1 (const_ok.h1 ((const_oks R.ok).1 1 (by simp))).1
    --> this : |dec (zn n (1 % 3)) - (zz ^ mn (im n)) ^ (1 % 3)| < 1 / 288230376151711744 ∧ |(zz ^ mn (im n)) ^ (1 % 3)| < 2
    simp only [Nat.reduceMod, pow_one] at this
    --> this : |dec (zn n 1) - zz ^ mn (im n)| < 1 / 288230376151711744 ∧ |zz ^ mn (im n)| < 2
    exact Ap.mid (this.1.le.trans (by norm_num)) (by linarith)

theorem cl_lt (he : e < sides n b + 1) (hs : s < ns) : cl n (lv n e) s < ncl n := by
  have := (R.label hs).2.2.2; /-> this : ij n = 0 ∨ cls (im n) s < ncl n -/ grind [cl.eq, lv.eq, sides.eq, ncl.eq]
theorem comp (hs : s < ns) (ht : t < ns) (h : job.rel n 1 s t = 1 ∨ job.rel n 1 t s = 1) : job.comp n (cl n 1 s) (cl n 1 t) = 1 := by
  have := label_ok.h2 (label_oks R.ok s hs) t ht
  --> this : if rel n 1 s t = 1 then rel n 1 (sl n s) (sl n t) = 1 ∧ job.comp n (cl n 1 s) (cl n 1 t) = 1 else ¬rel n 1 (sl n s) (sl n t) = 1
  rw [if_pos (by simpa [rel_one, adj_comm _ s] using h)] at this; /-> this : rel n 1 (sl n s) (sl n t) = 1 ∧ job.comp n (cl n 1 s) (cl n 1 t) = 1 -/ exact this.2
theorem sz_eq : sz n z / nq / nq = Numerics.flip (z / nq / nq) ∧ sz n z / nq % nq = su n (z / nq % nq) ∧ sz n z % nq = su n (z % nq) := by
  simp only [sz.eq, unpair_div, unpair_mod, R.su_lt (Nat.mod_lt _ (job.h1 R.ok).2.1), and_self]
theorem sz_inv (h : z < ncl n * nq * nq) : sz n z < ncl n * nq * nq ∧ sz n (sz n z) = z := by
  have q := (job.h1 R.ok).2.1
  --> q : 0 < nq
  have this (c) (h : c < ncl n) : Numerics.flip c < ncl n ∧ Numerics.flip (Numerics.flip c) = c := by
    simp only [flip.eq, ncl.eq] at h ⊢; /-> h : c < if mn (im n) = 0 ∧ 0 < ij n then 4 else 1  ⊢ (c % 2 * 2 + c / 2 < if mn (im n) = 0 ∧ 0 < ij n then 4 else 1) ∧ (c % 2 * 2 + c / 2) % 2 * 2 + (c % 2 * 2 + c / 2) / 2 = c -/ split_ifs at h ⊢ <;> omega
  rw [@sz.eq n (sz n z)]
  --> ⊢ sz n z < ncl n * nq * nq ∧ (Numerics.flip (sz n z / nq / nq) * nq + su n (sz n z / nq % nq)) * nq + su n (sz n z % nq) = z
  simp only [← Nat.div_lt_iff_lt_mul q, R.sz_eq, this _ (unpair_lt (unpair_lt h).1).1, R.su_lt (Nat.mod_lt _ q), Nat.div_add_mod', and_self]

variable (hb : b < ir n)
include hb
theorem JJ_sw (he : e < sides n b + 1) (l : lv n e = 1) (ha : a < ch) (hg : g < ncol n b) (hz : z < ncl n * nq * nq) :
    JJ n b e (sa n a) (cg n b g) (sz n z) = sign (ty n b e a g) * JJ n b e a g z := by
  have I : Invol (sa n) (range ch) (range ch) := fun a h => by simp [R.states a (mem_range.1 h)]
  obtain ⟨z1, z2⟩ := unpair_lt hz; obtain ⟨z0, z1⟩ := unpair_lt z1
  --> z1✝ : z / nq < ncl n * nq;  z2 : z % nq < nq;  z0 : z / nq / nq < ncl n;  z1 : z / nq % nq < nq
  have F (s) : Numerics.flip (cls (im n) s) = Numerics.flip (z / nq / nq) ↔ cls (im n) s = z / nq / nq := by
    rw [flip.eq, flip.eq]
    --> ⊢ cls (im n) s % 2 * 2 + cls (im n) s / 2 = z / nq / nq % 2 * 2 + z / nq / nq / 2 ↔ cls (im n) s = z / nq / nq
    exact (by decide : ∀ a < 4, ∀ b < 4, a % 2 * 2 + a / 2 = b % 2 * 2 + b / 2 ↔ a = b) _ (cls_lt ..) _ (z0.trans_le (by clear * -; /-> ⊢ ncl n ≤ 4 -/ grind [ncl.eq]))
  rw [JJ, JJ, I.sum I, mul_sum]; refine sum_rc fun α h => ?_
  --> α : ℕ;  h : α < ch
  --> ⊢ (if rel n (lv n e) (cs n b (cg n b g)) (labs n (sa n α)) = 1 ∧ cl n (lv n e) (labs n (sa n α)) = sz n z / nq / nq then XX n b e (cg n b g) (sa n α) (sz n z / nq % nq) * FF (im n) (sa n α) (sz n z % nq) (sa n a) else 0) = sign (ty n b e a g) * if rel n (lv n e) (cs n b g) (labs n α) = 1 ∧ cl n (lv n e) (labs n α) = z / nq / nq then XX n b e g α (z / nq % nq) * FF (im n) α (z % nq) a else 0
  simp only [R.sz_eq, R.states α h, R.columns hb g hg, R.rel_sl, l, cl_one, R.label, F, ty_eq]
  --> ⊢ (if rel n 1 (cs n b g) (labs n α) = 1 ∧ cls (im n) (labs n α) = z / nq / nq then XX n b e (cg n b g) (sa n α) (su n (z / nq % nq)) * FF (im n) (sa n α) (su n (z % nq)) (sa n a) else 0) = sign (sg n a) * sign (job.cp n b g + e * eps n b) * if rel n 1 (cs n b g) (labs n α) = 1 ∧ cls (im n) (labs n α) = z / nq / nq then … else 0
  split_ifs with k; swap; /-> k : ¬(rel n 1 (cs n b g) (labs n α) = 1 ∧ cls (im n) (labs n α) = z / nq / nq)  ⊢ 0 = sign (sg n a) * sign (job.cp n b g + e * eps n b) * 0 -/ simp
  --> k : rel n 1 (cs n b g) (labs n α) = 1 ∧ cls (im n) (labs n α) = z / nq / nq
  --> ⊢ … = … * (XX n b e g α (z / nq % nq) * FF (im n) α (z % nq) a)
  rw [(R.XX_sw hb he hg h (l ▸ k.1) (by simpa [ql.eq, l])).2, R.FF_sw h ha z2]; ring_nf; simp only [sign_sq]; /-> ⊢ 1 * sign (job.cp n b g + e * eps n b) * XX n b e g α (z / nq % nq) * sign (sg n a) * FF (im n) α (z % nq) a = sign (job.cp n b g + e * eps n b) * XX n b e g α (z / nq % nq) * sign (sg n a) * FF (im n) α (z % nq) a -/ ring

theorem J0_ap (V : vector n b = 1) (he : e < sides n b + 1) (ha : a < ch) (hg : g < ncol n b) (hz : z < (if lv n e = 0 then 1 else ncl n * nq) * nq) :
    Mid (J0 n b e a g z) (errJ n b) (JJ n b e a g z) := by
  obtain ⟨z1, z2⟩ := unpair_lt hz
  --> z1 : z / nq < if lv n e = 0 then 1 else ncl n * nq;  z2 : z % nq < nq
  obtain ⟨z0, z1, z3⟩ : z / nq / nq < ncl n ∧ z / nq % nq < ql n (lv n e) ∧ z / nq < ncl n * ql n (lv n 1) := by
    split_ifs at z1 with l
    --> l : lv n e = 0;  z1 : z / nq < 1
    · simp [Nat.lt_one_iff.1 z1, ncl.eq, ql.eq, apply_ite (0 < ·), z2.pos]
    --> l : ¬lv n e = 0;  z1 : z / nq < ncl n * nq
    · have : lv n 1 ≠ 0 := by grind [lv.eq, sides.eq]
      simp [ql.eq, l, this, z1, unpair_lt z1]
  have hs := (R.columns hb g hg).1
  --> hs : cs n b g < ns
  rw [J0.eq, dotJ_eq, errJ.eq]
  --> ⊢ Mid (dot (Xs n b) (Ft n) (Xs_row n b e g (z / nq) * Xs_st n b) (Ft_row n 0 (lv n e) (cs n b g) (z / nq / nq) a (z % nq) * Ft_st n) (Xs_ln n b (Xs_row n b e g (z / nq))) (Xs_nrm n b (Xs_row n b e g (z / nq))) (Ft_nrm n (Ft_row n 0 (lv n e) (cs n b g) (z / nq / nq) a (z % nq))) 32 32 1) (err (mem_max n) 32 32 1 0 (hint n b 0) (errF n) (param n 0)) (JJ n b e a g z)
  exact (Xs_is V he hg z3).dot (Ft_is R.ok (by grind [nflip.eq]) (lv_lt he) hs z0 ha z2) ⟨by rw [Xs_len.eq, if_pos z1], Ft_len.eq, .inr rfl⟩ le_rfl (by nn)
    ((mem_is R.ok (lv_lt he) hs z0).sum1 mem_len.eq fun α => XX n b e g α _ * FF _ α _ a) fun y hy =>
      ⟨.inr ⟨rfl, by simp [Xs_val.eq, X.eq], by simp [Ap, Xs_val.eq, XX]⟩, R.Ft_rd (lv_lt he) hs z0 ha z2 hy⟩

theorem fixed (ha : a < ch) (hg : g < ncol n b) (h : job.fixed n (ty n b e a g) = 1) : sa n a = a ∧ cg n b g = g := by
  have := fixed.h1 h; simp only [ty_eq] at this
  --> this : cl n 1 (labs n a) % 3 + cl n 1 (cs n b g) % 3 = 0
  have := R.states a ha; have := R.columns hb g hg; /-> this✝ : labs n a < ns ∧ sa n a < ch ∧ sa n (sa n a) = a ∧ labs n (sa n a) = sl n (labs n a) ∧ sg n (sa n a) = sg n a ∧ (0 < cl n 1 (labs n a) % 3 ∨ sa n a = a);  this : cs n b g < ns ∧ cg n b g < ncol n b ∧ cg n b (cg n b g) = g ∧ cs n b (cg n b g) = sl n (cs n b g) ∧ job.cp n b (cg n b g) = job.cp n b g ∧ (0 < cl n 1 (cs n b g) % 3 ∨ cg n b g = g) -/ omega

theorem direct_ap (V : vector n b = 1) (he : e < sides n b + 1) (l : lv n e = 1) (ht : t < ns) (hc : c ∈ Cs n b 1 t) (hp : p ∈ Rs n 1 t)
    (eo : o = (cl n 1 t * nq + p % nq) * nq + c % nq) (ea : p / nq = a) (eg : c / nq = g)
    (H : a < sa n a ∨ a = sa n a ∧ (g < cg n b g ∨ g = cg n b g ∧ o ≤ sz n o)) : Mid (direct n b e a g o)
      (err (inp_max n) (J_unit n b) (J_unit n b) 4 (errJ n b + ulp (J_unit n b)) (hint n b 1) (32 / 288230376151711744 + ulp (J_unit n b)) (param n 1))
      (SS n 1 b e t c p) := by
  obtain ⟨hg, c2, c3, -⟩ := mem_Ps hc; obtain ⟨ha, p2, p3, -⟩ := mem_Ps hp
  --> hg : c / nq < ncol n b;  c2 : c % nq < nq;  c3 : rel n 1 t (cs n b (c / nq)) = 1;  ha : p / nq < ch
  --> p2 : p % nq < nq;  p3 : rel n 1 t (labs n (p / nq)) = 1
  simp only [SS, ea, eg] at ha hg c3 p3 ⊢
  --> ha : a < ch;  hg : g < ncol n b;  c3 : rel n 1 t (cs n b g) = 1;  p3 : rel n 1 t (labs n a) = 1
  --> ⊢ Mid (direct n b e a g o) … (𝕄.src (lv n e) 1 (XX n b e g) (cs n b g) t (c % nq) a (p % nq))
  have hs := (R.columns hb g hg).1; have hl := (R.states a ha).1
  --> hs : cs n b g < ns;  hl : labs n a < ns
  have l1 : lv n 1 = 1 := by have := (job.h1 R.ok).1; clear * - this l he; /-> this : ij n < 3 -/ grind [lv.eq, sides.eq]
  replace eo : o / nq / nq = cl n 1 t ∧ o / nq % nq = p % nq ∧ o % nq = c % nq := by simp only [eo, unpair_div, unpair_mod, p2, c2, and_self]
  have ho : o < ncl n * nq * nq := by simpa only [← Nat.div_lt_iff_lt_mul c2.pos, eo, l] using R.cl_lt he ht
  obtain ⟨hf, f1, f2, -⟩ := @ty_eq n a b e g
  --> hf : ty n b e a g < 32;  f1 : ty n b e a g / 2 / 4 = cl n 1 (labs n a)
  --> f2 : ty n b e a g / 2 % 4 = cl n 1 (cs n b g)
  have F := R.fixed (e := e) hb ha hg; have S {z} := R.JJ_sw (z := z) hb he l ha hg
  --> F : job.fixed n (ty n b e a g) = 1 → sa n a = a ∧ cg n b g = g
  --> S : ∀ {z : ℕ}, z < ncl n * nq * nq → JJ n b e (sa n a) (cg n b g) (sz n z) = sign (ty n b e a g) * JJ n b e a g z
  have rJ := J_is (e := e) V (by simpa only [l1, mul_one]) ha hg
  --> rJ : Row (J n b) (J_row n b e a g * J_st n b) (J_len n b e a g) (J_ln n b (J_row n b e a g)) (J_nrm n b (J_row n b e a g)) (hint n b 1) (inp_max n) (hint n b 3) 268435456 4 0 (J_val n b e a g)
  rw [J_len.eq, if_pos (by omega)] at rJ
  --> rJ : Row (J n b) (J_row n b e a g * J_st n b) (inp_n n (ty n b e a g)) (J_ln n b (J_row n b e a g)) (J_nrm n b (J_row n b e a g)) (hint n b 1) (inp_max n) (hint n b 3) 268435456 4 0 (J_val n b e a g)
  have vJ {x} := @J_val.eq n b e a g x
  --> vJ : ∀ {x : ℕ}, J_val n b e a g x = J0 n b e a g (inp_own n (ty n b e a g) x)
  rw [direct.eq, P.eq, rJ.len]; simp only [J_row.eq, unpair_div, unpair_mod, ha, hg]; rw [P0.eq, dotP_eq, J_unit.eq]
  generalize ty n b e a g = f at *
  --> f : ℕ;  hf : f < 32;  f1 : f / 2 / 4 = cl n 1 (labs n a);  f2 : f / 2 % 4 = cl n 1 (cs n b g)
  --> F : job.fixed n f = 1 → sa n a = a ∧ cg n b g = g
  --> S : ∀ {z : ℕ}, z < ncl n * nq * nq → JJ n b e (sa n a) (cg n b g) (sz n z) = sign f * JJ n b e a g z
  --> rJ : Row (J n b) (J_row n b e a g * J_st n b) (inp_n n f) (J_ln n b (J_row n b e a g)) (J_nrm n b (J_row n b e a g)) (hint n b 1) (inp_max n) (hint n b 3) 268435456 4 0 (J_val n b e a g)
  --> vJ : ∀ {x : ℕ}, J_val n b e a g x = J0 n b e a g (inp_own n f x)
  --> ⊢ Mid (if inp_at n f o < inp_n n f then dot (J n b) (W n b) (J_row n b e a g * J_st n b) (W_row n b f (inp_at n f o) * W_st n b) (J_ln n b (J_row n b e a g)) (J_nrm n b (J_row n b e a g)) (W_nrm n b (W_row n b f (inp_at n f o))) (hint n b 3) (hint n b 3) 4 else 0) (err (inp_max n) (hint n b 3) (hint n b 3) 4 (errJ n b + ulp (hint n b 3)) (hint n b 1) (32 / 288230376151711744 + ulp (hint n b 3)) (param n 1)) …
  have I := inp_is R.ok hf
  --> I : Rag (ncl n * nq * nq) (inp_n n f) (inp_len n f) (inp_at n f) (inp_own n f) (inp_sub n f)
  have O := I.pair1 inp_len.eq ho ⟨by rw [f1, eo.1, R.comp hl ht (.inr p3)], by rw [f2, eo.1, R.comp hs ht (.inr c3)], by omega⟩
  --> O : inp_at n f o < inp_n n f ∧ inp_own n f (inp_at n f o) = o
  let W z := if job.fixed n f = 1 ∧ sz n z ≠ z then WW n f o z + sign f * WW n f o (sz n z) else WW n f o z
  rw [if_pos O.1]
  --> ⊢ Mid (dot (J n b) (vector.W n b) (J_row n b e a g * J_st n b) … (J_ln n b (J_row n b e a g)) (J_nrm n b (J_row n b e a g)) … (hint n b 3) (hint n b 3) 4) … …
  refine rJ.dot (W_is V (by omega) (O.1.trans_le rJ.le.1)) ⟨rfl, by rw [W_len.eq, if_pos O.1], .inr rfl⟩ (by nn) (by nn)
    ((I.sum1 inp_len.eq fun z => JJ n b e a g z * W z).trans ?_) fun x hx => .imp Ap.rd Ap.rd ?_
  --> ⊢ (∑ y ∈ range (ncl n * nq * nq), if job.comp n (f / 2 / 4) (y / nq / nq) = 1 ∧ job.comp n (f / 2 % 4) (y / nq / nq) = 1 ∧ (¬job.fixed n f = 1 ∨ y ≤ sz n y) then JJ n b e a g y * W y else 0) = 𝕄.src (lv n e) 1 (XX n b e g) (cs n b g) t (c % nq) a (p % nq)
  · trans ∑ z ∈ range (ncl n * nq * nq), JJ n b e a g z * WW n f o z
    --> ⊢ … = ∑ z ∈ range (ncl n * nq * nq), JJ n b e a g z * WW n f o z
    · have Z (z) : JJ n b e a g z ≠ 0 → job.comp n (f / 2 / 4) (z / nq / nq) = 1 ∧ job.comp n (f / 2 % 4) (z / nq / nq) = 1 := fun h => by
        --> z : ℕ;  h : JJ n b e a g z ≠ 0
        --> ⊢ job.comp n (f / 2 / 4) (z / nq / nq) = 1 ∧ job.comp n (f / 2 % 4) (z / nq / nq) = 1
        obtain ⟨α, h, k⟩ := exists_ne_zero_of_sum_ne_zero h
        --> α : ℕ;  h : α ∈ range ch
        --> k : (if rel n (lv n e) (cs n b g) (labs n α) = 1 ∧ cl n (lv n e) (labs n α) = z / nq / nq then XX n b e g α (z / nq % nq) * FF (im n) α (z % nq) a else 0) ≠ 0
        replace h := (R.states α (mem_range.1 h)).1
        --> h : labs n α < ns
        simp only [l, FF, ← labs.eq, ← rel_one, ite_ne_right_iff, mul_ne_zero_iff] at k
        --> k : (rel n 1 (cs n b g) (labs n α) = 1 ∧ cl n 1 (labs n α) = z / nq / nq) ∧ XX n b e g α (z / nq % nq) ≠ 0 ∧ rel n 1 (labs n a) (labs n α) = 1 ∧ (if mK (im n) = 0 then dec (entry (im n) α (z % nq) a) else blk (im n) (labs n α) (α % block (im n)) (labs n a) (a % block (im n))) ≠ 0
        rw [f1, f2, ← k.1.2]; /-> ⊢ job.comp n (cl n 1 (labs n a)) (cl n 1 (labs n α)) = 1 ∧ job.comp n (cl n 1 (cs n b g)) (cl n 1 (labs n α)) = 1 -/ exact ⟨R.comp hl h (.inl k.2.2.1), R.comp hs h (.inl k.1.1)⟩
      rw [sum_rc (g := fun z => if ¬ job.fixed n f = 1 ∨ z ≤ sz n z then JJ n b e a g z * W z else 0) fun z _ => by
        --> z : ℕ;  x✝ : z < ncl n * nq * nq
        --> ⊢ (if job.comp n (f / 2 / 4) (z / nq / nq) = 1 ∧ job.comp n (f / 2 % 4) (z / nq / nq) = 1 ∧ (¬job.fixed n f = 1 ∨ z ≤ sz n z) then JJ n b e a g z * W z else 0) = if ¬job.fixed n f = 1 ∨ z ≤ sz n z then JJ n b e a g z * W z else 0
        have := Z z; clear * - this; /-> this : JJ n b e a g z ≠ 0 → job.comp n (f / 2 / 4) (z / nq / nq) = 1 ∧ job.comp n (f / 2 % 4) (z / nq / nq) = 1 -/ grind]
      --> ⊢ (∑ x ∈ range (ncl n * nq * nq), if ¬job.fixed n f = 1 ∨ x ≤ sz n x then JJ n b e a g x * W x else 0) = …
      by_cases k : job.fixed n f = 1; swap; /-> k : ¬job.fixed n f = 1 -/ simp [W, k]
      --> k : job.fixed n f = 1
      refine Invol.fold (σ := sz n) (fun z => by simpa using R.sz_inv) fun z hz e => ?_
      --> he : e✝ < sides n b + 1;  l : lv n e✝ = 1
      --> S : ∀ {z : ℕ}, z < ncl n * nq * nq → JJ n b e✝ (sa n a) (cg n b g) (sz n z) = sign f * JJ n b e✝ a g z
      --> rJ : Row (J n b) (J_row n b e✝ a g * J_st n b) (inp_n n f) (J_ln n b (J_row n b e✝ a g)) (J_nrm n b (J_row n b e✝ a g)) (hint n b 1) (inp_max n) (hint n b 3) 268435456 4 0 (J_val n b e✝ a g)
      --> vJ : ∀ {x : ℕ}, J_val n b e✝ a g x = J0 n b e✝ a g (inp_own n f x)
      --> Z : ∀ (z : ℕ), JJ n b e✝ a g z ≠ 0 → …;  z : ℕ;  hz : z ∈ range (ncl n * nq * nq)
      --> e : sz n (sz n z) = z
      --> ⊢ ((if ¬job.fixed n f = 1 ∨ z ≤ sz n z then JJ n b e✝ a g z * W z else 0) + if ¬job.fixed n f = 1 ∨ sz n z ≤ sz n (sz n z) then JJ n b e✝ a g (sz n z) * W (sz n z) else 0) = JJ n b e✝ a g z * WW n f o z + JJ n b e✝ a g (sz n z) * WW n f o (sz n z)
      simp only [F k] at S
      --> S : ∀ {z : ℕ}, z < ncl n * nq * nq → JJ n b e✝ a g (sz n z) = sign f * JJ n b e✝ a g z
      simp only [W, k, e]; have := S (mem_range.1 hz); have s := sign_sq f; clear * - this s; grind
    --> ⊢ ∑ z ∈ range (ncl n * nq * nq), JJ n b e a g z * WW n f o z = …
    simp only [JJ, WW, sum_mul, Mps.src, Mps.fac, l, one_ne_zero, if_false, f1, f2, eo]; rw [sum_comm]
    refine sum_rc fun α h => ?_
    --> α : ℕ;  h : α < ch  ⊢ (long)
    rw [sum_flat, sum_flat]; simp +contextual only [unpair_div, unpair_mod, ← mem_range]
    have := R.cl_lt he (R.states α h).1
    --> this : cl n (lv n e) (labs n α) < ncl n  ⊢ (long)
    simp only [l, cl_one, labs.eq] at this
    --> this : cls (im n) (lab (im n) α) < ncl n  ⊢ (long)
    simp [ite_and, cl_one, labs.eq, this, ← rel_iff, ind_eq, Mps.wl]; rfl
  --> x : ℕ;  hx : x < inp_n n f
  --> ⊢ Ap (J_val n b e a g x) (errJ n b) (JJ n b e a g (inp_own n f x)) ∧ Ap (W_val n b f (inp_at n f o) x) (32 / 288230376151711744) (W (inp_own n f x))
  have hz := (I.lt hx).1; have w := R.W0_ap hf ho hz
  --> hz : inp_own n f x < ncl n * nq * nq
  --> w : Mid (W0 n f o (inp_own n f x)) (16 / 288230376151711744) (WW n f o (inp_own n f x))
  refine ⟨vJ ▸ (R.J0_ap hb V he ha hg (by simpa [l])).1, ?_⟩
  --> ⊢ Ap (W_val n b f (inp_at n f o) x) (32 / 288230376151711744) (W (inp_own n f x))
  rw [W_val.eq, Wt.eq, if_pos ⟨hx, O.1⟩, O.2, W1.eq]; dsimp only [W]; split_ifs
  --> h✝ : job.fixed n f = 1 ∧ sz n (inp_own n f x) ≠ inp_own n f x
  --> ⊢ Ap (W0 n f o (inp_own n f x) + neg f (W0 n f o (sz n (inp_own n f x))) - 4611686018427387904) (32 / 288230376151711744) (WW n f o (inp_own n f x) + sign f * WW n f o (sz n (inp_own n f x)))
  · exact le_trans (w.add ((R.W0_ap hf ho (R.sz_inv hz).1).neg f)).1 (by norm_num)
  --> h✝ : ¬(job.fixed n f = 1 ∧ sz n (inp_own n f x) ≠ inp_own n f x)
  --> ⊢ Ap (W0 n f o (inp_own n f x)) (32 / 288230376151711744) (WW n f o (inp_own n f x))
  · exact le_trans w.1 (by norm_num)

theorem H_ap (V : vector n b = 1) : ∃ ε, errH n b = 2 * ε + 20 / 288230376151711744 + ulp (hint n b 4) ∧
    ∀ e < sides n b + 1, ∀ t < ns, ∀ c ∈ Cs n b 1 t, ∀ p ∈ Rs n (lv n e) t, Mid (H_src n b e t p c) ε (SS n 1 b e t c p) := by
  refine ⟨_, by rw [errH.eq, H_unit.eq], fun e he t ht c hc p hp => ?_⟩
  --> e : ℕ;  he : e < sides n b + 1;  t : ℕ;  ht : t < ns;  c : ℕ;  hc : c ∈ Cs n b 1 t;  p : ℕ
  --> hp : p ∈ Rs n (lv n e) t
  --> ⊢ Mid (H_src n b e t p c) (max (errJ n b) (↑(lv n 1) * err (inp_max n) (J_unit n b) (J_unit n b) 4 (errJ n b + ulp (J_unit n b)) (hint n b 1) (32 / 288230376151711744 + ulp (J_unit n b)) (param n 1))) (SS n 1 b e t c p)
  obtain ⟨hg, c2, -⟩ := mem_Ps hc; obtain ⟨ha, p2, -, p4⟩ := mem_Ps hp
  --> hg : c / nq < ncol n b;  c2 : c % nq < nq;  ha : p / nq < ch;  p2 : p % nq < nq
  --> p4 : p % nq < ql n (lv n e)
  rw [H_src.eq]; by_cases l : lv n e = 0
  --> l : lv n e = 0  ⊢ (long)
  · simp [l, ql.eq] at p4
    --> p4 : p % nq = 0  ⊢ (long)
    refine .mono ?_ (le_max_left ..)
    simpa [l, cl.eq, p4, JJ, SS, Mps.src, Mps.fac, Mps.wl, Mps.ql, ← rel_iff, ind_eq, c2, labs.eq] using R.J0_ap (z := c % nq) hb V he ha hg (by simpa [l])
  --> l : ¬lv n e = 0  ⊢ (long)
  obtain ⟨l, l1⟩ : lv n e = 1 ∧ lv n 1 = 1 := by have := (job.h1 R.ok).1; clear * - this l he; grind [lv.eq, sides.eq]
  refine .mono ?_ (le_max_right ..)
  have S := R.SS_sw one_lt_two hb he ht hc hp
  --> S : SS n 1 b e (sl n t) (sw n (cg n b) c) (sw n (sa n) p) = sign (sg n (p / nq)) * sign (job.cp n b (c / nq) + e * eps n b) * SS n 1 b e t c p
  --> ⊢ (long)
  simp only [l, l1, one_ne_zero, if_false, Nat.cast_one, one_mul] at hp ⊢
  --> hp : p ∈ Rs n 1 t  ⊢ (long)
  split_ifs with k; /-> k : p / nq < sa n (p / nq) ∨ p / nq = sa n (p / nq) ∧ (c / nq < cg n b (c / nq) ∨ c / nq = cg n b (c / nq) ∧ (cl n 1 t * nq + p % nq) * nq + c % nq ≤ sz n ((cl n 1 t * nq + p % nq) * nq + c % nq))  ⊢ Mid (direct n b e (p / nq) (c / nq) ((cl n 1 t * nq + p % nq) * nq + c % nq)) (err (inp_max n) (J_unit n b) (J_unit n b) 4 (errJ n b + ulp (J_unit n b)) (hint n b 1) … (param n 1)) (SS n 1 b e t c p) -/ exact R.direct_ap hb V he l ht hc hp rfl rfl rfl k
  --> k : ¬(p / nq < sa n (p / nq) ∨ p / nq = sa n (p / nq) ∧ (c / nq < cg n b (c / nq) ∨ c / nq = cg n b (c / nq) ∧ (cl n 1 t * nq + p % nq) * nq + c % nq ≤ sz n ((cl n 1 t * nq + p % nq) * nq + c % nq)))
  --> ⊢ Mid (neg (ty n b e (p / nq) (c / nq)) (direct n b e (sa n (p / nq)) (cg n b (c / nq)) (sz n ((cl n 1 t * nq + p % nq) * nq + c % nq)))) (err (inp_max n) (J_unit n b) (J_unit n b) 4 (errJ n b + ulp (J_unit n b)) (hint n b 1) … (param n 1)) (SS n 1 b e t c p)
  convert (R.direct_ap hb V he l (R.label ht).1 (R.sw_inv (R.columns hb) ht c hc).1 (R.sw_inv R.states ht p hp).1 _ R.sw_eq.1 R.sw_eq.1 _).neg _ using 1
  --> ⊢ SS n 1 b e t c p = sign (ty n b e (p / nq) (c / nq)) * SS n 1 b e (sl n t) (sw n (cg n b) c) (sw n (sa n) p)
  · rw [S, ← ty_eq.2.2.2, ← mul_assoc, ← sq, sign_sq, one_mul]
  --> ⊢ sz n … = (cl n 1 (sl n t) * nq + sw n (sa n) p % nq) * nq + sw n (cg n b) c % nq
  · simp only [sz.eq, unpair_div, unpair_mod, p2, c2, R.sw_eq, cl_one, R.label ht]
  --> ⊢ sa n (p / nq) < sa n (sa n (p / nq)) ∨ sa n (p / nq) = sa n (sa n (p / nq)) ∧ (cg n b (c / nq) < cg n b (cg n b (c / nq)) ∨ cg n b (c / nq) = cg n b (cg n b (c / nq)) ∧ sz n … ≤ sz n (sz n ((cl n 1 t * nq + p % nq) * nq + c % nq)))
  · have := (R.sz_inv (z := (cl n 1 t * nq + p % nq) * nq + c % nq) (by
      --> ⊢ (cl n 1 t * nq + p % nq) * nq + c % nq < ncl n * nq * nq
      simpa only [← Nat.div_lt_iff_lt_mul c2.pos, unpair_div, p2, c2, l] using R.cl_lt he ht)).2
    --> this : sz n (sz n ((cl n 1 t * nq + p % nq) * nq + c % nq)) = (cl n 1 t * nq + p % nq) * nq + c % nq
    simp only [R.states _ ha, R.columns hb _ hg]; /-> ⊢ sa n (p / nq) < p / nq ∨ sa n (p / nq) = p / nq ∧ (cg n b (c / nq) < c / nq ∨ cg n b (c / nq) = c / nq ∧ …) -/ omega

omit hb in
theorem mix {y ε u v k} (hx : Mid x ε u) (hy : Mid y ε v) (hk : k < 5) :
    Ap (times (x + y - OFF) (wts n k)) (2 * ε + 20 / 288230376151711744) ((u + v) * (rho ^ k / 2)) := by
  obtain ⟨h1, h2⟩ := hx.add hy
  --> h1 : Ap (x + y - 4611686018427387904) (2 * ε) (u + v);  h2 : |dec (x + y - 4611686018427387904)| ≤ 16
  obtain ⟨-, c, d⟩ := const_ok.h1 ((const_oks R.ok).1 k hk)
  --> c : close (wts n k) (√√2 ^ k / 2) = 1
  --> d : Numerics.dist (wts n k) 4611686018427387904 ≤ 288230376151711744
  replace d : |dec (wts n k)| ≤ 1 := by rify at d; /-> d : ↑(Numerics.dist (wts n k) 4611686018427387904) ≤ 288230376151711744 -/ simpa [dist_eq, dec_off, show (2 : ℝ) ^ 58 = 288230376151711744 by norm_num] using d
  have r : |rho ^ k / 2| ≤ 1 := by
    have : 1 ≤ rho := by simp [rho]
    grw [abs_of_nonneg (by positivity), show k ≤ 4 by omega, rho4]; /-> ⊢ 2 / 2 ≤ 1 -/ simp
  refine (times_near (by grw [h2, d]; simp)).trans (mul_near h1 (close.h1 c).1.le) ?_
  --> ⊢ 2 / 2 ^ 58 + (|dec (x + y - 4611686018427387904)| * (1 / 288230376151711744) + 2 * ε * |rho ^ k / 2|) ≤ 2 * ε + 20 / 288230376151711744
  have := (abs_nonneg _).trans h1
  --> this : 0 ≤ 2 * ε
  nlinarith only [r, h2, this]

theorem sum_cols {v e'} (ho : o < 2) (he : e < sides n b + 1) (he' : e' < sides n b + 1) (hw : w / 2 < ns) (d : v / 2 = w / 2)
    (k : sector n (e' * eps n b) v = sector n (e * eps n b) w) (hp : p ∈ Rs n (lv n e) (w / 2)) (hq : q ∈ Rs n (lv n e') (v / 2)) :
    let z := sector n (e * eps n b) w; let κ c := rho ^ if sl n (w / 2) = w / 2 ∧ sc n b c ≠ c then 2 else 0
    let F c := UU n w p (SS n o b e (w / 2) c); let G c := UU n v q (SS n o b e' (w / 2) c)
    ∑ x ∈ range (cols_n n o b z), (fun c => F c * κ c * (G c * κ c)) (cols_own n o b z x) = ∑ c ∈ Cs n b o (w / 2), F c * G c := by
  intro z κ F G
  --> z : ℕ;  κ F G : ℕ → ℝ
  --> ⊢ ∑ x ∈ range (cols_n n o b z), (fun c => F c * κ c * (G c * κ c)) (cols_own n o b z x) = ∑ c ∈ Cs n b o (w / 2), F c * G c
  have hz : z / 2 = w / 2 := sector_div
  rw [(cols_is R.ok ho hb (by omega)).sum1 cols_len.eq fun c => F c * κ c * (G c * κ c)]
  --> ⊢ (∑ y ∈ range (maxcol n * nq), if y / nq < ncol n b ∧ rel n o (z / 2) (cs n b (y / nq)) = 1 ∧ y % nq < ql n o ∧ (sl n (z / 2) ≠ z / 2 ∨ keep y (sc n b y) (z + job.cp n b (y / nq)) = 1) then F y * κ y * (G y * κ y) else 0) = ∑ c ∈ Cs n b o (w / 2), F c * G c
  trans ∑ c ∈ Cs n b o (w / 2), if sl n (w / 2) ≠ w / 2 ∨ keep c (sc n b c) (z + job.cp n b (c / nq)) = 1 then F c * κ c * (G c * κ c) else 0
  --> ⊢ … = ∑ c ∈ Cs n b o (w / 2), if sl n (w / 2) ≠ w / 2 ∨ keep c (sc n b c) (z + job.cp n b (c / nq)) = 1 then F c * κ c * (G c * κ c) else 0
  · simp only [← sum_filter]; congr 1; ext c
    --> c : ℕ
    --> ⊢ c ∈ {a ∈ range (maxcol n * nq) | a / nq < ncol n b ∧ rel n o (z / 2) (cs n b (a / nq)) = 1 ∧ a % nq < ql n o ∧ (sl n (z / 2) ≠ z / 2 ∨ keep a (sc n b a) (z + job.cp n b (a / nq)) = 1)} ↔ c ∈ {a ∈ Cs n b o (w / 2) | sl n (w / 2) ≠ w / 2 ∨ keep a (sc n b a) (z + job.cp n b (a / nq)) = 1}
    have := (size_ok.h1 (size_oks R.ok b hb)).1
    --> this : ncol n b ≤ maxcol n
    simp [Ps, hz, ← Nat.div_lt_iff_lt_mul (job.h1 R.ok).2.1]; /-> ⊢ c / nq < maxcol n ∧ c / nq < ncol n b ∧ rel n o (w / 2) (cs n b (c / nq)) = 1 ∧ c % nq < ql n o ∧ (¬sl n (w / 2) = w / 2 ∨ keep c (sc n b c) (z + job.cp n b (c / nq)) = 1) ↔ (c / nq < ncol n b ∧ rel n o (w / 2) (cs n b (c / nq)) = 1 ∧ c % nq < ql n o) ∧ (¬sl n (w / 2) = w / 2 ∨ keep c (sc n b c) (z + job.cp n b (c / nq)) = 1) -/ omega
  --> ⊢ (∑ c ∈ Cs n b o (w / 2), if sl n (w / 2) ≠ w / 2 ∨ keep c (sc n b c) (z + job.cp n b (c / nq)) = 1 then F c * κ c * (G c * κ c) else 0) = ∑ c ∈ Cs n b o (w / 2), F c * G c
  by_cases h : sl n (w / 2) = w / 2; swap; /-> h : ¬sl n (w / 2) = w / 2 -/ simp [κ, h]
  --> h : sl n (w / 2) = w / 2
  refine (show Invol _ _ _ by simpa only [h] using R.sw_inv (R.columns hb) hw).fold fun c hc i => ?_
  --> c : ℕ;  hc : c ∈ Cs n b o (w / 2);  i : sw n (cg n b) (sw n (cg n b) c) = c
  --> ⊢ ((if … then F c * κ c * (G c * κ c) else 0) + if sl n (w / 2) ≠ w / 2 ∨ keep (sw n (cg n b) c) (sc n b (sw n (cg n b) c)) (z + job.cp n b (sw n (cg n b) c / nq)) = 1 then F (sw n (cg n b) c) * κ (sw n (cg n b) c) * (G (sw n (cg n b) c) * κ (sw n (cg n b) c)) else 0) = F c * G c + F (sw n (cg n b) c) * G (sw n (cg n b) c)
  have S {e v q} (he : e < sides n b + 1) (d : v / 2 = w / 2) (hq : q ∈ Rs n (lv n e) (v / 2)) (k : sector n (e * eps n b) v = z) :
      UU n v q (SS n o b e (w / 2) (sw n (cg n b) c)) = sign (z + job.cp n b (c / nq)) * UU n v q (SS n o b e (w / 2) c) := by
    rw [R.UU_sw _ (d ▸ hw) (d ▸ h) hq fun q hq => by simpa only [h] using R.SS_sw ho hb he hw hc (d ▸ hq), ← sign_add, sign_eq, sign_eq]
    --> ⊢ (if (v + (job.cp n b (c / nq) + e * eps n b)) % 2 = 0 then 1 else -1) * UU n v q (SS n o b e (w / 2) c) = (if (z + job.cp n b (c / nq)) % 2 = 0 then 1 else -1) * UU n v q (SS n o b e (w / 2) c)
    rw [sector.eq, d, if_pos h] at k; congr 3; /-> k : w / 2 * 2 + (v + e * eps n b) % 2 = z  ⊢ (v + (job.cp n b (c / nq) + e * eps n b)) % 2 = (z + job.cp n b (c / nq)) % 2 -/ omega
  have a : F _ = _ * F c := S he rfl hp rfl; have b : G _ = _ * G c := S he' d hq k
  --> hb : b✝ < ir n;  he : e < sides n b✝ + 1;  he' : e' < sides n b✝ + 1
  --> k : sector n (e' * eps n b✝) v = sector n (e * eps n b✝) w;  hc : c ∈ Cs n b✝ o (w / 2)
  --> i : sw n (cg n b✝) (sw n (cg n b✝) c) = c
  --> S : ∀ {e v q : ℕ}, e < sides n b✝ + 1 → v / 2 = w / 2 → q ∈ Rs n (lv n e) (v / 2) → sector n (e * eps n b✝) v = z → UU n v q (SS n o b✝ e (w / 2) (sw n (cg n b✝) c)) = sign (z + job.cp n b✝ (c / nq)) * UU n v q (SS n o b✝ e (w / 2) c)
  --> a : F (sw n (cg n b✝) c) = sign (z + job.cp n b✝ (c / nq)) * F c
  --> b : G (sw n (cg n b✝) c) = sign (z + job.cp n b✝ (c / nq)) * G c
  --> ⊢ ((if sl n (w / 2) ≠ w / 2 ∨ keep c (sc n b✝ c) (z + job.cp n b✝ (c / nq)) = 1 then F c * κ c * (G c * κ c) else 0) + if sl n (w / 2) ≠ w / 2 ∨ keep (sw n (cg n b✝) c) (sc n b✝ (sw n (cg n b✝) c)) (z + job.cp n b✝ (sw n (cg n b✝) c / nq)) = 1 then F (sw n (cg n b✝) c) * κ (sw n (cg n b✝) c) * (G (sw n (cg n b✝) c) * κ (sw n (cg n b✝) c)) else 0) = F c * G c + F (sw n (cg n b✝) c) * G (sw n (cg n b✝) c)
  simp only [κ, h, keep.eq, sc.eq, ← sw.eq_1, i]; simp only [R.sw_eq.1]
  simp only [R.columns hb _ (mem_Ps hc).1, sign_eq] at a b ⊢
  --> a : F (sw n (cg n b✝) c) = (if (z + job.cp n b✝ (c / nq)) % 2 = 0 then 1 else -1) * F c
  --> b : G (sw n (cg n b✝) c) = (if (z + job.cp n b✝ (c / nq)) % 2 = 0 then 1 else -1) * G c  ⊢ (long)
  simp only [a, b, ite_iff]; clear_value F G; generalize sw n _ c = d, (z + _) % 2 = s at a ⊢; clear * - a
  --> b d s : ℕ;  a : F d = (if s = 0 then 1 else -1) * F c  ⊢ (long)
  by_cases k : s = 0 <;> obtain h | rfl | h := lt_trichotomy c d <;> first | simp [k, h, h.ne, h.ne', h.not_gt] | simp [k]
  --> k : s = 0;  h : c < d  ⊢ F c * rho ^ 2 * (G c * rho ^ 2) = F c * G c + F c * G c
  all_goals have := rho4; grind

theorem outer_ap {A ln nrm : ℕ → ℕ} {row len D : ℕ → ℕ → ℕ} {val : ℕ → ℕ → ℕ → ℕ} {S : ℕ → ℕ → ℕ → ℕ → ℕ} {st L cap δ} (ho : o < 2) (h0 : 0 ≤ δ)
    (hx : x < tri_n n (eps n b)) (hz : 0 < sides n b + z % 2)
    (rows : ∀ {e r}, e < sides n b + 1 → r < rows_max n → Row A (row e r * st) (len e r) (ln (row e r)) (nrm (row e r)) L cap z BIAS 64 e (val e r))
    (hd : ∀ {x y}, D x y = dot A A (x * st) (y * st) (ln x) (nrm x) (nrm y) z z 64)
    (hl : ∀ {e r}, len e r = if e ≤ sides n b ∧ r < rows_n n (lv n e) then cols_n n o b (sector n (e * eps n b) (rows_own n (lv n e) r / (ch * nq))) else 0)
    (hv : ∀ {e r x}, val e r x = let y := rows_own n (lv n e) r; let w := y / (ch * nq); let p := y % (ch * nq); let t := w / 2
      let c := cols_own n o b (sector n (e * eps n b) w) x; let q := spt n t p
      times (S e t p c + (if q = p then S e t p c else neg (w + sgt n t p) (S e t q c)) - OFF)
        (wts n ((if q = p then 0 else 2) + if sl n t ≠ t then 1 else if sc n b c = c then 0 else 2)))
    (H : ∃ ε, δ = 2 * ε + 20 / 288230376151711744 + ulp z ∧
      ∀ e < sides n b + 1, ∀ t < ns, ∀ c ∈ Cs n b o t, ∀ p ∈ Rs n (lv n e) t, Mid (S e t p c) ε (SS n o b e t c p)) :
    let v := tri_own n (eps n b) x; let r := v % nrows n; let q := edge n (eps n b) v + (x - tri_at n (eps n b) v)
    let y := D (row 0 r) (row (sides n b) q)
    Ap (if ij n = 1 then y else times (y + neg (anti n b) (if sides n b = 0 then y else D (row (sides n b) r) (row 0 q)) - OFF) (wts n (if q = r then 2 else 4)))
      (2 * err cap z z 64 δ L δ L + 20 / 288230376151711744) (flat n o b x) := by
  obtain ⟨ε, eδ, H⟩ := H
  --> ε : ℝ;  eδ : δ = 2 * ε + 20 / 288230376151711744 + ulp z
  --> H : ∀ e < sides n b + 1, ∀ t < ns, ∀ c ∈ Cs n b o t, ∀ p ∈ Rs n (lv n e) t, Mid (S e t p c) ε (SS n o b e t c p)
  let W l r := rows_own n l r / (ch * nq); let P l r := rows_own n l r % (ch * nq)
  have V {e r x} (he : e < sides n b + 1) (hr : r < rows_n n (lv n e)) (hx : x < cols_n n o b (sector n (e * eps n b) (W (lv n e) r))) :
      let w := W (lv n e) r; let c := cols_own n o b (sector n (e * eps n b) w) x
      Rd z (val e r x) δ (UU n w (P (lv n e) r) (SS n o b e (w / 2) c) * rho ^ if sl n (w / 2) = w / 2 ∧ sc n b c ≠ c then 2 else 0) := by
    obtain ⟨hw, hp, -⟩ := R.row (lv_lt he) hr
    --> hw : rows_own n (lv n e) r / (ch * nq) / 2 < ns
    --> hp : rows_own n (lv n e) r % (ch * nq) ∈ Ks n (lv n e) (rows_own n (lv n e) r / (ch * nq))
    rw [hv, eδ]; dsimp +instances only [W, P] at hx ⊢
    --> hx : x < cols_n n o b (sector n (e * eps n b) (rows_own n (lv n e) r / (ch * nq)))  ⊢ (long)
    generalize rows_own n _ r / _ = w, rows_own n _ r % _ = p at *
    --> w p : ℕ;  hx : x < cols_n n o b (sector n (e * eps n b) w);  hw : w / 2 < ns
    --> hp : p ∈ Ks n (lv n e) w  ⊢ (long)
    have hc := ((cols_is R.ok ho hb (by rw [← @sector_div n (e * eps n b)] at hw; omega)).lt1 cols_len.eq hx).2.1
    generalize cols_own n o b _ x = c at *
    --> c : ℕ
    --> hc : c / nq < ncol n b ∧ rel n o (sector n (e * eps n b) w / 2) (cs n b (c / nq)) = 1 ∧ c % nq < ql n o ∧ (sl n (sector n (e * eps n b) w / 2) ≠ sector n (e * eps n b) w / 2 ∨ keep c (sc n b c) (sector n (e * eps n b) w + job.cp n b (c / nq)) = 1)
    --> ⊢ Rd z (times ((S e (w / 2) p c + if spt n (w / 2) p = p then S e (w / 2) p c else neg (w + sgt n (w / 2) p) (S e (w / 2) (spt n (w / 2) p) c)) - 4611686018427387904) (wts n ((if spt n (w / 2) p = p then 0 else 2) + if sl n (w / 2) ≠ w / 2 then 1 else if sc n b c = c then 0 else 2))) (2 * ε + 20 / 288230376151711744 + ulp z) (UU n w p (SS n o b e (w / 2) c) * …)
    rw [sector_div] at hc; rw [Ks, mem_filter] at hp
    --> hp : p ∈ Rs n (lv n e) (w / 2) ∧ w / 2 ≤ sl n (w / 2) ∧ keep p (spt n (w / 2) p) (w + sgt n (w / 2) p) = 1
    --> hc : c / nq < ncol n b ∧ rel n o (w / 2) (cs n b (c / nq)) = 1 ∧ c % nq < ql n o ∧ (sl n (w / 2) ≠ w / 2 ∨ …)
    replace H := H e he _ hw c (by simp [Ps, ← Nat.div_lt_iff_lt_mul (job.h1 R.ok).2.1, hc])
    --> H : ∀ p ∈ Rs n (lv n e) (w / 2), Mid (S e (w / 2) p c) ε (SS n o b e (w / 2) c p)
    refine Ap.rd (cast (congrArg _ ?_) (R.mix (v := sign (w + sgt n (w / 2) p) * SS n o b e (w / 2) c (spt n (w / 2) p)) (H p hp.1) ?_ (by split_ifs <;> simp)))
    --> ⊢ (SS n o b e (w / 2) c p + sign (w + sgt n (w / 2) p) * SS n o b e (w / 2) c (spt n (w / 2) p)) * (rho ^ … / 2) = UU n w p (SS n o b e (w / 2) c) * …
    · rw [UU, mul_assoc, div_mul_eq_mul_div, ← pow_add, spt.eq]; congr 3; clear * -; /-> ⊢ ((if (if sl n (w / 2) = w / 2 then sa n (p / nq) * nq + su n (p % nq) else p) = p then 0 else 2) + …) = (if sl n (w / 2) = w / 2 then if (if sl n (w / 2) = w / 2 then sa n (p / nq) * nq + su n (p % nq) else p) = p then 0 else 2 else 1) + … -/ grind
    --> ⊢ Mid (if spt n (w / 2) p = p then S e (w / 2) p c else …) ε (sign (w + sgt n (w / 2) p) * SS n o b e (w / 2) c (spt n (w / 2) p))
    split_ifs with k
    --> k : spt n (w / 2) p = p
    --> ⊢ Mid (S e (w / 2) p c) ε (sign (w + sgt n (w / 2) p) * SS n o b e (w / 2) c (spt n (w / 2) p))
    · have := keep.h1 hp.2.2; rw [sign_eq, if_pos (by omega), one_mul, k]; /-> this : p < spt n (w / 2) p ∨ p = spt n (w / 2) p ∧ (w + sgt n (w / 2) p) % 2 = 0  ⊢ Mid (S e (w / 2) p c) ε (SS n o b e (w / 2) c p) -/ exact H p hp.1
    --> k : ¬spt n (w / 2) p = p  ⊢ Mid (neg (w + sgt n (w / 2) p) (S e (w / 2) (spt n (w / 2) p) c)) ε …
    refine (H _ ?_).neg _
    --> ⊢ spt n (w / 2) p ∈ Rs n (lv n e) (w / 2)
    rw [spt.eq]; split_ifs with h; /-> h : sl n (w / 2) = w / 2  ⊢ sa n (p / nq) * nq + su n (p % nq) ∈ Rs n (lv n e) (w / 2) -/ exacts [h ▸ (R.sw_inv R.states hw p hp.1).1, hp.1]
  have M {e e' r q} (he : e < sides n b + 1) (he' : e' < sides n b + 1) (s : e + e' = sides n b) (hr : r < rows_n n (lv n e)) (hq : q < rows_n n (lv n e'))
      (k : sector n (e' * eps n b) (W (lv n e') q) = sector n (e * eps n b) (W (lv n e) r)) : Mid (D (row e r) (row e' q)) (err cap z z 64 δ L δ L)
      (let w := W (lv n e) r; ∑ c ∈ Cs n b o (w / 2), UU n w (P (lv n e) r) (SS n o b e (w / 2) c) * UU n (W (lv n e') q) (P (lv n e') q) (SS n o b e' (w / 2) c)) := by
    have m := (size_ok.h1 (size_oks R.ok b hb)).2
    --> m : ∀ l < nlv n, rows_n n l ≤ rows_max n
    have d := congr($k / 2); simp only [sector_div] at d
    --> d : W (lv n e') q / 2 = W (lv n e) r / 2
    have r1 := R.row (lv_lt he) hr; have r2 := R.row (lv_lt he') hq
    --> r1 : rows_own n (lv n e) r / (ch * nq) / 2 < ns ∧ rows_own n (lv n e) r % (ch * nq) ∈ Ks n (lv n e) (rows_own n (lv n e) r / (ch * nq)) ∧ rows_at n (lv n e) (rows_own n (lv n e) r) = r
    --> r2 : rows_own n (lv n e') q / (ch * nq) / 2 < ns ∧ rows_own n (lv n e') q % (ch * nq) ∈ Ks n (lv n e') (rows_own n (lv n e') q / (ch * nq)) ∧ rows_at n (lv n e') (rows_own n (lv n e') q) = q
    rw [hd]
    --> ⊢ Mid (dot A A (row e r * st) (row e' q * st) (ln (row e r)) (nrm (row e r)) (nrm (row e' q)) z z 64) (err cap z z 64 δ L δ L) …
    refine (rows he (hr.trans_le (m _ (lv_lt he)))).dot (rows he' (hq.trans_le (m _ (lv_lt he'))))
      ⟨by rw [hl, if_pos (by omega)], by rw [hl, if_pos (by omega), k], by clear * - hz s; grind [sides.eq]⟩ h0 h0
      (R.sum_cols hb ho he he' r1.1 d k (mem_filter.1 r1.2.1).1 (mem_filter.1 r2.2.1).1) fun x hx => ⟨V he hr hx, ?_⟩
    --> hx✝ : x✝ < tri_n n (eps n b);  hx : x < cols_n n o b (sector n (e * eps n b) (W (lv n e) r))
    --> ⊢ Rd z (val e' q x) δ ((fun c => UU n (W (lv n e') q) (P (lv n e') q) (SS n o b e' (W (lv n e) r / 2) c)) (cols_own n o b (sector n (e * eps n b) (W (lv n e) r)) x) * (fun c => rho ^ if sl n (W (lv n e) r / 2) = W (lv n e) r / 2 ∧ sc n b c ≠ c then 2 else 0) (cols_own n o b (sector n (e * eps n b) (W (lv n e) r)) x))
    simpa only [k, d] using V (x := x) he' hq (by rwa [k])
  clear V H hv hl hd rows
  obtain ⟨-, l1, l2, l3⟩ := R.levels (a := b)
  --> l1 : lv n 1 < nlv n;  l2 : lv n (sides n b) = lv n 1;  l3 : ij n ≠ 1 → lv n 1 = lv n 0
  obtain ⟨hv, hs, -⟩ := (tri_is R.ok (by clear * -; grind [eps.eq, sides.eq])).lt hx
  --> hv : tri_own n (eps n b) x < nblk n * nrows n
  --> hs : tri_sub n (eps n b) x < tri_len n (eps n b) (tri_own n (eps n b) x)
  simp only [flat, cell, ← tri_sub.eq]
  generalize tri_own n _ x = v, tri_sub n _ x = s at *
  --> v s : ℕ;  hv : v < nblk n * nrows n;  hs : s < tri_len n (eps n b) v  ⊢ (long)
  have hr := (unpair_lt hv).2.trans_eq nrows.eq
  --> hr : v % nrows n < rows_n n (lv n 0)  ⊢ (long)
  obtain ⟨hq, k⟩ : edge n (eps n b) v + s < rows_n n (lv n 1) ∧ W (lv n 1) (edge n (eps n b) v + s) = sector n (eps n b) (W (lv n 0) (v % nrows n)) := by
    rw [tri_len.eq, Nat.lt_sub_iff_add_lt', @edge.eq _ _ (v + _), Nat.add_mod_right] at hs
    --> hs : edge n (eps n b) v + s < rows_at n (lv n 1) (sector n (eps n b) (rows_own n (lv n 0) (v % nrows n) / (ch * nq)) * (ch * nq) + min ((v + nrows n) / nrows n * 96) (if ij n = 1 then ch * nq else min (ch * nq) (rows_own n (lv n 0) (v % nrows n) + 1 - sector n (eps n b) (rows_own n (lv n 0) (v % nrows n) / (ch * nq)) * (ch * nq))))
    refine ((rows_is R.ok l1).between (edge.eq.ge.trans le_self_add) hs (R.edge_le hr ?_) (R.edge_le hr ?_)).imp id fun h => Nat.div_eq_of_lt_le ?_ ?_
    --> ⊢ min (v / nrows n * 96) (if ij n = 1 then ch * nq else min (ch * nq) (rows_own n (lv n 0) (v % nrows n) + 1 - sector n (eps n b) (rows_own n (lv n 0) (v % nrows n) / (ch * nq)) * (ch * nq))) ≤ ch * nq
    all_goals first | clear * - h | clear * -
    all_goals grind
  generalize edge n _ v + s = q, v % nrows n = r at *
  --> q r : ℕ;  hr : r < rows_n n (lv n 0);  hq : q < rows_n n (lv n 1)
  --> k : W (lv n 1) q = sector n (eps n b) (W (lv n 0) r)  ⊢ (long)
  have m1 := M (q := q) (by simp) (lt_add_one _) (zero_add _) hr (by rwa [l2]) (by simp only [l2, k, sides_eps, sector_inv, zero_mul, sector_zero])
  --> m1 : Mid (D (row 0 r) (row (sides n b) q)) (err cap z z 64 δ L δ L) (let w := W (lv n 0) r; ∑ c ∈ Cs n b o (w / 2), UU n w (P (lv n 0) r) (SS n o b 0 (w / 2) c) * UU n (W (lv n (sides n b)) q) (P (lv n (sides n b)) q) (SS n o b (sides n b) (w / 2) c))
  --> ⊢ (long)
  have B (w v p q) : BB n o b w v p q = ∑ c ∈ Cs n b o (w / 2), UU n w p (SS n o b 0 (w / 2) c) * UU n v q (SS n o b (sides n b) (w / 2) c) +
      sig n b * ∑ c ∈ Cs n b o (w / 2), UU n w p (SS n o b (sides n b) (w / 2) c) * UU n v q (SS n o b 0 (w / 2) c) := by
    simp only [BB, UU, both, mul_sum, sum_mul, ← sum_add_distrib]; congr! 1; /-> a✝ : x✝ ∈ Cs n b o (w / 2)  ⊢ (long) -/ ring
  rw [B, sig]; rw [l2] at m1
  --> m1 : Mid (D (row 0 r) (row (sides n b) q)) (err cap z z 64 δ L δ L) (let w := W (lv n 0) r; ∑ c ∈ Cs n b o (w / 2), … * UU n (W (lv n 1) q) (P (lv n 1) q) (SS n o b (sides n b) (w / 2) c))
  --> ⊢ (long)
  by_cases j : ij n = 1
  --> j : ij n = 1  ⊢ (long)
  · simpa [j] using (m1.mono (by rw [two_mul, add_assoc]; exact le_add_of_nonneg_right (by nn))).1
  --> j : ¬ij n = 1  ⊢ (long)
  replace l3 := l3 j; simp only [l3] at *
  --> M : ∀ {e e' r q : ℕ}, e < sides n b + 1 → e' < sides n b + 1 → e + e' = sides n b → r < rows_n n (lv n e) → q < rows_n n (lv n e') → … → Mid (D (row e r) (row e' q)) (err cap z z 64 δ L δ L) (∑ c ∈ Cs n b o (W (lv n e) r / 2), UU n (W (lv n e) r) (P (lv n e) r) (SS n o b e (W (lv n e) r / 2) c) * UU n (W (lv n e') q) (P (lv n e') q) (SS n o b e' (W (lv n e) r / 2) c))
  --> l1 : lv n 0 < nlv n;  l2 : lv n (sides n b) = lv n 0;  hq : q < rows_n n (lv n 0)
  --> k : W (lv n 0) q = sector n (eps n b) (W (lv n 0) r)
  --> m1 : Mid (D (row 0 r) (row (sides n b) q)) (err cap z z 64 δ L δ L) (∑ x ∈ Cs n b o (W (lv n 0) r / 2), UU n (W (lv n 0) r) (P (lv n 0) r) (SS n o b 0 (W (lv n 0) r / 2) x) * UU n (W (lv n 0) q) (P (lv n 0) q) (SS n o b (sides n b) (W (lv n 0) r / 2) x))
  --> l3 : True  ⊢ (long)
  have m2 := M (r := r) (lt_add_one _) (by simp) (add_zero _) (by rwa [l2]) hq (by simp only [l2, k, sides_eps, zero_mul, sector_zero])
  --> m2 : Mid (D (row (sides n b) r) (row 0 q)) (err cap z z 64 δ L δ L) (∑ c ∈ Cs n b o (W (lv n (sides n b)) r / 2), UU n (W (lv n (sides n b)) r) (P (lv n (sides n b)) r) (SS n o b (sides n b) (W (lv n (sides n b)) r / 2) c) * UU n (W (lv n 0) q) (P (lv n 0) q) (SS n o b 0 (W (lv n (sides n b)) r / 2) c))
  --> ⊢ (long)
  rw [l2] at m2; rw [if_neg j, if_neg j, ite_eq_right_iff.2 fun h : sides n b = 0 => by rw [h]]
  --> m2 : Mid (D (row (sides n b) r) (row 0 q)) (err cap z z 64 δ L δ L) (∑ c ∈ Cs n b o (W (lv n 0) r / 2), UU n (W (lv n 0) r) (P (lv n 0) r) (SS n o b (sides n b) (W (lv n 0) r / 2) c) * UU n (W (lv n 0) q) (P (lv n 0) q) (SS n o b 0 (W (lv n 0) r / 2) c))
  --> ⊢ (long)
  refine cast (congrArg _ (congrArg _ ?_)) (R.mix m1 (m2.neg _) (by split_ifs <;> simp))
  --> ⊢ (rho ^ if q = r then 2 else 4) / 2 = if ij n ≠ 1 ∧ rows_own n (lv n 0) q / (ch * nq) = rows_own n (lv n 0) r / (ch * nq) ∧ rows_own n (lv n 0) q % (ch * nq) = rows_own n (lv n 0) r % (ch * nq) then rho ^ 2 / 2 else 1
  have a := (R.row l1 hr).2.2; have b := (R.row l1 hq).2.2; have := rho4
  --> hb : b✝ < ir n;  hx : x < tri_n n (eps n b✝);  hz : 0 < sides n b✝ + z % 2
  --> hs : s < tri_len n (eps n b✝) v
  --> B : ∀ (w v p q : ℕ), BB n o b✝ w v p q = ∑ c ∈ Cs n b✝ o (w / 2), UU n w p (SS n o b✝ 0 (w / 2) c) * UU n v q (SS n o b✝ (sides n b✝) (w / 2) c) + sig n b✝ * ∑ c ∈ Cs n b✝ o (w / 2), UU n w p (SS n o b✝ (sides n b✝) (w / 2) c) * UU n v q (SS n o b✝ 0 (w / 2) c)
  --> l2 : lv n (sides n b✝) = lv n 0;  k : W (lv n 0) q = sector n (eps n b✝) (W (lv n 0) r)
  --> m1 : Mid (D (row 0 r) (row (sides n b✝) q)) (err cap z z 64 δ L δ L) (∑ x ∈ Cs n b✝ o (W (lv n 0) r / 2), UU n (W (lv n 0) r) (P (lv n 0) r) (SS n o b✝ 0 (W (lv n 0) r / 2) x) * UU n (W (lv n 0) q) (P (lv n 0) q) (SS n o b✝ (sides n b✝) (W (lv n 0) r / 2) x))
  --> m2 : Mid (D (row (sides n b✝) r) (row 0 q)) (err cap z z 64 δ L δ L) (∑ c ∈ Cs n b✝ o (W (lv n 0) r / 2), UU n (W (lv n 0) r) (P (lv n 0) r) (SS n o b✝ (sides n b✝) (W (lv n 0) r / 2) c) * UU n (W (lv n 0) q) (P (lv n 0) q) (SS n o b✝ 0 (W (lv n 0) r / 2) c))
  --> a : rows_at n (lv n 0) (rows_own n (lv n 0) r) = r
  --> b : rows_at n (lv n 0) (rows_own n (lv n 0) q) = q;  this : rho ^ 4 = 2
  simp only [← Nat.ext_div_mod_iff]; clear * - a b this j; /-> ⊢ (rho ^ if q = r then 2 else 4) / 2 = if ij n ≠ 1 ∧ rows_own n (lv n 0) q = rows_own n (lv n 0) r then rho ^ 2 / 2 else 1 -/ grind

theorem V_ap (V : vector n b = 1) (hx : x < tri_n n (eps n b)) : Rd 17 (V1 n b x) (errV n) (flat n 0 b x) := by
  rw [V1.eq, if_pos hx, V0.eq, errV.eq]
  refine Ap.rd (R.outer_ap (S := Y_src n b) hb two_pos (by nn) hx (by simp [self_ok.h1 (self_oks V)]) (fun h => Y_is R.ok hb (by grind [sides.eq]))
    dotY_eq Y_len.eq Y_val.eq ⟨0, by simp [errY.eq], fun e he t _ c hc p hp => ?_⟩)
  --> e : ℕ;  he : e < sides n b + 1;  t : ℕ;  x✝ : t < ns;  c : ℕ;  hc : c ∈ Cs n b 0 t;  p : ℕ
  --> hp : p ∈ Rs n (lv n e) t  ⊢ Mid (Y_src n b e t p c) 0 (SS n 0 b e t c p)
  obtain ⟨c1, -, c3, -⟩ := mem_Ps hc; obtain ⟨p1, -, p3, p4⟩ := mem_Ps hp
  --> c1 : c / nq < ncol n b;  c3 : rel n 0 t (cs n b (c / nq)) = 1;  p1 : p / nq < ch
  --> p3 : rel n (lv n e) t (labs n (p / nq)) = 1;  p4 : p % nq < ql n (lv n e)
  exact Y_src.eq ▸ (R.XX_sw hb he c1 p1 (by simp [job.rel.eq] at c3; rwa [c3]) p4).1
theorem E_ap (V : vector n b = 1) (hx : x < tri_n n (eps n b)) : Rd 17 (E1 n b x) (errE n b) (flat n 1 b x) := by
  rw [E1.eq, E0.eq, errE.eq, H_unit.eq]
  exact Ap.rd (R.outer_ap hb one_lt_two (by nn) hx (self_ok.h1 (self_oks V)).2.1 (H_is V) dotH_eq H_len.eq H_val.eq (R.H_ap hb V))
end Run

end HC
end
end

section -- A.Main


/-! A job that succeeds proves its claims. -/
noncomputable section
namespace HC
open Finset Numerics Numerics.job Numerics.job.vector Numerics.job.fourth
variable {n a b s t x : ℕ}

def rr (n s t x z : ℕ) : ℝ := (mps (im n)).pm (mid_own n s t x) (mid_sub n s t x / mQ (im n)) (mid_sub n s t x % mQ (im n))
  (mem_own n 0 s 0 (z / mem_n n 0 t 0)) (mem_own n 0 t 0 (z % mem_n n 0 t 0))
theorem nlv_pos : 0 < nlv n := by simp [nlv.eq]
theorem ncl_pos : 0 < ncl n := by rw [ncl.eq]; /-> ⊢ 0 < if mn (im n) = 0 ∧ 0 < ij n then 4 else 1 -/ positivity

def Long (A p ln N L : ℕ → ℕ) (K m : ℕ) (x : ℕ → ℕ) (e : ℝ) (u : ℕ → ℝ) : Prop := m ≤ K * 4032 ∧ 0 ≤ e ∧ (∀ z < m, Rd 17 (x z) e (u z)) ∧
  ∀ c < K, Row A (p c) (min 4032 (m - c * 4032)) (ln c) (N c) (L c) 4032 17 BIAS 64 0 fun z => x (c * 4032 + z)
namespace Long
variable {x : ℕ → ℕ} {A p ln N L K m e u B q ln' N' L' y e' v} (R : Long A p ln N L K m x e u) (S : Long B q ln' N' L' K m y e' v)
include R
theorem rd {z} (hz : z < m) : |rv 17 BIAS (x z) - u z| ≤ e := by
  have := R.1
  --> this : m ≤ K * 4032
  simpa only [Nat.div_add_mod'] using (R.2.2.2 (z / 4032) (by omega)).rd (z := z % 4032) (by omega) (by simpa only [Nat.div_add_mod'] using R.2.2.1 z hz)
theorem l1 : ∑ z ∈ range m, |rv 17 BIAS (x z)| ≤ (∑ c ∈ range K, L c : ℕ) / 1024 := by
  rw [sum_chunk R.1, Nat.cast_sum, sum_div]; /-> ⊢ ∑ c ∈ range K, ∑ z ∈ range (min 4032 (m - c * 4032)), |rv 17 268435456 (x (c * 4032 + z))| ≤ ∑ i ∈ range K, ↑(L i) / 1024 -/ exact sum_le_sum fun c h => (R.2.2.2 c (mem_range.1 h)).l2.2
include S
theorem near : |∑ z ∈ range m, rv 17 BIAS (x z) * rv 17 BIAS (y z) - ∑ z ∈ range m, u z * v z| ≤
    spread (K * 4032) e (∑ c ∈ range K, L c) e' (∑ c ∈ range K, L' c) := spread_le R.2.1 S.2.1 R.l1 S.l1 R.1 fun _ h => ⟨R.rd h, S.rd h⟩
theorem dot : |∑ c ∈ range K, dec (dot A B (p c) (q c) (ln c) (N c) (N' c) 17 17 64) - ∑ z ∈ range m, u z * v z| ≤
    K * lost 4032 17 17 64 + spread (K * 4032) e (∑ c ∈ range K, L c) e' (∑ c ∈ range K, L' c) := by
  refine (abs_sub_le ..).trans (add_le_add ?_ (R.near S))
  --> ⊢ |… - ∑ z ∈ range m, rv 17 268435456 (x z) * rv 17 268435456 (y z)| ≤ ↑K * lost 4032 17 17 64
  grw [sum_chunk R.1, ← sum_sub_distrib, abs_sum_le_sum_abs]
  --> ⊢ ∑ i ∈ range K, |dec (HC.dot A B (p i) (q i) (ln i) (N i) (N' i) 17 17 64) - ∑ z ∈ range (min 4032 (m - i * 4032)), rv 17 268435456 (x (i * 4032 + z)) * rv 17 268435456 (y (i * 4032 + z))| ≤ ↑K * lost 4032 17 17 64
  refine (sum_le_card_nsmul _ _ (lost 4032 17 17 64) fun c h => ?_).trans (by simp)
  --> c : ℕ;  h : c ∈ range K
  --> ⊢ |dec (HC.dot A B (p c) (q c) (ln c) (N c) (N' c) 17 17 64) - ∑ z ∈ range (min 4032 (m - c * 4032)), rv 17 268435456 (x (c * 4032 + z)) * rv 17 268435456 (y (c * 4032 + z))| ≤ lost 4032 17 17 64
  have r := R.2.2.2 c (mem_range.1 h)
  --> r : Row A (p c) (min 4032 (m - c * 4032)) (ln c) (N c) (L c) 4032 17 268435456 64 0 fun z => x (c * 4032 + z)
  rw [r.len]; refine le_trans (r.dot0 (S.2.2.2 c (mem_range.1 h)) rfl (.inl rfl)).1 ?_
  --> ⊢ lost (min 4032 (m - c * 4032)) 17 17 64 ≤ lost 4032 17 17 64
  simp only [lost.eq, Nat.reduceEqDiff, ↓reduceIte]; /-> ⊢ (↑(min 4032 (m - c * 4032)) / 3 + 2 + ↑64 * (↑(min 4032 (m - c * 4032)) / 168 + 1)) * ↑(17 / 2 * (17 / 2)) / 288230376151711744 ≤ (↑4032 / 3 + 2 + ↑64 * (↑4032 / 168 + 1)) * ↑(17 / 2 * (17 / 2)) / 288230376151711744 -/ grw [min_le_left]
end Long

namespace Run
variable (R : Run n)
include R
theorem sum_bk (hs : s < nl (im n)) (f : ℕ → ℝ) : ∑ a ∈ (mps (im n)).bk s, f a = ∑ x ∈ range (mem_n n 0 s 0), f (mem_own n 0 s 0 x) := by
  simp [(mem_is R.ok nlv_pos hs ncl_pos).sum1 mem_len.eq, Mps.bk, sum_filter, job.rel.eq, cl.eq, labs.eq]

theorem item_le (e : ir n = 0) (h : 0 < fourth n s t) (hs : s < ns) (ht : t < ns) {y} (hx : x < mid_n n s t) (hy : y < mid_n n s t) :
    (∑ z ∈ range (mem_n n 0 s 0 * mem_n n 0 t 0), rr n s t x z * rr n s t y z) ^ 2 ≤ item n s t x y / 288230376151711744 := by
  have A {f x z} (hx : x < mid_n n s t) (hz : z < mem_n n 0 s 0 * mem_n n 0 t 0) : Rd (param n 2) (Qm_val n s t f x z) (errP n) (rr n s t x z / 16) := by
    rw [Qm_val.eq, Qr.eq, dotF_eq, left.eq, right.eq, errP.eq]; apply Ap.rd
    obtain ⟨h1, h2, -⟩ := (mid_is h).lt hx
    --> h1 : mid_own n s t x < ns;  h2 : mid_sub n s t x < mid_len n s t (mid_own n s t x)  ⊢ (long)
    rw [mid_len.eq, lt_if] at h2
    --> h2 : (rel n 1 s (mid_own n s t x) = 1 ∧ rel n 1 t (mid_own n s t x) = 1) ∧ mid_sub n s t x < nq * nq
    --> ⊢ (long)
    have M {s x} (h : s < nl (im n)) (k : x < _) := ((mem_is R.ok nlv_pos h ncl_pos).lt k).1
    --> M : ∀ {s x : ℕ}, s < ns → x < mem_n n 0 s 0 → mem_own n 0 s 0 x < ch  ⊢ (long)
    have a1 := M hs (unpair_lt hz).1; have a2 := M ht (unpair_lt hz).2
    --> a1 : mem_own n 0 s 0 (z / mem_n n 0 t 0) < ch;  a2 : mem_own n 0 t 0 (z % mem_n n 0 t 0) < ch
    --> ⊢ (long)
    obtain ⟨u1, u2⟩ := unpair_lt h2.2
    --> u1 : mid_sub n s t x / nq < nq;  u2 : mid_sub n s t x % nq < nq  ⊢ (long)
    have f : 1 < nflip n := by simp [nflip.eq, e]
    have := abs_le.1 ((Ft_is R.ok f.pos nlv_pos h1 ncl_pos a1 u1).dot (Ft_is R.ok f nlv_pos h1 ncl_pos a2 u2) (ea := errF n) (eb := errF n)
      (T := rr n s t x z) ⟨Ft_len.eq, Ft_len.eq, .inr rfl⟩ (by nn) (by nn) ((R.sum_bk h1 fun c => FF (im n) c _ _ * FF (im n) c _ _).symm :)
      fun y hy => ⟨R.Ft_rd nlv_pos h1 ncl_pos a1 u1 hy, R.Ft_rd nlv_pos h1 ncl_pos a2 u2 hy⟩).1
    generalize dot .. = d at *
    --> d : ℕ
    --> this : -err (mem_max n) 32 32 1 (errF n) (param n 0) (errF n) (param n 0) ≤ dec d - rr n s t x z ∧ dec d - rr n s t x z ≤ err (mem_max n) 32 32 1 (errF n) (param n 0) (errF n) (param n 0)
    --> ⊢ Ap ((d + 4611686018427387904) / 16 + 4035225266123964416) (err (mem_max n) 32 32 1 (errF n) (param n 0) (errF n) (param n 0) / 16 + 1 / 288230376151711744) (rr n s t x z / 16)
    have k : (d + OFF) / 16 * 16 ≤ d + OFF ∧ d + OFF ≤ (d + OFF) / 16 * 16 + 16 := by omega
    generalize (d + OFF) / 16 = q at *
    --> q : ℕ;  k : q * 16 ≤ d + 4611686018427387904 ∧ d + 4611686018427387904 ≤ q * 16 + 16
    --> ⊢ Ap (q + 4035225266123964416) … (rr n s t x z / 16)
    rify at k; rw [Ap, abs_le]; rw [dec.eq] at *; push_cast; constructor <;> linarith
  have := ((Qm_is h two_pos hx).dot (Qm_is h one_lt_two hy) ⟨Qm_len.eq, Qm_len.eq, .inr rfl⟩ (by nn) (by nn) rfl fun z hz => ⟨A hx hz, A hy hz⟩).1
  simp only [← dotQ_eq, Ap, div_mul_div_comm, ← sum_div] at this
  --> this : |dec (dotQ n s t (Qm_row n s t 0 x) (Qm_row n s t 1 y)) - (∑ i ∈ range (mem_n n 0 s 0 * mem_n n 0 t 0), rr n s t x i * rr n s t y i) / (16 * 16)| ≤ err (mem_n n 0 s 0 * mem_n n 0 t 0) (param n 2) (param n 2) 1024 (errP n) (param n 1) (errP n) (param n 1)
  have S (d : ℕ) : (d / 2 ^ 58 : ℝ) ^ 2 ≤ (square d + 1 : ℕ) / 288230376151711744 := by
    have := (square_mem d 0).2
    --> this : 2 ^ 58 * (dec d - dec 0) ^ 2 ≤ ↑(square (Numerics.dist d 0)) + 1
    rw [show Numerics.dist d 0 = d by clear * -; grind [dist.eq]] at this; push_cast [dec.eq] at this ⊢; /-> this : 2 ^ 58 * ((↑d - 4611686018427387904) / 288230376151711744 - (0 - 4611686018427387904) / 288230376151711744) ^ 2 ≤ ↑(square d) + 1  ⊢ (↑d / 2 ^ 58) ^ 2 ≤ (↑(square d) + 1) / 288230376151711744 -/ linarith only [this]
  grw [item.eq, ← S, ← sq_abs]; gcongr; push_cast
  --> ⊢ |∑ z ∈ …, rr n s t x z * rr n s t y z| ≤ 256 * (↑(Numerics.dist (dotQ n s t (Qm_row n s t 0 x) (Qm_row n s t 1 y)) 4611686018427387904) + ↑(param n 3)) / 2 ^ 58
  grw [dist_eq, dec_off, ← fourth.h3 h, ← this]; generalize (∑ _ ∈ _, _ : ℝ) = z; clear * -; /-> z : ℝ  ⊢ |z| ≤ 256 * (2 ^ 58 * |dec … - 0| + |dec (dotQ n s t (Qm_row n s t 0 x) (Qm_row n s t 1 y)) - z / (16 * 16)| * 288230376151711744) / 2 ^ 58 -/ grind

theorem four (e : ir n = 0) : (𝕄).Z1 0 4 ≤ tr4 n := by
  have H := all_ok.h1 (all_oks R.ok); rw [if_neg (by omega)] at H
  --> H : (∀ s < ns, ∀ t < ns, 0 < share n s t) ∧ ↑(∑ s ∈ range ns, ∑ t ∈ range ns, share n s t) / 288230376151711744 ≤ tr4 n
  grw [← H.2, R.good.four]; push_cast [sum_div]; gcongr 2 with s hs t ht
  --> s : ℕ;  hs : s ∈ range ns;  t : ℕ;  ht : t ∈ range ns
  --> ⊢ ∑ x ∈ 𝕄.bk s, ∑ x_1 ∈ 𝕄.bk t, ∑ x_2 ∈ 𝕄.bk s, ∑ x_3 ∈ 𝕄.bk t, (∑ x_4 ∈ range ns, ∑ x_5 ∈ range nq, ∑ v ∈ range nq, 𝕄.pm x_4 x_5 v x x_1 * 𝕄.pm x_4 x_5 v x_2 x_3) ^ 2 ≤ ↑(share n s t) / 288230376151711744
  rw [mem_range] at hs ht
  --> hs : s < ns;  ht : t < ns
  have h := share.eq ▸ H.1 s hs t ht
  --> h : 0 < fourth n s t
  have I {x y} := R.item_le e h hs ht (x := x) (y := y)
  --> I : ∀ {x y : ℕ}, x < mid_n n s t → y < mid_n n s t → (∑ z ∈ range (mem_n n 0 s 0 * mem_n n 0 t 0), rr n s t x z * rr n s t y z) ^ 2 ≤ ↑(item n s t x y) / 288230376151711744
  grw [share.eq, fourth.eq, if_pos (fourth.h1 h), if_pos (fourth.h2 h), if_pos (fourth.h3 h), ← Nat.le_add_right _ 1]; push_cast
  --> ⊢ … ≤ (∑ x ∈ range (mid_n n s t), (↑(item n s t x x) + 2 * ∑ x_1 ∈ range x, ↑(item n s t x x_1))) / 288230376151711744
  have := Claim.frob (range (mid_n n s t)) (range (mem_n n 0 s 0 * mem_n n 0 t 0)) 1 (rr n s t)
  --> this : ∑ i ∈ range (mem_n n 0 s 0 * mem_n n 0 t 0), ∑ j ∈ range (mem_n n 0 s 0 * mem_n n 0 t 0), (∑ a ∈ range (mid_n n s t), 1 a * (rr n s t a i * rr n s t a j)) ^ 2 = ∑ a ∈ range (mid_n n s t), 1 a * ∑ b ∈ range (mid_n n s t), 1 b * (∑ i ∈ range (mem_n n 0 s 0 * mem_n n 0 t 0), rr n s t a i * rr n s t b i) ^ 2
  simp only [Pi.one_apply, one_mul] at this
  --> this : ∑ x ∈ …, ∑ x_1 ∈ …, (∑ x_2 ∈ range (mid_n n s t), rr n s t x_2 x * rr n s t x_2 x_1) ^ 2 = ∑ x ∈ range (mid_n n s t), ∑ x_1 ∈ range (mid_n n s t), (∑ i ∈ …, rr n s t x i * rr n s t x_1 i) ^ 2
  refine (Eq.trans ?_ this).trans_le ?_
  --> ⊢ … = ∑ x ∈ range (mem_n n 0 s 0 * mem_n n 0 t 0), ∑ x_1 ∈ range (mem_n n 0 s 0 * mem_n n 0 t 0), (∑ x_2 ∈ range (mid_n n s t), rr n s t x_2 x * rr n s t x_2 x_1) ^ 2
  · have Z (f : ℕ → ℕ → ℝ) : ∑ a ∈ (mps (im n)).bk s, ∑ b ∈ (mps (im n)).bk t, f a b = _ :=
      (R.sum_bk hs _).trans <| (sum_rc fun _ _ => R.sum_bk ht _).trans (sum_unpair ..).symm
    --> Z : ∀ (f : ℕ → ℕ → ℝ), ∑ a ∈ 𝕄.bk s, ∑ b ∈ 𝕄.bk t, f a b = ∑ z ∈ range (mem_n n 0 s 0 * mem_n n 0 t 0), f (mem_own n 0 s 0 (z / mem_n n 0 t 0)) (mem_own n 0 t 0 (z % mem_n n 0 t 0))
    let f a b c d r z := (mps (im n)).pm r (z / mQ (im n)) (z % mQ (im n)) a b * (mps (im n)).pm r (z / mQ (im n)) (z % mQ (im n)) c d
    let g a b c d := (∑ x ∈ range (mid_n n s t), f a b c d (mid_own n s t x) (mid_sub n s t x)) ^ 2
    refine .trans ?_ ((Z fun a b => ∑ c ∈ _, ∑ d ∈ _, g a b c d).trans (sum_rc fun _ _ => Z _))
    --> ⊢ … = ∑ a ∈ 𝕄.bk s, ∑ b ∈ 𝕄.bk t, ∑ c ∈ 𝕄.bk s, ∑ d ∈ 𝕄.bk t, g a b c d
    dsimp only [g]; congr! 5 with a ha b hb
    --> a : ℕ;  ha : a ∈ 𝕄.bk s;  b : ℕ;  hb : b ∈ 𝕄.bk t;  a✝¹ : x✝¹ ∈ 𝕄.bk s;  a✝ : x✝ ∈ 𝕄.bk t
    --> ⊢ ∑ x ∈ range ns, ∑ x_1 ∈ range nq, ∑ v ∈ range nq, 𝕄.pm x x_1 v a b * 𝕄.pm x x_1 v x✝¹ x✝ = ∑ x ∈ range (mid_n n s t), f a b x✝¹ x✝ (mid_own n s t x) (mid_sub n s t x)
    rw [(mid_is h).sum]; congr! 1 with r
    --> r : ℕ;  a✝ : r ∈ range ns
    --> ⊢ ∑ x ∈ range nq, ∑ v ∈ range nq, 𝕄.pm r x v a b * 𝕄.pm r x v x✝¹ x✝ = ∑ z ∈ range (mid_len n s t r), f a b x✝¹ x✝ r z
    rw [mid_len.eq, sum_if, ← sum_unpair]; split_ifs with k; /-> k : rel n 1 s r = 1 ∧ rel n 1 t r = 1  ⊢ ∑ z ∈ range (nq * nq), 𝕄.pm r (z / nq) (z % nq) a b * 𝕄.pm r (z / nq) (z % nq) x✝¹ x✝ = ∑ z ∈ range (nq * nq), f a b x✝¹ x✝ r z -/ rfl
    --> k : ¬(rel n 1 s r = 1 ∧ rel n 1 t r = 1)
    --> ⊢ ∑ z ∈ range (nq * nq), 𝕄.pm r (z / nq) (z % nq) a b * 𝕄.pm r (z / nq) (z % nq) x✝¹ x✝ = 0
    have z (u v) : (mps (im n)).pm r u v a b = 0 := sum_eq_zero fun c hc => by
      --> u v c : ℕ;  hc : c ∈ 𝕄.bk r  ⊢ 𝕄.F c u a * 𝕄.F c v b = 0
      simp [Mps.bk, job.rel.eq] at ha hb hc k
      --> ha : a < ch ∧ lab (im n) a = s;  hb : b < ch ∧ lab (im n) b = t;  hc : c < ch ∧ lab (im n) c = r
      --> k : adj (im n) r s = 1 → ¬adj (im n) r t = 1
      by_cases e : adj (im n) r s = 1 <;> simp [FF, ha, hb, hc, e, k]
    simp [z]
  --> ⊢ ∑ x ∈ range (mid_n n s t), ∑ x_1 ∈ range (mid_n n s t), (∑ i ∈ range (mem_n n 0 s 0 * mem_n n 0 t 0), rr n s t x i * rr n s t x_1 i) ^ 2 ≤ …
  · rw [sum_tri _ _ (by simp [mul_comm]), mul_sum, ← sum_add_distrib, sum_div]
    --> ⊢ ∑ x ∈ range (mid_n n s t), ((∑ i ∈ …, rr n s t x i * rr n s t x i) ^ 2 + 2 * ∑ b ∈ range x, (∑ i ∈ range (mem_n n 0 s 0 * mem_n n 0 t 0), rr n s t x i * rr n s t b i) ^ 2) ≤ ∑ i ∈ range (mid_n n s t), (↑(item n s t i i) + 2 * ∑ x ∈ range i, ↑(item n s t i x)) / 288230376151711744
    gcongr 1 with x hx; rw [add_div, mul_div_assoc, sum_div]
    --> x : ℕ;  hx : x ∈ range (mid_n n s t)
    --> ⊢ … + … ≤ ↑(item n s t x x) / 288230376151711744 + 2 * ∑ i ∈ range x, ↑(item n s t x i) / 288230376151711744
    gcongr ?_ + 2 * ∑ y ∈ _, ?_ with y hy <;> apply I <;> simp only [mem_range] at * <;> omega

theorem holds : (claim n).Holds ((mps (im n)).Z1 (ij n)) := by
  suffices (claim n).Holds (tr (strip ((mps (im n)).K (lv n 0)) ((mps (im n)).K (lv n 1)))) by rwa [lv.eq, lv.eq] at this
  refine Claim.of_sym _ (R.good.strip_sym _ _) (full n 0) fun b hb => ?_
  --> b : ℕ;  hb : b < (claim n).r
  --> ⊢ ∑ i, (app … (full n 0 b) i - (claim n).th b * full n 0 b i) ^ 2 ≤ (claim n).w b ∧ ∀ a < (claim n).r, (claim n).w b ≤ (claim n).w a → (claim n).Near a b (∑ i, full n 0 a i * full n 0 b i) (∑ i, full n 0 a i * app (strip (𝕄.K (lv n 0)) (𝕄.K (lv n 1))) (full n 0 b) i)
  have H := all_ok.h1 (all_oks R.ok); rw [if_pos hb.pos] at H
  --> H : ir n ≤ 343 ∧ ∀ x < 7, ∀ y < 7, ∀ z < 7, ir n ≤ (x * 7 + y) * 7 + z ∨ vector n ((x * 7 + y) * 7 + z) = 1
  replace H {b} (hb : b < ir n) : vector n b = 1 := by
    simpa [Nat.div_add_mod', hb.not_ge] using H.2 (b / 7 / 7) (by omega) (b / 7 % 7) (by omega) (b % 7) (by omega)
  have h := H hb; have s := self_oks h
  --> h : vector n b = 1;  s : self_ok n b (hint n b 4) = 1
  have N := (self_ok.h1 s).1
  --> N : tri_n n (eps n b) ≤ nch n * 4032
  have rV {a} (ha : a < ir n) (e : eps n a = eps n b) : Long (V n) (V_row n a · * V_st n) (V_ln n <| V_row n a ·) (V_nrm n <| V_row n a ·)
      (lamV n a) (nch n) (tri_n n (eps n b)) (V1 n a) (errV n) (flat n 0 a) := ⟨N, by nn, e ▸ fun _ => R.V_ap ha (H ha), fun c k => by
    --> a : ℕ;  ha : a < ir n;  e : eps n a = eps n b;  c : ℕ;  k : c < nch n
    --> ⊢ Row (V n) ((fun x => V_row n a x * V_st n) c) (min 4032 (tri_n n (eps n b) - c * 4032)) ((fun x => V_ln n (V_row n a x)) c) ((fun x => V_nrm n (V_row n a x)) c) (lamV n a c) 4032 17 268435456 64 0 fun z => V1 n a (c * 4032 + z)
    simpa only [V_len.eq, chunk.eq, e, ← V_val.eq] using V_is R.ok ha k⟩
  have rE : Long (E n b) (E_row n b · * E_st n b) (E_ln n b <| E_row n b ·) (E_nrm n b <| E_row n b ·) (lamE n b) _ _ (E1 n b) (errE n b) _ :=
    ⟨N, by nn, fun _ => R.E_ap hb h, fun c k => by simpa only [E_len.eq, chunk.eq, ← E_val.eq] using E_is h k⟩
  --> rE : Long (E n b) (fun x => E_row n b x * E_st n b) (fun x => E_ln n b (E_row n b x)) (fun x => E_nrm n b (E_row n b x)) (lamE n b) (nch n) (tri_n n (eps n b)) (E1 n b) (errE n b) (flat n 1 b)
  have rB := rV hb rfl
  --> rB : Long (V n) (fun x => V_row n b x * V_st n) (fun x => V_ln n (V_row n b x)) (fun x => V_nrm n (V_row n b x)) (lamV n b) (nch n) (tri_n n (eps n b)) (V1 n b) (errV n) (flat n 0 b)
  have F (x y) : ∑ z ∈ range (tri_n n (eps n b)), ((if x = 1 then rv 17 BIAS (V1 n b z) else 0) - if y = 1 then rv 17 BIAS (E1 n b z) else 0) ^ 2 -
      fine n b x y ∈ Set.Icc 0 (nch n * (4032 / 2 ^ 87) : ℝ) := by
    rw [sum_chunk N, fine.eq]; refine sum_mem fun c k => ?_
    --> c : ℕ;  k : c < nch n
    --> ⊢ ∑ z ∈ range (min 4032 (tri_n n (eps n b) - c * 4032)), ((if x = 1 then rv 17 268435456 (V1 n b (c * 4032 + z)) else 0) - if y = 1 then rv 17 268435456 (E1 n b (c * 4032 + z)) else 0) ^ 2 - part n b x y c ∈ Set.Icc 0 (4032 / 2 ^ 87)
    rw [part.eq, chunk.eq]; simp only [part.d.eq]
    refine Set.mem_of_eq_of_mem (congrArg (· - _) (sum_rc fun z hz => ?_)) (Set.Icc_subset_Icc_right ?_ (fine_ap _ _))
    swap; grw [min_le_left]; /-> ⊢ ↑4032 / 2 ^ 87 ≤ 4032 / 2 ^ 87 -/ rfl
    --> z : ℕ;  hz : z < min 4032 (tri_n n (eps n b) - c * 4032)
    --> ⊢ … = (dec (if x = 1 then Numerics.value (V n (V_row n b c * V_st n + z)) else 4611686018427387904) - dec (if y = 1 then Numerics.value (E n b (E_row n b c * E_st n b + z)) else 4611686018427387904)) ^ 2
    simp only [apply_ite dec, dec_off, (rB.2.2.2 c k).val hz, (rE.2.2.2 c k).val hz]
  have f1 := F 1 0; have f2 := F 0 1; have f3 := F 1 1
  --> f1 : ∑ z ∈ range (tri_n n (eps n b)), ((if 1 = 1 then rv 17 268435456 (V1 n b z) else 0) - if 0 = 1 then rv 17 268435456 (E1 n b z) else 0) ^ 2 - fine n b 1 0 ∈ Set.Icc 0 (↑(nch n) * (4032 / 2 ^ 87))
  --> f2 : ∑ z ∈ range (tri_n n (eps n b)), ((if 0 = 1 then rv 17 268435456 (V1 n b z) else 0) - if 1 = 1 then rv 17 268435456 (E1 n b z) else 0) ^ 2 - fine n b 0 1 ∈ Set.Icc 0 (↑(nch n) * (4032 / 2 ^ 87))
  --> f3 : ∑ z ∈ range (tri_n n (eps n b)), ((if 1 = 1 then rv 17 268435456 (V1 n b z) else 0) - if 1 = 1 then rv 17 268435456 (E1 n b z) else 0) ^ 2 - fine n b 1 1 ∈ Set.Icc 0 (↑(nch n) * (4032 / 2 ^ 87))
  simp only [if_true, zero_ne_one, if_false, dec_off, sub_zero, zero_sub, neg_sq, Set.mem_Icc] at f1 f2 f3
  --> f1 : 0 ≤ ∑ x ∈ range (tri_n n (eps n b)), rv 17 268435456 (V1 n b x) ^ 2 - fine n b 1 0 ∧ ∑ x ∈ range (tri_n n (eps n b)), rv 17 268435456 (V1 n b x) ^ 2 - fine n b 1 0 ≤ ↑(nch n) * (4032 / 2 ^ 87)
  --> f2 : 0 ≤ ∑ x ∈ range (tri_n n (eps n b)), rv 17 268435456 (E1 n b x) ^ 2 - fine n b 0 1 ∧ ∑ x ∈ range (tri_n n (eps n b)), rv 17 268435456 (E1 n b x) ^ 2 - fine n b 0 1 ≤ ↑(nch n) * (4032 / 2 ^ 87)
  --> f3 : 0 ≤ ∑ x ∈ range (tri_n n (eps n b)), (rv 17 268435456 (V1 n b x) - rv 17 268435456 (E1 n b x)) ^ 2 - fine n b 1 1 ∧ ∑ x ∈ range (tri_n n (eps n b)), (rv 17 268435456 (V1 n b x) - rv 17 268435456 (E1 n b x)) ^ 2 - fine n b 1 1 ≤ ↑(nch n) * (4032 / 2 ^ 87)
  simp only [sub_sq, sum_add_distrib, sum_sub_distrib, mul_assoc, ← mul_sum] at f3
  have h8 := self_ok.h2 s; have h9 := self_ok.h3 s; obtain ⟨h10, h11⟩ := self_ok.h4 s
  --> h8 : |↑(if ij n = 1 then 1 else 2) * nVV n b - 1| + ↑(if ij n = 1 then 1 else 2) * (↑(nch n * 4032) / 536870912 / 288230376151711744 + spread (nch n * 4032) (errV n) (sumV n b) (errV n) (sumV n b)) < tol n 0 b b
  --> h9 : ↑(if ij n = 1 then 1 else 2) * (|nVE n b - theta n b * nVV n b| + (2 * (↑(nch n * 4032) / 536870912 / 288230376151711744) + spread (nch n * 4032) (errV n) (sumV n b) (errE n b) (sumE n b)) + |theta n b| * (↑(nch n * 4032) / 536870912 / 288230376151711744 + spread (nch n * 4032) (errV n) (sumV n b) (errV n) (sumV n b))) < tol n 1 b b
  --> h10 : ↑(if ij n = 1 then 1 else 2) * (1.05 * (nEE n b - 2 * theta n b * nVE n b + theta n b ^ 2 * nVV n b + 9 * (↑(nch n * 4032) / 536870912 / 288230376151711744)) + ↑(21 * (nch n * 4032)) * (errE n b + 2 * errV n) ^ 2) < resid n b
  --> h11 : |theta n b| < 1.4
  have N0 := (nch n).cast_nonneg (α := ℝ)
  --> N0 : 0 ≤ ↑(nch n)
  rw [R.app_full hb]; refine ⟨?_, fun a ha hw => ?_⟩
  --> ⊢ ∑ i, (full n 1 b i - (claim n).th b * full n 0 b i) ^ 2 ≤ (claim n).w b
  · trans (if ij n = 1 then 1 else 2 : ℕ) * ∑ x ∈ range (tri_n n (eps n b)), (flat n 1 b x - theta n b * flat n 0 b x) ^ 2
    --> ⊢ … ≤ ↑(if ij n = 1 then 1 else 2) * ∑ x ∈ range (tri_n n (eps n b)), (flat n 1 b x - theta n b * flat n 0 b x) ^ 2
    · have this (x t y : ℝ) : (x - t * y) ^ 2 = x * x - 2 * t * (x * y) + t * t * (y * y) := by ring
      simp only [this, sum_add_distrib, sum_sub_distrib, ← mul_sum, R.gram, two_pos, one_lt_two, show b < ir n from hb, and_self, if_true]; linarith
    --> ⊢ ↑(if ij n = 1 then 1 else 2) * ∑ x ∈ range (tri_n n (eps n b)), (flat n 1 b x - theta n b * flat n 0 b x) ^ 2 ≤ (claim n).w b
    refine le_trans ?_ h10.le; gcongr _ * ?_
    --> ⊢ … ≤ 1.05 * (nEE n b - 2 * theta n b * nVE n b + theta n b ^ 2 * nVV n b + 9 * (↑(nch n * 4032) / 536870912 / 288230376151711744)) + ↑(21 * (nch n * 4032)) * (errE n b + 2 * errV n) ^ 2
    trans ∑ x ∈ range (tri_n n (eps n b)), (1.05 * (rv 17 BIAS (E1 n b x) ^ 2 - 2 * theta n b * (rv 17 BIAS (V1 n b x) *
      rv 17 BIAS (E1 n b x)) + theta n b ^ 2 * rv 17 BIAS (V1 n b x) ^ 2) + 21 * (errE n b + 2 * errV n) ^ 2)
    --> ⊢ … ≤ ∑ x ∈ range (tri_n n (eps n b)), (1.05 * (rv 17 268435456 (E1 n b x) ^ 2 - 2 * theta n b * (rv 17 268435456 (V1 n b x) * rv 17 268435456 (E1 n b x)) + theta n b ^ 2 * rv 17 268435456 (V1 n b x) ^ 2) + 21 * (errE n b + 2 * errV n) ^ 2)
    · gcongr 1 with x hx; rw [mem_range] at hx
      --> x : ℕ;  hx : x < tri_n n (eps n b)  ⊢ … ≤ … + 21 * (errE n b + 2 * errV n) ^ 2
      have := rE.2.1; grw [← rB.rd hx, ← rE.rd hx]
      --> this : 0 ≤ errE n b
      --> ⊢ … ≤ … + 21 * (|rv 17 268435456 (E1 n b x) - flat n 1 b x| + 2 * |rv 17 268435456 (V1 n b x) - flat n 0 b x|) ^ 2
      nth_grw 2 [← show |theta n b| ≤ 2 by linarith]
      --> ⊢ … ≤ … + 21 * (… + |theta n b| * …) ^ 2
      grw [← abs_mul, ← abs_sub, sq_abs]
      --> ⊢ … ≤ … + 21 * (… - theta n b * (rv 17 268435456 (V1 n b x) - flat n 0 b x)) ^ 2
      linarith [sq_nonneg (21 * (rv 17 BIAS (E1 n b x) - theta n b * rv 17 BIAS (V1 n b x)) - 20 * (flat n 1 b x - theta n b * flat n 0 b x))]
    --> ⊢ ∑ x ∈ range (tri_n n (eps n b)), (1.05 * (rv 17 268435456 (E1 n b x) ^ 2 - 2 * theta n b * (rv 17 268435456 (V1 n b x) * rv 17 268435456 (E1 n b x)) + theta n b ^ 2 * rv 17 268435456 (V1 n b x) ^ 2) + 21 * (errE n b + 2 * errV n) ^ 2) ≤ …
    · simp only [sum_add_distrib, sum_sub_distrib, ← mul_sum, sum_const, card_range, nsmul_eq_mul, Nat.cast_mul, Nat.cast_ofNat, nVE.eq, nVV.eq, nEE.eq]
      have := abs_lt.1 h11
      --> this : -1.4 < theta n b ∧ theta n b < 1.4  ⊢ (long)
      have q : theta n b ^ 2 - theta n b ≤ 4 := by nlinarith only [this]
      linarith [mul_le_mul_of_nonneg_right q f1.1, mul_le_mul_of_nonneg_right this.1.le f2.1, mul_le_mul_of_nonneg_right this.2.le f3.1,
        mul_le_mul_of_nonneg_right (show (tri_n n (eps n b) : ℝ) ≤ nch n * 4032 by norm_cast) (sq_nonneg (errE n b + 2 * errV n))]
  --> a : ℕ;  ha : a < (claim n).r;  hw : (claim n).w b ≤ (claim n).w a
  --> ⊢ (claim n).Near a b (∑ i, full n 0 a i * full n 0 b i) (∑ i, full n 0 a i * full n 1 b i)
  simp only [Claim.Near, R.gram two_pos two_pos ha hb, R.gram two_pos one_lt_two ha hb]
  have K {w : ℕ} {x y u v a b t T : ℝ} (h : w * (|y - t * x| + b + |t| * a) < T) (h1 : |x - u| ≤ a) (h2 : |y - v| ≤ b) : |w * v - t * (w * u)| ≤ T := by
    grw [← h, ← h1, ← h2, ← abs_mul, ← abs_sub (_ - _ * _), ← abs_add_le, ← Nat.abs_cast, ← abs_mul, Nat.abs_cast]; ring_nf; /-> ⊢ |↑w * v - ↑w * t * u| ≤ |↑w * v - ↑w * t * u| -/ rfl
  by_cases e : a = b
  --> e : a = b  ⊢ (long)
  · have s1 := rB.near rB; have s2 := rB.near rE
    --> s1 : |∑ z ∈ range (tri_n n (eps n b)), rv 17 268435456 (V1 n b z) * rv 17 268435456 (V1 n b z) - ∑ z ∈ range (tri_n n (eps n b)), flat n 0 b z * flat n 0 b z| ≤ spread (nch n * 4032) (errV n) (∑ c ∈ range (nch n), lamV n b c) (errV n) (∑ c ∈ range (nch n), lamV n b c)
    --> s2 : |∑ z ∈ range (tri_n n (eps n b)), rv 17 268435456 (V1 n b z) * rv 17 268435456 (E1 n b z) - ∑ z ∈ range (tri_n n (eps n b)), flat n 0 b z * flat n 1 b z| ≤ spread (nch n * 4032) (errV n) (∑ c ∈ range (nch n), lamV n b c) (errE n b) (∑ c ∈ range (nch n), lamE n b c)
    --> ⊢ (long)
    simp only [← sumV.eq, ← sumE.eq] at s1 s2
    --> s1 : … ≤ spread (nch n * 4032) (errV n) (sumV n b) (errV n) (sumV n b)
    --> s2 : … ≤ spread (nch n * 4032) (errV n) (sumV n b) (errE n b) (sumE n b)  ⊢ (long)
    have k {x y z r s : ℝ} (h1 : |y - z| ≤ s) (h2 : |x - y| ≤ r) : |x - z| ≤ r + s := by grw [abs_sub_le _ y, h1, h2]
    simp only [← sq] at s1
    --> s1 : |∑ x ∈ range (tri_n n (eps n b)), rv 17 268435456 (V1 n b x) ^ 2 - ∑ x ∈ range (tri_n n (eps n b)), flat n 0 b x ^ 2| ≤ …
    --> ⊢ (long)
    replace s1 := k (x := nVV n b) (r := (nch n * 4032 : ℕ) / 536870912 / 288230376151711744) s1
      (by rw [nVV.eq, abs_le]; push_cast; /-> ⊢ -(↑(nch n) * 4032 / 536870912 / 288230376151711744) ≤ fine n b 1 0 - ∑ x ∈ range (tri_n n (eps n b)), rv 17 268435456 (V1 n b x) ^ 2 ∧ fine n b 1 0 - ∑ x ∈ range (tri_n n (eps n b)), rv 17 268435456 (V1 n b x) ^ 2 ≤ ↑(nch n) * 4032 / 536870912 / 288230376151711744 -/ constructor <;> linarith only [f1])
    --> s1 : |nVV n b - …| ≤ ↑(nch n * 4032) / 536870912 / 288230376151711744 + …  ⊢ (long)
    simp only [e, and_self, if_true, ← sq, show centre n b b = _ from (claim n).diag b]
    --> ⊢ |↑(if ij n = 1 then 1 else 2) * ∑ x ∈ range (tri_n n (eps n b)), flat n 0 b x ^ 2 - 1| ≤ tol n 0 b b ∧ |↑(if ij n = 1 then 1 else 2) * ∑ x ∈ range (tri_n n (eps n b)), flat n 0 b x * flat n 1 b x - theta n b * (↑(if ij n = 1 then 1 else 2) * ∑ x ∈ range (tri_n n (eps n b)), flat n 0 b x ^ 2)| ≤ tol n 1 b b
    refine ⟨?_, K h9 s1 (k s2 (by rw [nVE.eq, nVV.eq, nEE.eq, abs_le]; push_cast; /-> ⊢ -(2 * (↑(nch n) * 4032 / 536870912 / 288230376151711744)) ≤ (fine n b 1 0 + fine n b 0 1 - fine n b 1 1) / 2 - ∑ z ∈ range (tri_n n (eps n b)), rv 17 268435456 (V1 n b z) * rv 17 268435456 (E1 n b z) ∧ (fine n b 1 0 + fine n b 0 1 - fine n b 1 1) / 2 - ∑ z ∈ range (tri_n n (eps n b)), rv 17 268435456 (V1 n b z) * rv 17 268435456 (E1 n b z) ≤ 2 * (↑(nch n) * 4032 / 536870912 / 288230376151711744) -/ constructor <;> linarith only [f1, f2, f3]))⟩
    --> ⊢ |↑(if ij n = 1 then 1 else 2) * ∑ x ∈ range (tri_n n (eps n b)), flat n 0 b x ^ 2 - 1| ≤ tol n 0 b b
    grw [← h8, ← s1, ← Nat.abs_cast, ← abs_mul, ← abs_sub, Nat.abs_cast]; ring_nf; /-> ⊢ |-1 + …| ≤ |-1 + ↑(if ij n = 1 then 1 else 2) * ∑ x ∈ range (tri_n n (eps n b)), flat n 0 b x ^ 2| -/ rfl
  --> e : ¬a = b  ⊢ (long)
  have o := ((pair_ok.h1 (pair_oks h a ha)).resolve_left e).resolve_left hw.not_gt
  --> o : if eps n a = eps n b ∧ anti n a = anti n b then other n b a = 1 else 0 ≤ tol n 0 a b ∧ 0 ≤ tol n 1 a b
  --> ⊢ (long)
  by_cases k : eps n a = eps n b ∧ anti n a = anti n b <;> simp only [k, e, and_self, if_true, if_false, sub_zero] at o ⊢
  swap; /-> k : ¬(eps n a = eps n b ∧ anti n a = anti n b);  o : 0 ≤ tol n 0 a b ∧ 0 ≤ tol n 1 a b  ⊢ |0| ≤ tol n 0 a b ∧ |0 - centre n a b * 0| ≤ tol n 1 a b -/ simpa
  --> k : eps n a = eps n b ∧ anti n a = anti n b;  o : other n b a = 1
  --> ⊢ |↑(if ij n = 1 then 1 else 2) * ∑ x ∈ range (tri_n n (eps n b)), flat n 0 a x * flat n 0 b x| ≤ tol n 0 a b ∧ |↑(if ij n = 1 then 1 else 2) * ∑ x ∈ range (tri_n n (eps n b)), flat n 0 a x * flat n 1 b x - centre n a b * (↑(if ij n = 1 then 1 else 2) * ∑ x ∈ range (tri_n n (eps n b)), flat n 0 a x * flat n 0 b x)| ≤ tol n 1 a b
  have d1 := (rV ha k.1).dot rB; have d2 := (rV ha k.1).dot rE
  --> d1 : |∑ c ∈ range (nch n), dec (dot (V n) (V n) (V_row n a c * V_st n) (V_row n b c * V_st n) (V_ln n (V_row n a c)) (V_nrm n (V_row n a c)) (V_nrm n (V_row n b c)) 17 17 64) - ∑ z ∈ range (tri_n n (eps n b)), flat n 0 a z * flat n 0 b z| ≤ ↑(nch n) * lost 4032 17 17 64 + spread (nch n * 4032) (errV n) (∑ c ∈ range (nch n), lamV n a c) (errV n) (∑ c ∈ range (nch n), lamV n b c)
  --> d2 : |∑ c ∈ range (nch n), dec (dot (V n) (E n b) (V_row n a c * V_st n) (E_row n b c * E_st n b) (V_ln n (V_row n a c)) (V_nrm n (V_row n a c)) (E_nrm n b (E_row n b c)) 17 17 64) - ∑ z ∈ range (tri_n n (eps n b)), flat n 0 a z * flat n 1 b z| ≤ ↑(nch n) * lost 4032 17 17 64 + spread (nch n * 4032) (errV n) (∑ c ∈ range (nch n), lamV n a c) (errE n b) (∑ c ∈ range (nch n), lamE n b c)
  simp only [← sumV.eq, ← sumE.eq, ← @drop.eq n b, ← dotV_eq, ← dotE_eq] at d1 d2
  --> d1 : |∑ x ∈ range (nch n), dec (dotV n (V_row n a x) (V_row n b x)) - …| ≤ drop n b + spread (nch n * 4032) (errV n) (sumV n a) (errV n) (sumV n b)
  --> d2 : |∑ x ∈ range (nch n), dec (dotE n b (V_row n a x) (E_row n b x)) - …| ≤ drop n b + spread (nch n * 4032) (errV n) (sumV n a) (errE n b) (sumE n b)
  refine ⟨le_trans ?_ (other.h1 o).le, K (other.h2 o) d1 d2⟩
  --> ⊢ … ≤ ↑(if ij n = 1 then 1 else 2) * (|∑ c ∈ range (nch n), dec (dotV n (V_row n a c) (V_row n b c))| + (drop n b + spread (nch n * 4032) (errV n) (sumV n a) (errV n) (sumV n b)))
  grw [← d1, ← abs_sub, abs_mul, Nat.abs_cast, sub_sub_cancel]
end Run

theorem job_sound (n) (h1 : model (im n) = 1) (h2 : tensor (mt (im n)) = 1) (h : job n = 1) : Job n := by
  have R : Run n := ⟨h, h1, h2⟩
  rw [Job]; split_ifs
  --> h✝ : ir n = 0  ⊢ 𝕄.Z1 0 4 ≤ tr4 n
  exacts [R.four ‹_›, R.holds]

theorem isLower {x} (h : verified 0 = 1) (k : Numerics.val last > Real.exp (x - 0.36230356)) : Lower x :=
  le_of_add_le_add_right (Real.exp_le_exp.1 (k.le.trans (sound h job_sound)))
theorem isUpper {x} (h : verified 1 = 1) (k : Numerics.val last < Real.exp (x - 0.36230356)) : Upper x :=
  le_of_add_le_add_right (Real.exp_le_exp.1 (le_trans (sound h job_sound) k.le))

end HC
end
end

theorem main : Facts → Lower (0.3623035544749) := fun h => HC.isLower h.1 h.2.1
```

## Numerical facts for the upper bound

The proof assumes some finite numerical facts, as the proposition `Facts`, with their definitions in the namespace `Numerics`. They were checked in ball arithmetic by a generated program, which isn't shown.

## Proof for the upper bound

What is the same as in the lower bound's proof, or nearly so, is left out.

```lean
-- Left out here: 431 repetitive declarations (ite_one, ite_pos, never, …, isUpper).

theorem main : Facts → Upper (0.3623036511182) := fun h => HC.isUpper h.1 h.2.1
```
